# Entropy of tilings of the plane by tetrominoes: bounds proved in Lean

## Problem

A tetromino is a set of four cells of the square grid that is connected through shared sides. There are 19 up to translation. Let N(L) be the number of ways to partition an L by L square into tetrominoes. The number is the entropy per cell: the limit of log N(L) / L² over even L, with the natural logarithm.

## Result

The exact value is between 0.35721 and 0.47802. The bounds differ by 25% of the upper one.

## The claim in Lean 4

```lean
import Mathlib

namespace Problem

noncomputable section

abbrev Site := ℤ × ℤ

def square (L : ℕ) : Finset Site := Finset.Ico (0 : ℤ) L ×ˢ Finset.Ico (0 : ℤ) L

def Adjacent (x y : Site) : Prop := |x.1 - y.1| + |x.2 - y.2| = 1

def Connected (P : Finset Site) : Prop :=
  ∀ x ∈ P, ∀ y ∈ P, Relation.ReflTransGen (fun a b => b ∈ P ∧ Adjacent a b) x y

def count (L : ℕ) : ℕ :=
  Nat.card {T : Finpartition (square L) // ∀ P ∈ T.parts, P.card = 4 ∧ Connected P}

end

end Problem

noncomputable def value : ℝ :=
  Filter.limsup (fun n : ℕ => Real.log (Problem.count (2 * n)) / (2 * (n : ℝ)) ^ 2) Filter.atTop

def Lower (b : ℝ) : Prop := b ≤ value

def Upper (b : ℝ) : Prop := value ≤ b
```

## Numerical facts for the lower bound

The proof assumes some finite numerical facts, as the proposition `Facts`, with their definitions in the namespace `Numerics`. They were checked in ball arithmetic by a generated program, which isn't shown.

## Proof for the lower bound

Comments that start with `-->` or `/->` are Lean's own output: what is new in the first goal and its hypotheses before the next tactic, apart from very long entries. In them, … is a subterm that hasn't changed since that goal or hypothesis was last shown.

```lean
section -- T.Base

noncomputable section
namespace Tet
open Finset

section words
variable {α M : Type*} [Fintype α] [AddCommMonoid M] {n m : ℕ}
def words (n : ℕ) : Finset (List α) := (List.finite_length_eq α n).toFinset
@[simp] theorem mem_words {w : List α} : w ∈ words n ↔ w.length = n := by simp [words]
@[simp] theorem words_zero : (words 0 : Finset (List α)) = {[]} := by ext; simp
theorem sum_app (f : List α → M) : ∑ w ∈ words (n+m), f w = ∑ u ∈ words n, ∑ v ∈ words m, f (u++v) := by
  rw [← sum_product']
  --> ⊢ ∑ w ∈ words (n + m), f w = ∑ x ∈ words n ×ˢ words m, f (x.1 ++ x.2)
  refine sum_nbij' (fun w => (w.take n, w.drop n)) (fun p => p.1++p.2) ?_ ?_ ?_ ?_ ?_ <;> simp +contextual
theorem sum_one (f : List α → M) : ∑ w ∈ words 1, f w = ∑ a, f [a] := by
  refine (sum_bij (fun a _ => [a]) ?_ ?_ ?_ ?_).symm <;> simp [List.length_eq_one_iff]
theorem sum_wcons (f : List α → M) : ∑ w ∈ words (n+1), f w = ∑ a, ∑ v ∈ words n, f (a::v) := by
  rw [add_comm, sum_app, sum_one]; rfl
theorem sum_snoc (f : List α → M) : ∑ w ∈ words (n+1), f w = ∑ v ∈ words n, ∑ a, f (v++[a]) := by
  simp only [sum_app, sum_one]
theorem sum_winv {g : List α → List α} (h : ∀ w, g (g w) = w) (hl : ∀ w, (g w).length = w.length) (f : List α → M) :
    ∑ w ∈ words n, f (g w) = ∑ w ∈ words n, f w := by
  refine sum_nbij' g g ?_ ?_ ?_ ?_ ?_ <;> simp [h, hl]
theorem sum_unzip {β : Type*} [Fintype β] (f : List α → List β → M) :
    ∑ w ∈ words n, f (w.map Prod.fst) (w.map Prod.snd) = ∑ u ∈ words n, ∑ v ∈ words n, f u v := by
  induction n generalizing f with
  --> ⊢ ∑ w ∈ words 0, f (List.map Prod.fst w) (List.map Prod.snd w) = ∑ u ∈ words 0, ∑ v ∈ words 0, f u v
  | zero => simp
  | succ n ih =>
    --> ih : ∀ (f : List α → List β → M), ∑ w ∈ words n, f (List.map Prod.fst w) (List.map Prod.snd w) = ∑ u ∈ words n, ∑ v ∈ words n, f u v
    --> ⊢ ∑ w ∈ words (n + 1), … = ∑ u ∈ words (n + 1), ∑ v ∈ words (n + 1), f u v
    simp only [sum_wcons, Fintype.sum_prod_type]
    --> ⊢ ∑ x, ∑ y, ∑ v ∈ words n, f (List.map Prod.fst ((x, y) :: v)) (List.map Prod.snd ((x, y) :: v)) = ∑ a, ∑ v ∈ words n, ∑ a_1, ∑ v_1 ∈ words n, f (a :: v) (a_1 :: v_1)
    refine sum_congr rfl fun a _ => Eq.trans ?_ sum_comm
    --> a : α;  x✝ : a ∈ univ
    --> ⊢ ∑ y, ∑ v ∈ words n, f (List.map Prod.fst ((a, y) :: v)) (List.map Prod.snd ((a, y) :: v)) = ∑ x, ∑ y ∈ words n, ∑ v ∈ words n, f (a :: y) (x :: v)
    exact sum_congr rfl fun b _ => ih fun u v => f (a::u) (b::v)
theorem sum_fcons (f : (Fin (n+1) → α) → M) : ∑ w, f w = ∑ a, ∑ v, f (Fin.cons a v) := by
  rw [← (Fin.consEquiv _).sum_comp, Fintype.sum_prod_type]; rfl
theorem sum_ofFn (f : List α → M) : ∑ w : Fin n → α, f (List.ofFn w) = ∑ w ∈ words n, f w := by
  induction n generalizing f with
  --> ⊢ ∑ w, f (List.ofFn w) = ∑ w ∈ words 0, f w
  | zero => simp
  --> ih : ∀ (f : List α → M), ∑ w, f (List.ofFn w) = ∑ w ∈ words n, f w
  --> ⊢ ∑ w, f (List.ofFn w) = ∑ w ∈ words (n + 1), f w
  | succ n ih => simp [sum_fcons, sum_wcons, ← ih]
theorem card_words : #(words n : Finset (List α)) = Fintype.card α ^ n := by
  rw [card_eq_sum_ones, ← sum_ofFn]; /-> ⊢ ∑ w, 1 = Fintype.card α ^ n -/ simp
end words

section cyl
variable {ι X : Type*} [Fintype X] {s t : Finset ι} {σ τ : ι → X}
theorem cyl_fin (s : Finset ι) (σ : ι → X) : {τ : ι → X | ∀ i ∉ s, τ i = σ i}.Finite := by
  refine .of_finite_image (f := fun τ (i : s) => τ i) (Set.toFinite _) fun a ha b hb h => funext fun i => ?_
  --> a : ι → X;  ha : a ∈ {τ | ∀ i ∉ s, τ i = σ i};  b : ι → X;  hb : b ∈ {τ | ∀ i ∉ s, τ i = σ i}
  --> h : (fun τ i => τ ↑i) a = (fun τ i => τ ↑i) b;  i : ι  ⊢ a i = b i
  by_cases hi : i ∈ s
  --> hi : i ∈ s
  exacts [congrFun h ⟨i, hi⟩, (ha i hi).trans (hb i hi).symm]
def cyl (s : Finset ι) (σ : ι → X) : Finset (ι → X) := (cyl_fin s σ).toFinset
@[simp] theorem mem_cyl : τ ∈ cyl s σ ↔ ∀ i ∉ s, τ i = σ i := by simp [cyl]
@[simp] theorem cyl_empty : cyl ∅ σ = {σ} := by ext; /-> ⊢ a✝ ∈ cyl ∅ σ ↔ a✝ ∈ {σ} -/ simp [funext_iff]
variable [DecidableEq ι]
theorem sum_cyl_union (h : Disjoint s t) (f : (ι → X) → ℝ) :
    ∑ τ ∈ cyl (s ∪ t) σ, f τ = ∑ ρ ∈ cyl s σ, ∑ τ ∈ cyl t ρ, f τ := by
  rw [sum_sigma', disjoint_left] at *
  --> h : ∀ ⦃a : ι⦄, a ∈ s → a ∉ t  ⊢ ∑ τ ∈ cyl (s ∪ t) σ, f τ = ∑ x ∈ (cyl s σ).sigma (cyl t), f x.snd
  refine sum_nbij' (fun τ => ⟨fun i => if i ∈ s then τ i else σ i, τ⟩) (·.2) ?_ ?_ ?_ ?_ ?_ <;>
    simp [Sigma.forall, funext_iff] <;> grind
theorem sum_cyl_emb {κ : Type*} [Fintype κ] [DecidableEq κ] {e : κ → ι} (he : e.Injective)
    (hs : ∀ i, i ∈ s ↔ ∃ k, e k = i) (f : (κ → X) → ℝ) : ∑ τ ∈ cyl s σ, f (τ ∘ e) = ∑ γ, f γ := by
  refine sum_nbij' (· ∘ e) (Function.extend e · σ) ?_ ?_ ?_ ?_ ?_ <;> simp +contextual [hs, he]
  --> ⊢ ∀ (a : ι → X), (∀ (i : ι), (∀ (x : κ), ¬e x = i) → a i = σ i) → Function.extend e (a ∘ e) σ = a
  intro τ h; ext i
  --> τ : ι → X;  h : ∀ (i : ι), (∀ (x : κ), ¬e x = i) → τ i = σ i;  i : ι
  --> ⊢ Function.extend e (τ ∘ e) σ i = τ i
  by_cases hi : ∃ k, e k = i
  --> hi : ∃ k, e k = i
  · obtain ⟨k, rfl⟩ := hi; /-> k : κ  ⊢ Function.extend e (τ ∘ e) σ (e k) = τ (e k) -/ simp [he]
  --> hi : ¬∃ k, e k = i
  · simp_all
end cyl

section chain
variable {A B : Type*} [DecidableEq A] (s : Finset A) (t : A → A → B → B → ℝ)
def chain : A → A → List B → List B → ℝ
  | a, b, [], [] => if a = b then 1 else 0
  | a, b, c::cs, d::ds => ∑ m ∈ s, t a m c d * chain m b cs ds
  | _, _, _, _ => 0
variable {s t} {a b : A} {c d c' d' : List B}
theorem chain_nonneg (h : ∀ a b c d, 0 ≤ t a b c d) : 0 ≤ chain s t a b c d := by
  induction c generalizing a d with
  --> ⊢ 0 ≤ chain s t a b [] d
  | nil => cases d <;> simp [chain]; /-> ⊢ 0 ≤ if a = b then 1 else 0 -/ positivity
  --> x : B;  ih : ∀ {a : A} {d : List B}, 0 ≤ chain s t a b c d  ⊢ 0 ≤ chain s t a b (x :: c) d
  | cons x c ih => cases d <;> simp [chain]; /-> ⊢ 0 ≤ ∑ m ∈ s, t a m x head✝ * chain s t m b c tail✝ -/ exact sum_nonneg fun _ _ => mul_nonneg (h ..) ih
theorem chain_app (ha : a ∈ s) (h : c.length = d.length) :
    chain s t a b (c++c') (d++d') = ∑ m ∈ s, chain s t a m c d * chain s t m b c' d' := by
  induction c generalizing a d with
  --> h : [].length = d.length
  --> ⊢ chain s t a b ([] ++ c') (d ++ d') = ∑ m ∈ s, chain s t a m [] d * chain s t m b c' d'
  | nil => cases d <;> simp_all [chain]
  | cons x c ih =>
    --> x : B
    --> ih : ∀ {a : A} {d : List B}, a ∈ s → c.length = d.length → chain s t a b (c ++ c') (d ++ d') = ∑ m ∈ s, chain s t a m c d * chain s t m b c' d'
    --> h : (x :: c).length = d.length
    --> ⊢ chain s t a b (x :: c ++ c') (d ++ d') = ∑ m ∈ s, chain s t a m (x :: c) d * chain s t m b c' d'
    cases d <;> simp at h
    --> h : c.length = tail✝.length
    --> ⊢ chain s t a b (x :: c ++ c') (head✝ :: tail✝ ++ d') = ∑ m ∈ s, chain s t a m (x :: c) (head✝ :: tail✝) * chain s t m b c' d'
    simp +contextual [chain, ih _ h, mul_sum, sum_mul, mul_assoc]; /-> ⊢ ∑ x_1 ∈ s, ∑ i ∈ s, t a x_1 x head✝ * (chain s t x_1 i c tail✝ * chain s t i b c' d') = ∑ m ∈ s, ∑ x_1 ∈ s, t a x_1 x head✝ * (chain s t x_1 m c tail✝ * chain s t m b c' d') -/ exact sum_comm
theorem chain_one (hb : b ∈ s) (c d : B) : chain s t a b [c] [d] = t a b c d := by simp [chain, hb]
theorem chain_rev {f : A → A} {g : B → B} (hf : ∀ a, f (f a) = a) (hs : ∀ a ∈ s, f a ∈ s)
    (h : ∀ a b c d, t (f b) (f a) (g c) (g d) = t a b c d) (ha : a ∈ s) (hb : b ∈ s) (hl : c.length = d.length) :
    chain s t (f b) (f a) (c.map g).reverse (d.map g).reverse = chain s t a b c d := by
  induction c generalizing a d with
  --> hl : [].length = d.length
  --> ⊢ chain s t (f b) (f a) (List.map g []).reverse (List.map g d).reverse = chain s t a b [] d
  | nil => cases d <;> simp [chain] at hl ⊢; /-> hl : True  ⊢ (if f b = f a then 1 else 0) = if a = b then 1 else 0 -/ grind
  | cons x c ih =>
    --> x : B
    --> ih : ∀ {a : A} {d : List B}, a ∈ s → c.length = d.length → chain s t (f b) (f a) (List.map g c).reverse (List.map g d).reverse = chain s t a b c d
    --> hl : (x :: c).length = d.length
    --> ⊢ chain s t (f b) (f a) (List.map g (x :: c)).reverse (List.map g d).reverse = chain s t a b (x :: c) d
    cases d <;> simp at hl
    --> hl : c.length = tail✝.length
    --> ⊢ chain s t (f b) (f a) (List.map g (x :: c)).reverse (List.map g (head✝ :: tail✝)).reverse = chain s t a b (x :: c) (head✝ :: tail✝)
    simp only [List.map_cons, List.reverse_cons]
    --> ⊢ chain s t (f b) (f a) ((List.map g c).reverse ++ [g x]) ((List.map g tail✝).reverse ++ [g head✝]) = …
    rw [chain_app (hs _ hb) (by simpa), chain, eq_comm]
    --> ⊢ ∑ m ∈ s, t a m x head✝ * chain s t m b c tail✝ = ∑ m ∈ s, chain s t (f b) m (List.map g c).reverse (List.map g tail✝).reverse * chain s t m (f a) [g x] [g head✝]
    refine sum_nbij' f f hs hs (by simp [hf]) (by simp [hf]) fun m hm => ?_
    --> m : A;  hm : m ∈ s
    --> ⊢ … = chain s t (f b) (f m) (List.map g c).reverse (List.map g tail✝).reverse * chain s t (f m) (f a) [g x] [g head✝]
    rw [chain_one (hs _ ha), h, ih hm hl, mul_comm]
theorem chain_flux {G : Type*} [AddCommGroup G] (p : A → G) (f g : B → G)
    (h : ∀ a b c d, a ∈ s → t a b c d ≠ 0 → p b + g d = p a + f c) (ha : a ∈ s) (h0 : chain s t a b c d ≠ 0) :
    p b + (d.map g).sum = p a + (c.map f).sum := by
  induction c generalizing a d with
  --> h0 : chain s t a b [] d ≠ 0  ⊢ p b + (List.map g d).sum = p a + (List.map f []).sum
  | nil => cases d <;> simp_all [chain]
  | cons x c ih =>
    --> x : B
    --> ih : ∀ {a : A} {d : List B}, a ∈ s → chain s t a b c d ≠ 0 → p b + (List.map g d).sum = p a + (List.map f c).sum
    --> h0 : chain s t a b (x :: c) d ≠ 0  ⊢ p b + (List.map g d).sum = p a + (List.map f (x :: c)).sum
    cases d <;> simp [chain] at h0
    --> h0 : ¬∑ m ∈ s, t a m x head✝ * chain s t m b c tail✝ = 0
    --> ⊢ p b + (List.map g (head✝ :: tail✝)).sum = p a + (List.map f (x :: c)).sum
    obtain ⟨m, hm, h1⟩ := exists_ne_zero_of_sum_ne_zero h0
    --> m : A;  hm : m ∈ s;  h1 : t a m x head✝ * chain s t m b c tail✝ ≠ 0
    have := ih hm (right_ne_zero_of_mul h1); have := h _ _ _ _ ha (left_ne_zero_of_mul h1)
    --> this✝ : p b + (List.map g tail✝).sum = p m + (List.map f c).sum;  this : p m + g head✝ = p a + f x
    simp; /-> ⊢ p b + (g head✝ + (List.map g tail✝).sum) = p a + (f x + (List.map f c).sum) -/ grind

def Rep {α : Type*} [Fintype α] (s : Finset A) (s' : Finset B) (t : A → A → B → B → ℝ) (w : α → ℝ) (a b : α → A) (c d : α → B) :=
  ∀ F : A → A → B → B → ℝ, ∑ x, w x * F (a x) (b x) (c x) (d x) = ∑ k ∈ s', ∑ l ∈ s', ∑ i ∈ s, ∑ j ∈ s, t i j k l * F i j k l
def cw {α : Type*} (w : α → ℝ) (a b : α → A) {n : ℕ} (x : Fin (n+1) → α) : ℝ :=
  if ∀ i : Fin n, b (x i.castSucc) = a (x i.succ) then ∏ i, w (x i) else 0
end chain

/-- Moves under the outermost sum on the left, after finding it at the given depth on the right. -/
syntax "pull" num : conv
macro_rules
  | `(conv| pull $n) => if n.getNat = 0 then `(conv| skip) else
    `(conv| ((conv => {enter [2, x]; pull $(Lean.quote (n.getNat - 1))}); rw [Finset.sum_comm]))
macro "perm" ns:num* : tactic => do
  let ts ← ns.mapM fun n => `(tactic| ((conv_rhs => pull $n); all_goals refine Finset.sum_congr rfl fun _ _ => ?_))
  `(tactic| ($[$ts];*))

theorem Rep.chain {A B α : Type*} [DecidableEq A] [Fintype α] [Fintype B] {s : Finset A} {t : A → A → B → B → ℝ} {w : α → ℝ}
    {a b c d} (h : Rep s univ t w a b c d) (n : ℕ) : Rep (words (n+1)) s (fun k l i j => chain s t i j k l) (cw (n := n) w a b)
      (fun x => .ofFn fun i => c (x i)) (fun x => .ofFn fun i => d (x i)) (fun x => a (x 0)) (fun x => b (x (.last n))) := by
  induction n with
  | zero =>
    --> ⊢ Rep (words (0 + 1)) s … (cw w a b) … … (fun x => a (x 0)) fun x => b (x (Fin.last 0))
    intro F; have := h fun i j k l => F [k] [l] i j
    --> F : List B → List B → A → A → ℝ
    --> this : ∑ x, w x * F [c x] [d x] (a x) (b x) = ∑ k, ∑ l, ∑ i ∈ s, ∑ j ∈ s, t i j k l * F [k] [l] i j
    --> ⊢ ∑ x, cw w a b x * F (… x) (… x) ((fun x => a (x 0)) x) ((fun x => b (x (Fin.last 0))) x) = ∑ k ∈ s, ∑ l ∈ s, ∑ i ∈ words (0 + 1), ∑ j ∈ words (0 + 1), (fun k l i j => Tet.chain s t i j k l) i j k l * F i j k l
    simp +contextual [sum_fcons, cw, sum_one, chain_one, this]
    --> ⊢ ∑ k, ∑ l, ∑ i ∈ s, ∑ j ∈ s, t i j k l * F [k] [l] i j = ∑ x ∈ s, ∑ x_1 ∈ s, ∑ x_2, ∑ x_3, t x x_1 x_2 x_3 * F [x_2] [x_3] x x_1
    perm 2 2
  | succ n ih =>
    --> ih : Rep (words (n + 1)) s (fun k l i j => Tet.chain s t i j k l) (cw w a b) (fun x => List.ofFn fun i => c (x i)) (fun x => List.ofFn fun i => d (x i)) (fun x => a (x 0)) fun x => b (x (Fin.last n))
    --> ⊢ Rep (words (n + 1 + 1)) s … (cw w a b) … … (fun x => a (x 0)) fun x => b (x (Fin.last (n + 1)))
    intro F
    --> F : List B → List B → A → A → ℝ
    --> ⊢ ∑ x, cw w a b x * F (… x) (… x) ((fun x => a (x 0)) x) ((fun x => b (x (Fin.last (n + 1)))) x) = ∑ k ∈ s, ∑ l ∈ s, ∑ i ∈ words (n + 1 + 1), ∑ j ∈ words (n + 1 + 1), (fun k l i j => Tet.chain s t i j k l) i j k l * F i j k l
    have h1 := h fun i m k l => ∑ x, cw (n := n) w a b x * if m = a (x 0) then
      F (k :: .ofFn fun i => c (x i)) (l :: .ofFn fun i => d (x i)) i (b (x (.last n))) else 0
    --> h1 : (∑ x, w x * ∑ x_1, cw w a b x_1 * if b x = a (x_1 0) then F (c x :: List.ofFn fun i => c (x_1 i)) (d x :: List.ofFn fun i => d (x_1 i)) (a x) (b (x_1 (Fin.last n))) else 0) = ∑ k, ∑ l, ∑ i ∈ s, ∑ j ∈ s, t i j k l * ∑ x, cw w a b x * if j = a (x 0) then F (k :: List.ofFn fun i => c (x i)) (l :: List.ofFn fun i => d (x i)) i (b (x (Fin.last n))) else 0
    have h2 := fun i m k l => ih fun ks ls m' j => if m = m' then F (k::ks) (l::ls) i j else 0
    --> h2 : ∀ (i m : A) (k l : B), (∑ x, cw w a b x * if m = (fun x => a (x 0)) x then F (k :: (fun x => List.ofFn fun i => c (x i)) x) (l :: (fun x => List.ofFn fun i => d (x i)) x) i ((fun x => b (x (Fin.last n))) x) else 0) = ∑ k_1 ∈ s, ∑ l_1 ∈ s, ∑ i_1 ∈ words (n + 1), ∑ j ∈ words (n + 1), (fun k l i j => Tet.chain s t i j k l) i_1 j k_1 l_1 * if m = k_1 then F (k :: i_1) (l :: j) i l_1 else 0
    refine Eq.trans ?_ (h1.trans ?_)
    --> ⊢ … = ∑ x, w x * ∑ x_1, cw w a b x_1 * if b x = a (x_1 0) then F (c x :: List.ofFn fun i => c (x_1 i)) (d x :: List.ofFn fun i => d (x_1 i)) (a x) (b (x_1 (Fin.last n))) else 0
    · rw [sum_fcons]; simp only [mul_sum]; perm 0 0
      --> x✝³ : α;  x✝² : x✝³ ∈ univ;  x✝¹ : Fin (n + 1) → α;  x✝ : x✝¹ ∈ univ
      --> ⊢ cw w a b (Fin.cons x✝³ x✝¹) * F (List.ofFn fun i => c (Fin.cons x✝³ x✝¹ i)) (List.ofFn fun i => d (Fin.cons x✝³ x✝¹ i)) (a (Fin.cons x✝³ x✝¹ 0)) (b (Fin.cons x✝³ x✝¹ (Fin.last (n + 1)))) = w x✝³ * (cw w a b x✝¹ * if b x✝³ = a (x✝¹ 0) then F (c x✝³ :: List.ofFn fun i => c (x✝¹ i)) (d x✝³ :: List.ofFn fun i => d (x✝¹ i)) (a x✝³) (b (x✝¹ (Fin.last n))) else 0)
      simp only [cw, Fin.forall_fin_succ (n := n), Fin.prod_univ_succ (n := n+1), List.ofFn_succ (n := n+1)]
      simp [-List.ofFn_succ, ite_and, mul_assoc]
    --> ⊢ (∑ k, ∑ l, ∑ i ∈ s, ∑ j ∈ s, t i j k l * ∑ x, cw w a b x * if j = a (x 0) then F (k :: List.ofFn fun i => c (x i)) (l :: List.ofFn fun i => d (x i)) i (b (x (Fin.last n))) else 0) = …
    · simp only [h2]
      --> ⊢ (∑ x, ∑ x_1, ∑ x_2 ∈ s, ∑ x_3 ∈ s, t x_2 x_3 x x_1 * ∑ x_4 ∈ s, ∑ x_5 ∈ s, ∑ x_6 ∈ words (n + 1), ∑ x_7 ∈ words (n + 1), Tet.chain s t x_4 x_5 x_6 x_7 * if x_3 = x_4 then F (x :: x_6) (x_1 :: x_7) x_2 x_5 else 0) = ∑ x ∈ s, ∑ x_1 ∈ s, ∑ x_2 ∈ words (n + 1 + 1), ∑ x_3 ∈ words (n + 1 + 1), Tet.chain s t x x_1 x_2 x_3 * F x_2 x_3 x x_1
      simp +contextual [sum_wcons (n := n+1), Tet.chain, mul_sum, sum_mul, mul_assoc]
      --> ⊢ ∑ x, ∑ x_1, ∑ x_2 ∈ s, ∑ x_3 ∈ s, ∑ x_4 ∈ s, ∑ x_5 ∈ words (n + 1), ∑ i ∈ words (n + 1), t x_2 x_3 x x_1 * (Tet.chain s t x_3 x_4 x_5 i * F (x :: x_5) (x_1 :: i) x_2 x_4) = ∑ x ∈ s, ∑ x_1 ∈ s, ∑ x_2, ∑ x_3 ∈ words (n + 1), ∑ x_4, ∑ v ∈ words (n + 1), ∑ x_5 ∈ s, t x x_5 x_2 x_4 * (Tet.chain s t x_5 x_1 x_3 v * F (x_2 :: x_3) (x_4 :: v) x x_1)
      perm 2 3 0 3
end Tet

end
end

section -- T.Bd

/-! Bounds on matrices that depend on a window of a stream of labels. -/
noncomputable section
namespace Tet
open Finset Matrix Kronecker
variable {X X' S S' A B C D α β : Type} [Fintype X] [Fintype X'] [Fintype A] [Fintype B] [Fintype C] [Fintype D] {x y z : ℕ}
def sq2 (v : A → ℝ) := ∑ i, v i ^ 2
def hs (M : Matrix A B ℝ) := ∑ i, ∑ j, M i j ^ 2
@[simp] theorem sq2_pos (v : A → ℝ) : 0 ≤ sq2 v := by unfold sq2; positivity
@[simp] theorem hs_pos (M : Matrix A B ℝ) : 0 ≤ hs M := by unfold hs; positivity
@[simp] theorem sq2_zero : sq2 (0 : A → ℝ) = 0 := by simp [sq2]
@[simp] theorem hs_zero : hs (0 : Matrix A B ℝ) = 0 := by simp [hs]
@[simp] theorem sq2_smul (c : ℝ) (v : A → ℝ) : sq2 (c • v) = c^2 * sq2 v := by simp [sq2, mul_pow, Finset.mul_sum]
@[simp] theorem hs_smul (c : ℝ) (v : Matrix A B ℝ) : hs (c • v) = c^2 * hs v := by simp [hs, mul_pow, Finset.mul_sum]
theorem hs_tr (M : Matrix A B ℝ) : hs Mᵀ = hs M := sum_comm
theorem hs_mul (M : Matrix A B ℝ) (N : Matrix B C ℝ) : hs (M*N) = ∑ j, sq2 (M *ᵥ Nᵀ j) := sum_comm
theorem hs_mul' (M : Matrix A B ℝ) (N : Matrix C B ℝ) : hs (N*Mᵀ) = ∑ j, sq2 (M *ᵥ N j) := by rw [← hs_tr]; /-> ⊢ hs (N * Mᵀ)ᵀ = ∑ j, sq2 (M *ᵥ N j) -/ simp [hs_mul]
theorem sq2_kron (M : Matrix A B ℝ) (N : Matrix C D ℝ) (v) : sq2 ((M ⊗ₖ N) *ᵥ v) = hs (M * of (fun a b => v (a,b)) * Nᵀ) := by
  simp [sq2, hs, mulVec, dotProduct, Fintype.sum_prod_type, mul_apply, Finset.sum_mul]; perm 0 0; congr 1; perm 1 0; /-> x✝⁷ : A;  x✝⁶ : x✝⁷ ∈ univ;  x✝⁵ : C;  x✝⁴ : x✝⁵ ∈ univ;  x✝³ : B;  x✝² : x✝³ ∈ univ;  x✝¹ : D;  x✝ : x✝¹ ∈ univ  ⊢ M x✝⁷ x✝³ * N x✝⁵ x✝¹ * v (x✝³, x✝¹) = M x✝⁷ x✝³ * v (x✝³, x✝¹) * N x✝⁵ x✝¹ -/ ring
theorem cs_le {s : Finset α} {f g : α → ℝ} {a b : ℝ} (ha : 0 ≤ a) (hb : 0 ≤ b) (hf : ∑ i ∈ s, f i^2 ≤ a^2) (hg : ∑ i ∈ s, g i^2 ≤ b^2) :
    |∑ i ∈ s, f i * g i| ≤ a*b := abs_le_of_sq_le_sq (by grw [sum_mul_sq_le_sq_mul_sq, hf, hg, mul_pow]) (by positivity)
theorem mink {s : Finset α} {f g : α → ℝ} {a b : ℝ} (ha : 0 ≤ a) (hb : 0 ≤ b) (hf : ∑ i ∈ s, f i^2 ≤ a^2) (hg : ∑ i ∈ s, g i^2 ≤ b^2) :
    ∑ i ∈ s, (f i + g i)^2 ≤ (a+b)^2 := by
  simp only [add_sq, sum_add_distrib, mul_assoc, ← Finset.mul_sum]; /-> ⊢ ∑ x ∈ s, f x ^ 2 + 2 * ∑ i ∈ s, f i * g i + ∑ x ∈ s, g x ^ 2 ≤ a ^ 2 + 2 * (a * b) + b ^ 2 -/ linarith [le_of_abs_le (cs_le ha hb hf hg)]
theorem kron_le {s : Finset α} {t : Finset β} {M : α → Matrix A B ℝ} {N : β → Matrix C D ℝ} {G : Matrix B B ℝ} {H : Matrix D D ℝ} {a b : ℝ}
    (h1 : ∀ v, ∑ i ∈ s, sq2 (M i *ᵥ v) ≤ a^2 * sq2 (G *ᵥ v)) (h2 : ∀ v, ∑ i ∈ t, sq2 (N i *ᵥ v) ≤ b^2 * sq2 (H *ᵥ v)) (v) :
    ∑ i ∈ s, ∑ j ∈ t, sq2 ((M i ⊗ₖ N j) *ᵥ v) ≤ (a*b)^2 * sq2 ((G ⊗ₖ H) *ᵥ v) := by
  trans ∑ i ∈ s, b^2 * sq2 ((M i ⊗ₖ H) *ᵥ v)
  --> ⊢ … ≤ ∑ i ∈ s, b ^ 2 * sq2 (kroneckerMap (fun x1 x2 => x1 * x2) (M i) H *ᵥ v)
  · gcongr; simp only [sq2_kron, hs_mul']; /-> i : α;  a✝ : i ∈ s  ⊢ ∑ x ∈ t, ∑ j, sq2 (N x *ᵥ (M i * of fun a b => v (a, b)) j) ≤ b ^ 2 * ∑ j, sq2 (H *ᵥ (M i * of fun a b => v (a, b)) j) -/ grw [sum_comm, h2, Finset.mul_sum]
  --> ⊢ ∑ i ∈ s, b ^ 2 * sq2 (kroneckerMap (fun x1 x2 => x1 * x2) (M i) H *ᵥ v) ≤ …
  · simp only [sq2_kron, Matrix.mul_assoc, hs_mul]; grw [← Finset.mul_sum, sum_comm, h1, ← Finset.mul_sum]; /-> ⊢ b ^ 2 * (a ^ 2 * ∑ i, sq2 (G *ᵥ ((of fun a b => v (a, b)) * Hᵀ)ᵀ i)) ≤ (a * b) ^ 2 * ∑ j, sq2 (G *ᵥ ((of fun a b => v (a, b)) * Hᵀ)ᵀ j) -/ linarith
theorem sum_cyl_one {ι : Type} [DecidableEq ι] (i : ι) (k) (f : (ι → X) → ℝ) : ∑ τ ∈ cyl {i} k, f τ = ∑ a, f (Function.update k i a) := by
  refine (sum_nbij' (Function.update k i) (· i) ?_ ?_ ?_ ?_ ?_).symm <;> simp +contextual [Function.update_eq_iff]
theorem sum_cyl_Ico (h : x ≤ y) (h' : y ≤ z) (k) (f : (ℕ → X) → ℝ) :
    ∑ τ ∈ cyl (Ico x z) k, f τ = ∑ ρ ∈ cyl (Ico y z) k, ∑ τ ∈ cyl (Ico x y) ρ, f τ := by
  rw [← sum_cyl_union (Ico_disjoint_Ico_consecutive ..).symm, union_comm, Ico_union_Ico_eq_Ico h h']

def Dep (p : X → S) (x y : ℕ) (f : (ℕ → X) → α) := ∀ k k', (∀ i, x ≤ i → i < y → k i = k' i) → p (k y) = p (k' y) → f k = f k'
structure Bd (p : X → S) (x y : ℕ) (g : S → Matrix A A ℝ) (h : S → Matrix B B ℝ) (M : (ℕ → X) → Matrix A B ℝ) (b : ℝ) : Prop where
  le : x ≤ y
  dep : Dep p x y M
  pos : 0 ≤ b
  bd : ∀ k0 v, ∑ k ∈ cyl (Ico x y) k0, sq2 (g (p (k x)) *ᵥ M k *ᵥ v) ≤ b^2 * sq2 (h (p (k0 y)) *ᵥ v)
def gk (g h : S → Matrix A A ℝ) (s : S × S) := g s.1 ⊗ₖ h s.2
namespace Bd
variable {p : X → S} {g g' : S → Matrix A A ℝ} {h h' : S → Matrix B B ℝ} {f : S → Matrix C C ℝ} {M M' : (ℕ → X) → Matrix A B ℝ} {a b : ℝ}
theorem wk (H : Bd p x y g h M a) (e : ∀ k, M' k = M k) (l : a ≤ b) : Bd p x y g h M' b :=
  funext e ▸ ⟨H.1, H.2, H.3.trans l, fun k v => by have := H.3; grw [H.4, l]; /-> this : 0 ≤ a  ⊢ 0 ≤ sq2 (h (p (k y)) *ᵥ v) -/ simp⟩
theorem zero (l : x ≤ y) (e : 0 ≤ b) : Bd p x y g h (fun _ => 0) b := ⟨l, fun _ _ _ _ => rfl, e, by simp [mul_nonneg, e]⟩
theorem one [DecidableEq A] (e : 0 ≤ b) (H : ∀ s v, sq2 (g s *ᵥ v) ≤ b^2 * sq2 (g' s *ᵥ v)) : Bd p x x g g' (fun _ => 1) b :=
  ⟨le_rfl, fun _ _ _ _ => rfl, e, by simp [H]⟩
theorem mul {N} (H : Bd p x y g h M a) (K : Bd p y z h f N b) : Bd p x z g f (fun k => M k * N k) (a*b) := by
  have := H.1; have := K.1
  --> this✝ : x ≤ y;  this : y ≤ z
  refine ⟨by omega, fun k k' a b => ?_, mul_nonneg H.3 K.3, fun k v => ?_⟩
  --> H : Bd p x y g h M a✝;  K : Bd p y z h f N b✝;  k k' : ℕ → X
  --> a : ∀ (i : ℕ), x ≤ i → i < z → k i = k' i;  b : p (k z) = p (k' z)  ⊢ M k * N k = M k' * N k'
  · rw [H.2 k k' (by grind) (by grind), K.2 k k' (by grind) b]
  --> k : ℕ → X;  v : C → ℝ
  --> ⊢ ∑ k ∈ cyl (Ico x z) k, sq2 (g (p (k x)) *ᵥ (M k * N k) *ᵥ v) ≤ (a * b) ^ 2 * sq2 (f (p (k z)) *ᵥ v)
  grw [sum_cyl_Ico H.1 K.1, mul_pow, mul_assoc, ← K.4, Finset.mul_sum]; refine sum_le_sum fun k _ => le_trans (le_of_eq ?_) (H.4 ..)
  --> x✝ : k ∈ cyl (Ico y z) k✝
  --> ⊢ ∑ τ ∈ cyl (Ico x y) k, sq2 (g (p (τ x)) *ᵥ (M τ * N τ) *ᵥ v) = ∑ k_1 ∈ cyl (Ico x y) k, sq2 (g (p (k_1 x)) *ᵥ M k_1 *ᵥ N k *ᵥ v)
  refine sum_congr rfl fun k' e => ?_
  --> k' : ℕ → X;  e : k' ∈ cyl (Ico x y) k
  --> ⊢ sq2 (g (p (k' x)) *ᵥ (M k' * N k') *ᵥ v) = sq2 (g (p (k' x)) *ᵥ M k' *ᵥ N k *ᵥ v)
  rw [mem_cyl] at e; rw [K.2 k' k (by grind) (by grind)]; /-> e : ∀ i ∉ Ico x y, k' i = k i  ⊢ sq2 (g (p (k' x)) *ᵥ (M k' * N k) *ᵥ v) = sq2 (g (p (k' x)) *ᵥ M k' *ᵥ N k *ᵥ v) -/ simp
theorem add (H : Bd p x y g h M a) (K : Bd p x y g h M' b) : Bd p x y g h (fun k => M k + M' k) (a+b) := by
  refine ⟨H.1, fun k k' a b => by simp [H.2 k k' a b, K.2 k k' a b], add_nonneg H.3 K.3, fun k v => ?_⟩
  --> k : ℕ → X;  v : B → ℝ
  --> ⊢ ∑ k ∈ cyl (Ico x y) k, sq2 (g (p (k x)) *ᵥ (M k + M' k) *ᵥ v) ≤ (a + b) ^ 2 * sq2 (h (p (k y)) *ᵥ v)
  have h1 := H.4 k v; have h2 := K.4 k v; have := H.3; have := K.3
  --> h1 : ∑ k ∈ cyl (Ico x y) k, sq2 (g (p (k x)) *ᵥ M k *ᵥ v) ≤ a ^ 2 * sq2 (h (p (k y)) *ᵥ v)
  --> h2 : ∑ k ∈ cyl (Ico x y) k, sq2 (g (p (k x)) *ᵥ M' k *ᵥ v) ≤ b ^ 2 * sq2 (h (p (k y)) *ᵥ v)
  --> this✝ : 0 ≤ a;  this : 0 ≤ b
  rw [← Real.sq_sqrt (sq2_pos (h _ *ᵥ v)), ← mul_pow] at h1 h2 ⊢
  --> h1 : ∑ k ∈ cyl (Ico x y) k, sq2 (g (p (k x)) *ᵥ M k *ᵥ v) ≤ (a * √(sq2 (h (p (k y)) *ᵥ v))) ^ 2
  --> h2 : ∑ k ∈ cyl (Ico x y) k, sq2 (g (p (k x)) *ᵥ M' k *ᵥ v) ≤ (b * √(sq2 (h (p (k y)) *ᵥ v))) ^ 2
  --> ⊢ ∑ k ∈ cyl (Ico x y) k, sq2 (g (p (k x)) *ᵥ (M k + M' k) *ᵥ v) ≤ ((a + b) * √(sq2 (h (p (k y)) *ᵥ v))) ^ 2
  simp only [sq2, ← sum_product', add_mulVec, mulVec_add, add_mul] at h1 h2 ⊢
  --> h1 : ∑ x_1 ∈ cyl (Ico x y) k ×ˢ univ, (g (p (x_1.1 x)) *ᵥ M x_1.1 *ᵥ v) x_1.2 ^ 2 ≤ (a * √(∑ i, (h (p (k y)) *ᵥ v) i ^ 2)) ^ 2
  --> h2 : ∑ x_1 ∈ cyl (Ico x y) k ×ˢ univ, (g (p (x_1.1 x)) *ᵥ M' x_1.1 *ᵥ v) x_1.2 ^ 2 ≤ (b * √(∑ i, (h (p (k y)) *ᵥ v) i ^ 2)) ^ 2
  --> ⊢ ∑ x_1 ∈ cyl (Ico x y) k ×ˢ univ, (g (p (x_1.1 x)) *ᵥ M x_1.1 *ᵥ v + g (p (x_1.1 x)) *ᵥ M' x_1.1 *ᵥ v) x_1.2 ^ 2 ≤ (a * √(∑ i, (h (p (k y)) *ᵥ v) i ^ 2) + b * √(∑ i, (h (p (k y)) *ᵥ v) i ^ 2)) ^ 2
  exact mink (by positivity) (by positivity) h1 h2
theorem sum {n : ℕ} {M : ℕ → _} {a : ℕ → ℝ} (l : x ≤ y) (H : ∀ i < n, Bd p x y g h (M i) (a i)) :
    Bd p x y g h (fun k => ∑ i ∈ range n, M i k) (∑ i ∈ range n, a i) := by
  induction n with
  --> H : ∀ i < 0, Bd p x y g h (M i) (a i)
  --> ⊢ Bd p x y g h (fun k => ∑ i ∈ range 0, M i k) (∑ i ∈ range 0, a i)
  | zero => exact zero l le_rfl
  --> ih : (∀ i < n, Bd p x y g h (M i) (a i)) → Bd p x y g h (fun k => ∑ i ∈ range n, M i k) (∑ i ∈ range n, a i)
  --> H : ∀ i < n + 1, Bd p x y g h (M i) (a i)
  --> ⊢ Bd p x y g h (fun k => ∑ i ∈ range (n + 1), M i k) (∑ i ∈ range (n + 1), a i)
  | succ n ih => simp only [sum_range_succ]; /-> ⊢ Bd p x y g h (fun k => ∑ i ∈ range n, M i k + M n k) (∑ i ∈ range n, a i + a n) -/ exact (ih (by grind)).add (H n (by simp))
theorem smul (H : Bd p x y g h M a) (c : ℝ) : Bd p x y g h (fun k => c • M k) (|c| * a) :=
  ⟨H.1, fun k k' a b => by simp [H.2 k k' a b], mul_nonneg (by simp) H.3, fun k v => by
    --> ⊢ ∑ k ∈ cyl (Ico x y) k, sq2 (g (p (k x)) *ᵥ (c • M k) *ᵥ v) ≤ (|c| * a) ^ 2 * sq2 (h (p (k y)) *ᵥ v)
    simp only [smul_mulVec, mulVec_smul, sq2_smul]; grw [← Finset.mul_sum, H.4]; /-> ⊢ c ^ 2 * (a ^ 2 * sq2 (h (p (k y)) *ᵥ v)) ≤ (|c| * a) ^ 2 * sq2 (h (p (k y)) *ᵥ v) -/ simp [mul_pow, mul_assoc]⟩
theorem kron (H : Bd p x y g h M a) (K : Bd p x y g' h' M' b) :
    Bd (Prod.map p p) x y (gk g g') (gk h h') (fun k => M (k · |>.1) ⊗ₖ M' (k · |>.2)) (a*b) := by
  refine ⟨H.1, fun k k' a b => ?_, mul_nonneg H.3 K.3, fun k v => ?_⟩
  --> H : Bd p x y g h M a✝;  K : Bd p x y g' h' M' b✝;  k k' : ℕ → X × X
  --> a : ∀ (i : ℕ), x ≤ i → i < y → k i = k' i;  b : Prod.map p p (k y) = Prod.map p p (k' y)
  --> ⊢ … = kroneckerMap (fun x1 x2 => x1 * x2) (M fun x => (k' x).1) (M' fun x => (k' x).2)
  · exact congrArg₂ _ (H.2 _ _ (by grind) (congrArg (·.1) b)) (K.2 _ _ (by grind) (congrArg (·.2) b))
  --> k : ℕ → X × X;  v : B × B → ℝ
  --> ⊢ ∑ k ∈ cyl (Ico x y) k, sq2 (gk g g' (Prod.map p p (k x)) *ᵥ … *ᵥ v) ≤ (a * b) ^ 2 * sq2 (gk h h' (Prod.map p p (k y)) *ᵥ v)
  have h1 := H.4 (k · |>.1); have h2 := K.4 (k · |>.2); simp only [mulVec_mulVec] at h1 h2
  --> h1 : ∀ (v : B → ℝ), ∑ x_1 ∈ cyl (Ico x y) fun x => (k x).1, sq2 ((g (p (x_1 x)) * M x_1) *ᵥ v) ≤ a ^ 2 * sq2 (h (p (k y).1) *ᵥ v)
  --> h2 : ∀ (v : B → ℝ), ∑ x_1 ∈ cyl (Ico x y) fun x => (k x).2, sq2 ((g' (p (x_1 x)) * M' x_1) *ᵥ v) ≤ b ^ 2 * sq2 (h' (p (k y).2) *ᵥ v)
  refine le_trans (le_of_eq ?_) (kron_le h1 h2 v)
  --> ⊢ … = ∑ i ∈ cyl (Ico x y) fun x => (k x).1, ∑ j ∈ cyl (Ico x y) fun x => (k x).2, sq2 (kroneckerMap (fun x1 x2 => x1 * x2) (g (p (i x)) * M i) (g' (p (j x)) * M' j) *ᵥ v)
  rw [← sum_product']
  --> ⊢ … = ∑ x_1 ∈ (cyl (Ico x y) fun x => (k x).1) ×ˢ cyl (Ico x y) fun x => (k x).2, sq2 (kroneckerMap (fun x1 x2 => x1 * x2) (g (p (x_1.1 x)) * M x_1.1) (g' (p (x_1.2 x)) * M' x_1.2) *ᵥ v)
  exact sum_equiv (.arrowProdEquivProdArrow ..) (by simp [Prod.ext_iff, forall_and]) (by simp [gk, mul_kronecker_mul])
theorem comap {p' : X' → S'} {x' y' g' h'} (H : Bd p x y g h M a) (e : (ℕ → X') → ℕ → X) (l : x' ≤ y') (hi : e.Injective)
    (d : Dep p' x' y' (M ∘ e)) (o : ∀ k0, ∀ k ∈ cyl (Ico x' y') k0, e k ∈ cyl (Ico x y) (e k0))
    (hg : ∀ k, g' (p' (k x')) = g (p (e k x)) ∧ h' (p' (k y')) = h (p (e k y))) : Bd p' x' y' g' h' (M ∘ e) a := by
  classical
  refine ⟨l, d, H.3, fun k v => ?_⟩
  --> k : ℕ → X';  v : B → ℝ
  --> ⊢ ∑ k ∈ cyl (Ico x' y') k, sq2 (g' (p' (k x')) *ᵥ (M ∘ e) k *ᵥ v) ≤ a ^ 2 * sq2 (h' (p' (k y')) *ᵥ v)
  simp only [hg]; /-> ⊢ ∑ x_1 ∈ cyl (Ico x' y') k, sq2 (g (p (e x_1 x)) *ᵥ (M ∘ e) x_1 *ᵥ v) ≤ a ^ 2 * sq2 (h (p (e k y)) *ᵥ v) -/ grw [← H.4, ← image_subset_iff.2 (o k), sum_image hi.injOn] <;> simp
theorem step (e : 0 ≤ b) {M : X → S → Matrix A B ℝ} (H : ∀ s v, ∑ a, sq2 (g (p a) *ᵥ M a s *ᵥ v) ≤ b^2 * sq2 (h s *ᵥ v)) :
    Bd p x (x+1) g h (fun k => M (k x) (p (k (x+1)))) b := ⟨by simp, fun k k' a b => by grind, e, by simp [sum_cyl_one, H, -mulVec_mulVec]⟩
end Bd

def pr {R : Type} [Monoid R] (M : ℕ → R) (x y : ℕ) := ((List.Ico x y).map M).prod
variable {R : Type} [Monoid R] {M N : ℕ → R}
@[simp] theorem pr_self : pr M x x = 1 := by simp [pr]
theorem pr_app (h : x ≤ y) (h' : y ≤ z) : pr M x z = pr M x y * pr M y z := by simp [pr, ← List.Ico.append_consecutive h h']
theorem pr_cons (h : x < y) : pr M x y = M x * pr M (x+1) y := by simp [pr, List.Ico.eq_cons h]
theorem pr_succ (h : x ≤ y) : pr M x (y+1) = pr M x y * M y := by simp [pr, List.Ico.succ_top h]
theorem pr_congr (h : ∀ i, x ≤ i → i < y → M i = N i) : pr M x y = pr N x y := congrArg _ (List.map_congr_left (by simpa))
@[simp] theorem pr_one : pr (fun _ => (1:R)) x y = 1 := by simp [pr]
theorem pr_paths [DecidableEq A] (M : ℕ → Matrix A A ℝ) (h : x ≤ y) (f : A → ℝ) (k) :
    ∑ a, f a * pr M x y a (k y) = ∑ a ∈ cyl (Ico x y) k, f (a x) * ∏ i ∈ Ico x y, M i (a i) (a (i+1)) := by
  induction h using Nat.decreasingInduction generalizing f with
  --> ⊢ ∑ a, f a * pr M y y a (k y) = ∑ a ∈ cyl (Ico y y) k, f (a y) * ∏ i ∈ Ico y y, M i (a i) (a (i + 1))
  | self => simp [one_apply]
  | of_succ x h ih =>
    --> h : x < y
    --> ih : ∀ (f : A → ℝ), ∑ a, f a * pr M (x + 1) y a (k y) = ∑ a ∈ cyl (Ico (x + 1) y) k, f (a (x + 1)) * ∏ i ∈ Ico (x + 1) y, M i (a i) (a (i + 1))
    simp only [pr_cons h, mul_apply, Finset.mul_sum, ← mul_assoc]; rw [sum_cyl_Ico x.le_succ h]
    --> ⊢ ∑ x_1, ∑ x_2, f x_1 * M x x_1 x_2 * pr M (x + 1) y x_2 (k y) = ∑ ρ ∈ cyl (Ico x.succ y) k, ∑ τ ∈ cyl (Ico x x.succ) ρ, f (τ x) * ∏ i ∈ Ico x y, M i (τ i) (τ (i + 1))
    simp only [Nat.Ico_succ_singleton, sum_cyl_one, ih, prod_eq_prod_Ico_succ_bot h]; perm 1 0
    --> x✝³ : A;  x✝² : x✝³ ∈ univ;  x✝ : x✝¹ ∈ cyl (Ico x.succ y) k
    --> ⊢ f x✝³ * M x x✝³ (x✝¹ (x + 1)) * ∏ i ∈ Ico (x + 1) y, M i (x✝¹ i) (x✝¹ (i + 1)) = f (Function.update x✝¹ x x✝³ x) * (M x (Function.update x✝¹ x x✝³ x) (Function.update x✝¹ x x✝³ (x + 1)) * ∏ i ∈ Ico (x + 1) y, M i (Function.update x✝¹ x x✝³ i) (Function.update x✝¹ x x✝³ (i + 1)))
    simp [mul_assoc]; left; left; /-> ⊢ ∏ i ∈ Ico (x + 1) y, M i (x✝¹ i) (x✝¹ (i + 1)) = ∏ i ∈ Ico (x + 1) y, M i (Function.update x✝¹ x x✝³ i) (Function.update x✝¹ x x✝³ (i + 1)) -/ exact prod_congr rfl (by grind)
end Tet

end
end

section -- T.Gas

/-! A dilute gas with signed weights that factor over distant parts. -/
noncomputable section
namespace Tet
open Finset Real Classical
structure Gas (O : Type) where
  adj : O → O → Prop
  w : Finset O → ℝ
  β : O → ℝ
  w0 : w ∅ = 1
  bd : ∀ A, |w A| ≤ ∏ a ∈ A, β a
  mul : ∀ A B, (∀ a ∈ A, ∀ b ∈ B, ¬adj a b) → w (A ∪ B) = w A * w B
theorem log_dist {a b c e : ℝ} (hc : 0 < c) (ha : c ≤ a) (hb : c ≤ b) (h : |a-b| ≤ e) : |log a - log b| ≤ e/c := by
  have {a b : ℝ} (ha : c ≤ a) (hb : c ≤ b) : log a - log b ≤ |a-b|/c := by
    have := hc.trans_le ha; have := hc.trans_le hb
    --> this✝ : 0 < a;  this : 0 < b
    grw [← log_div, log_le_sub_one_of_pos, div_sub_one]; gcongr; apply le_abs_self; /-> ⊢ b ≠ 0 -/ all_goals positivity
  grw [← h]; /-> ⊢ |log a - log b| ≤ |a - b| / c -/ exact abs_sub_le_iff.2 ⟨this ha hb, abs_sub_comm a b ▸ this hb ha⟩
namespace Gas
variable {O : Type} (G : Gas O) {A V W U : Finset O} {z : O} {μ s : O → ℝ} {m : ℝ}
def Z (A V : Finset O) := ∑ B ∈ V.powerset, G.w (A ∪ B)
def ρ (A V : Finset O) := G.Z A V / G.Z ∅ V
def nb (m : ℝ) (f : O → ℝ) (A V : Finset O) := ∑ z ∈ V with ∃ a ∈ A, G.adj a z, 2 * |f z / (1-m)|
def mj (m : ℝ) (μ : O → ℝ) (A V : Finset O) := (∏ a ∈ A, G.β a) * exp (G.nb m μ A V)
theorem β_pos (a) : 0 ≤ G.β a := by simpa using (abs_nonneg _).trans (G.bd {a})
theorem mj_pos : 0 ≤ G.mj m μ A V := mul_nonneg (prod_nonneg fun _ _ => G.β_pos _) (exp_nonneg _)
theorem nb_pos : 0 ≤ G.nb m μ A V := by unfold nb; /-> ⊢ 0 ≤ ∑ z ∈ V with ∃ a ∈ A, G.adj a z, 2 * |μ z / (1 - m)| -/ positivity
@[gcongr] theorem nb_mono (h : V ⊆ W) : G.nb m μ A V ≤ G.nb m μ A W := by unfold nb; /-> ⊢ ∑ z ∈ V with ∃ a ∈ A, G.adj a z, 2 * |μ z / (1 - m)| ≤ ∑ z ∈ W with ∃ a ∈ A, G.adj a z, 2 * |μ z / (1 - m)| -/ gcongr
@[gcongr] theorem mj_mono (h : V ⊆ W) : G.mj m μ A V ≤ G.mj m μ A W := by unfold mj; gcongr; /-> ⊢ 0 ≤ ∏ a ∈ A, G.β a -/ exact prod_nonneg fun _ _ => G.β_pos _
theorem nb_ins : G.nb m μ (insert z A) V ≤ G.nb m μ {z} V + G.nb m μ A V := by
  simp only [nb, sum_filter, ← sum_add_distrib]; gcongr with y; by_cases h : G.adj z y <;> simp [h]; /-> y : O;  a✝ : y ∈ V;  h : G.adj z y  ⊢ 0 ≤ if ∃ a ∈ A, G.adj a y then 2 * |μ y / (1 - m)| else 0 -/ positivity
theorem mj_ins (h : z ∉ A) : G.mj m μ (insert z A) V ≤ G.mj m μ {z} V * G.mj m μ A V := by
  rw [mj, mj, mj, mul_mul_mul_comm, ← exp_add, prod_singleton, ← prod_insert h]; gcongr
  --> ⊢ 0 ≤ ∏ a ∈ insert z A, G.β a
  exacts [prod_nonneg fun _ _ => G.β_pos _, G.nb_ins]
theorem nb_add (h : z ∉ V) (ha : ∃ a ∈ A, G.adj a z) : G.nb m μ A (insert z V) = G.nb m μ A V + 2 * |μ z / (1-m)| := by
  simp only [nb, sum_filter, sum_insert h, if_pos ha, add_comm]
theorem Z_ins (h : z ∉ V) : G.Z A (insert z V) = G.Z A V + G.Z (insert z A) V := by simp [Z, sum_powerset_insert h]
theorem Z_ins' (h : z ∉ V) (h0 : 0 < G.Z ∅ V) : G.Z ∅ (insert z V) = G.Z ∅ V * (1 + G.ρ {z} V) := by
  simp [Z_ins, h, ρ]; /-> ⊢ G.Z ∅ V + G.Z {z} V = G.Z ∅ V * (1 + G.Z {z} V / G.Z ∅ V) -/ field_simp
theorem ρ_ins (h : z ∉ V) (h0 : 0 < G.Z ∅ V) : G.ρ A (insert z V) = (G.ρ A V + G.ρ (insert z A) V) / (1 + G.ρ {z} V) := by
  rw [ρ, G.Z_ins' h h0, G.Z_ins h, ← div_div, add_div]; /-> ⊢ (G.Z A V / G.Z ∅ V + G.Z (insert z A) V / G.Z ∅ V) / (1 + G.ρ {z} V) = … -/ rfl
theorem ρ_far (h0 : 0 < G.Z ∅ V) (h : ¬∃ z ∈ V, ∃ a ∈ A, G.adj a z) : G.ρ A V = G.w A := by
  rw [ρ, div_eq_iff h0.ne', Z, Z, mul_sum]; perm 0; rw [empty_union, G.mul]; /-> x✝ : x✝¹ ∈ V.powerset  ⊢ ∀ a ∈ A, ∀ b ∈ x✝¹, ¬G.adj a b -/ grind
def Small (m : ℝ) (μ : O → ℝ) (U : Finset O) := m < 1 ∧ ∀ z ∈ U, G.mj m μ {z} U ≤ μ z ∧ μ z ≤ m
variable {G}
theorem gain {x : ℝ} (h0 : 0 ≤ x) (h : x ≤ m) (h1 : m < 1) : 1 + x ≤ exp (2 * |x/(1-m)|) * (1-x) := by
  have : 0 < 1-m := by linarith
  have : 0 < 1-x := by linarith
  grw [← add_one_le_exp, ← le_abs_self, ← show x/(1-x) ≤ x/(1-m) by gcongr]; field_simp; /-> ⊢ 1 + x ≤ x * 2 + (1 - x) -/ linarith
theorem Small.main (h : G.Small m μ U) (hV : V ⊆ U) : 0 < G.Z ∅ V ∧ ∀ A, Disjoint A V → |G.ρ A V| ≤ G.mj m μ A V := by
  induction V using strongInduction with | _ V ih
  --> ih : ∀ t ⊂ V, t ⊆ U → 0 < G.Z ∅ t ∧ ∀ (A : Finset O), Disjoint A t → |G.ρ A t| ≤ G.mj m μ A t
  have st z (hz : z ∈ V) : ∃ W, z ∉ W ∧ V = insert z W ∧ W ⊂ V ∧ W ⊆ U := ⟨V.erase z, by simp, by simp [hz], erase_ssubset hz, by grind⟩
  have p : 0 < G.Z ∅ V := by
    obtain rfl | ⟨z, hz⟩ := V.eq_empty_or_nonempty
    --> ih : ∀ t ⊂ ∅, t ⊆ U → 0 < G.Z ∅ t ∧ ∀ (A : Finset O), Disjoint A t → |G.ρ A t| ≤ G.mj m μ A t
    --> hV : ∅ ⊆ U;  st : ∀ z ∈ ∅, ∃ W, z ∉ W ∧ ∅ = insert z W ∧ W ⊂ ∅ ∧ W ⊆ U  ⊢ 0 < G.Z ∅ ∅
    · simp [Z, G.w0]
    --> z : O;  hz : z ∈ V
    obtain ⟨W, a, rfl, b, c⟩ := st z hz
    --> W : Finset O;  a : z ∉ W
    --> ih : ∀ t ⊂ insert z W, t ⊆ U → 0 < G.Z ∅ t ∧ ∀ (A : Finset O), Disjoint A t → |G.ρ A t| ≤ G.mj m μ A t
    --> hV : insert z W ⊆ U
    --> st : ∀ z_1 ∈ insert z W, ∃ W_1, z_1 ∉ W_1 ∧ insert z W = insert z_1 W_1 ∧ W_1 ⊂ insert z W ∧ W_1 ⊆ U
    --> hz : z ∈ insert z W;  b : W ⊂ insert z W;  c : W ⊆ U  ⊢ 0 < G.Z ∅ (insert z W)
    obtain ⟨p, q⟩ := ih W b c
    --> p : 0 < G.Z ∅ W;  q : ∀ (A : Finset O), Disjoint A W → |G.ρ A W| ≤ G.mj m μ A W
    have := q {z} (by simpa); have := G.mj_mono (m := m) (μ := μ) (A := {z}) c; have := h.2 z (hV hz); have := h.1
    --> this✝² : |G.ρ {z} W| ≤ G.mj m μ {z} W;  this✝¹ : G.mj m μ {z} W ≤ G.mj m μ {z} U
    --> this✝ : G.mj m μ {z} U ≤ μ z ∧ μ z ≤ m;  this : m < 1
    rw [G.Z_ins' a p]; /-> ⊢ 0 < G.Z ∅ W * (1 + G.ρ {z} W) -/ exact mul_pos p (by clear ih st q; /-> ⊢ 0 < 1 + G.ρ {z} W -/ grind)
  refine ⟨p, fun A d => ?_⟩
  --> A : Finset O;  d : Disjoint A V
  by_cases e : ∃ z ∈ V, ∃ a ∈ A, G.adj a z
  swap; rw [G.ρ_far p e]; /-> e : ¬∃ z ∈ V, ∃ a ∈ A, G.adj a z  ⊢ |G.w A| ≤ G.mj m μ A V -/ exact (G.bd A).trans (le_mul_of_one_le_right ((abs_nonneg _).trans (G.bd A)) (one_le_exp G.nb_pos))
  --> e : ∃ z ∈ V, ∃ a ∈ A, G.adj a z
  obtain ⟨z, hz, e⟩ := e
  --> z : O;  hz : z ∈ V;  e : ∃ a ∈ A, G.adj a z
  obtain ⟨W, a, rfl, b, c⟩ := st z hz
  --> W : Finset O;  a : z ∉ W
  --> ih : ∀ t ⊂ insert z W, t ⊆ U → 0 < G.Z ∅ t ∧ ∀ (A : Finset O), Disjoint A t → |G.ρ A t| ≤ G.mj m μ A t
  --> hV : insert z W ⊆ U
  --> st : ∀ z_1 ∈ insert z W, ∃ W_1, z_1 ∉ W_1 ∧ insert z W = insert z_1 W_1 ∧ W_1 ⊂ insert z W ∧ W_1 ⊆ U
  --> p : 0 < G.Z ∅ (insert z W);  d : Disjoint A (insert z W);  hz : z ∈ insert z W;  b : W ⊂ insert z W
  --> c : W ⊆ U  ⊢ |G.ρ A (insert z W)| ≤ G.mj m μ A (insert z W)
  obtain ⟨p, q⟩ := ih W b c
  --> p : 0 < G.Z ∅ W;  q : ∀ (A : Finset O), Disjoint A W → |G.ρ A W| ≤ G.mj m μ A W
  obtain ⟨m1, m2⟩ := h.2 z (hV hz); replace m1 := (G.mj_mono c).trans m1
  --> m2 : μ z ≤ m;  m1 : G.mj m μ {z} W ≤ μ z
  simp at d
  --> d : z ∉ A ∧ Disjoint A W
  have q1 := abs_le.1 ((q {z} (by simpa)).trans m1)
  --> q1 : -μ z ≤ G.ρ {z} W ∧ G.ρ {z} W ≤ μ z
  have := G.mj_pos (m := m) (μ := μ) (A := A) (V := W)
  --> this : 0 ≤ G.mj m μ A W
  have m3 : 0 < 1 - μ z := by linarith [h.1]
  grw [G.ρ_ins a p, mj, G.nb_add a e, exp_add, ← mul_assoc, ← mj, abs_div, ← le_abs_self (1+_), abs_add_le, q A d.2, q _ (by simp [*]), G.mj_ins d.1, m1,
    ← show 1 - μ z ≤ 1 + G.ρ {z} W by linarith, div_le_iff₀ m3, mul_assoc, ← gain (G.mj_pos.trans m1) m2 h.1] <;> nlinarith
theorem Small.one (h : G.Small m μ U) (hV : insert z V ⊆ U) (hz : z ∉ V) : |G.ρ {z} V| ≤ μ z ∧ 1-m ≤ 1 + G.ρ {z} V := by
  rw [insert_subset_iff] at hV
  --> hV : z ∈ U ∧ V ⊆ U
  have : |G.ρ {z} V| ≤ μ z := by grw [(h.main hV.2).2 _ (by simpa), hV.2, (h.2 z hV.1).1]
  exact ⟨this, by linarith [abs_le.1 this, h.2 z hV.1]⟩
def Sens (G : Gas O) (m : ℝ) (μ s : O → ℝ) (U W : Finset O) := ∀ z ∈ U, μ z * G.nb m s {z} U ≤ s z ∧ (z ∈ W → μ z ≤ s z)
theorem Small.sens (h : G.Small m μ U) (hs : G.Sens m μ s U W) (hV : V ⊆ U) (d : Disjoint A V) :
    |G.ρ A V - G.ρ A (V \ W)| ≤ G.mj m μ A V * G.nb m s A V := by
  induction V using strongInduction generalizing A with | _ V ih
  --> ih : ∀ t ⊂ V, ∀ {A : Finset O}, t ⊆ U → Disjoint A t → |G.ρ A t - G.ρ A (t \ W)| ≤ G.mj m μ A t * G.nb m s A t
  have bd {A V} (hV : V ⊆ U) (d : Disjoint A V) : |G.ρ A (V \ W)| ≤ G.mj m μ A V := by
    grw [(h.main (sdiff_subset.trans hV)).2 _ (d.mono_right sdiff_subset), sdiff_subset]
  by_cases e : ∃ z ∈ V, ∃ a ∈ A, G.adj a z
  swap; rw [G.ρ_far (h.main hV).1 e, G.ρ_far (h.main (sdiff_subset.trans hV)).1 (by grind)]; /-> e : ¬∃ z ∈ V, ∃ a ∈ A, G.adj a z  ⊢ |G.w A - G.w A| ≤ G.mj m μ A V * G.nb m s A V -/ simp [mul_nonneg, mj_pos, nb_pos]
  --> e : ∃ z ∈ V, ∃ a ∈ A, G.adj a z
  obtain ⟨z, hz, e⟩ := e
  --> z : O;  hz : z ∈ V;  e : ∃ a ∈ A, G.adj a z
  obtain ⟨V, a, rfl⟩ : ∃ W, z ∉ W ∧ V = insert z W := ⟨V.erase z, by simp [hz]⟩
  --> ⊢ |G.ρ A (insert z V) - G.ρ A (insert z V \ W)| ≤ G.mj m μ A (insert z V) * G.nb m s A (insert z V)
  obtain ⟨u, c⟩ := insert_subset_iff.1 hV
  --> u : z ∈ U;  c : V ⊆ U
  have b1 := bd hV d; simp at d
  --> b1 : |G.ρ A (insert z V \ W)| ≤ G.mj m μ A (insert z V);  d : z ∉ A ∧ Disjoint A V
  have d' : Disjoint (insert z A) V := by simp [a, d]
  replace ih A := @ih V (ssubset_insert a) A c
  --> ih : ∀ (A : Finset O), Disjoint A V → |G.ρ A V - G.ρ A (V \ W)| ≤ G.mj m μ A V * G.nb m s A V
  obtain ⟨m1, m2⟩ := h.2 z u; replace m1 := (G.mj_mono c).trans m1
  --> m2 : μ z ≤ m;  m1 : G.mj m μ {z} V ≤ μ z
  have m0 := G.mj_pos.trans m1
  --> m0 : 0 ≤ μ z
  have B0 : 0 ≤ G.mj m μ A V := G.mj_pos
  have X0 : 0 ≤ G.nb m s A V := G.nb_pos
  have s1 : μ z * G.nb m s {z} V ≤ s z := by grw [c, (hs z u).1]
  have s0 := (mul_nonneg m0 G.nb_pos).trans s1
  --> s0 : 0 ≤ s z
  have m3 := sub_pos.2 h.1
  --> m3 : 0 < 1 - m
  obtain ⟨o1, o2⟩ := h.one hV a
  --> o1 : |G.ρ {z} V| ≤ μ z;  o2 : 1 - m ≤ 1 + G.ρ {z} V
  have o3 := m3.trans_le o2
  --> o3 : 0 < 1 + G.ρ {z} V
  obtain ⟨b, f, e1, e2, e3⟩ : ∃ b f, G.ρ A (insert z V \ W) * (1+f) = G.ρ A (V \ W) + b ∧ |G.ρ {z} V - f| ≤ s z ∧
      |G.ρ (insert z A) V - b| ≤ G.mj m μ A V * (μ z * G.nb m s A V + s z) := by
    by_cases w : z ∈ W
    --> w : z ∈ W
    · refine ⟨0, 0, by simp [insert_sdiff_of_mem, w], by simpa using o1.trans ((hs z u).2 w), ?_⟩
      --> ⊢ |G.ρ (insert z A) V - 0| ≤ G.mj m μ A V * (μ z * G.nb m s A V + s z)
      grw [sub_zero, (h.main c).2 _ d', G.mj_ins d.1, m1, ← X0, ← (hs z u).2 w]; /-> ⊢ μ z * G.mj m μ A V ≤ G.mj m μ A V * (μ z * 0 + μ z) -/ linarith
    --> w : z ∉ W
    refine ⟨G.ρ (insert z A) (V \ W), G.ρ {z} (V \ W), ?_, by grw [ih _ (by simpa), m1, s1]; exact G.nb_pos, ?_⟩
    --> ⊢ G.ρ A (insert z V \ W) * (1 + G.ρ {z} (V \ W)) = G.ρ A (V \ W) + G.ρ (insert z A) (V \ W)
    · rw [insert_sdiff_of_notMem _ w, G.ρ_ins (by simp [a]) (h.main (sdiff_subset.trans c)).1, div_mul_cancel₀]
      --> ⊢ 1 + G.ρ {z} (V \ W) ≠ 0
      exact (m3.trans_le (h.one (by grw [sdiff_subset, hV]) (by simp [a])).2).ne'
    --> ⊢ |G.ρ (insert z A) V - G.ρ (insert z A) (V \ W)| ≤ G.mj m μ A V * (μ z * G.nb m s A V + s z)
    · grw [ih _ d', G.mj_ins d.1, m1, G.nb_ins, ← s1]; linarith; /-> ⊢ 0 ≤ G.nb m s (insert z A) V -/ all_goals exact G.nb_pos
  have k : G.ρ A (insert z V) - G.ρ A (insert z V \ W) =
      (G.ρ A V - G.ρ A (V \ W) + (G.ρ (insert z A) V - b) - G.ρ A (insert z V \ W) * (G.ρ {z} V - f)) / (1 + G.ρ {z} V) := by
    rw [G.ρ_ins a (h.main c).1]; field_simp; /-> ⊢ G.ρ A V + G.ρ (insert z A) V - (1 + G.ρ {z} V) * G.ρ A (insert z V \ W) = … - … -/ linarith
  grw [k, abs_div, abs_of_pos o3, div_le_iff₀ o3, abs_sub, abs_add_le, abs_mul, ih _ d.2, e3, e2, b1]
  --> ⊢ G.mj m μ A V * G.nb m s A V + G.mj m μ A V * (μ z * G.nb m s A V + s z) + G.mj m μ A (insert z V) * s z ≤ … * (1 + G.ρ {z} V)
  rw [mj.eq_1 G m μ A (insert z V), G.nb_add a e, G.nb_add a e, exp_add, ← mul_assoc, ← mj, abs_of_nonneg (div_nonneg s0 m3.le)]
  --> ⊢ … + G.mj m μ A V * rexp (2 * |μ z / (1 - m)|) * s z ≤ G.mj m μ A V * rexp (2 * |μ z / (1 - m)|) * (G.nb m s A V + 2 * (s z / (1 - m))) * (1 + G.ρ {z} V)
  have g1 := gain m0 m2 h.1; grw [show 1 - μ z ≤ 1 + G.ρ {z} V by linarith [abs_le.1 o1]] at g1
  --> g1 : 1 + μ z ≤ rexp (2 * |μ z / (1 - m)|) * (1 + G.ρ {z} V)
  have g2 : 1 ≤ exp (2 * |μ z/(1-m)|) := by simp
  have g3 : s z ≤ s z/(1-m) * (1 + G.ρ {z} V) := by grw [← o2, div_mul_cancel₀ _ m3.ne']
  linear_combination G.mj m μ A V * (G.nb m s A V * g1 + s z * g2 + 2 * exp (2 * |μ z/(1-m)|) * g3)
theorem Small.log_ins (h : G.Small m μ U) (hV : insert z V ⊆ U) (hz : z ∉ V) : log (G.Z ∅ (insert z V)) = log (G.Z ∅ V) + log (1 + G.ρ {z} V) := by
  have := (h.main (insert_subset_iff.1 hV).2).1
  --> this : 0 < G.Z ∅ V
  rw [G.Z_ins' hz this, log_mul this.ne' ((sub_pos.2 h.1).trans_le (h.one hV hz).2).ne']
theorem Small.log_le (h : G.Small m μ U) (hV : V ⊆ U) : |log (G.Z ∅ V)| ≤ ∑ z ∈ V, μ z / (1-m) := by
  induction V using Finset.induction with
  --> hV : ∅ ⊆ U  ⊢ |log (G.Z ∅ ∅)| ≤ ∑ z ∈ ∅, μ z / (1 - m)
  | empty => simp [Z, G.w0]
  | insert z V a ih =>
    --> z : O;  a : z ∉ V;  ih : V ⊆ U → |log (G.Z ∅ V)| ≤ ∑ z ∈ V, μ z / (1 - m);  hV : insert z V ⊆ U
    --> ⊢ |log (G.Z ∅ (insert z V))| ≤ ∑ z ∈ insert z V, μ z / (1 - m)
    obtain ⟨u, c⟩ := insert_subset_iff.1 hV
    --> u : z ∈ U;  c : V ⊆ U
    obtain ⟨o1, o2⟩ := h.one hV a
    --> o1 : |G.ρ {z} V| ≤ μ z;  o2 : 1 - m ≤ 1 + G.ρ {z} V
    have := log_dist (b := 1) (e := μ z) (sub_pos.2 h.1) o2 (by linarith [abs_le.1 o1, h.2 z u]) (by simpa)
    --> this : |log (1 + G.ρ {z} V) - log 1| ≤ μ z / (1 - m)
    grw [h.log_ins hV a, abs_add_le, ih c, sum_insert a, ← this]; /-> ⊢ ∑ z ∈ V, μ z / (1 - m) + |log (1 + G.ρ {z} V)| ≤ |log (1 + G.ρ {z} V) - log 1| + ∑ x ∈ V, μ x / (1 - m) -/ simp [add_comm]
theorem Small.log_sens (h : G.Small m μ U) (hs : G.Sens m μ s U W) (hV : A ∪ V ⊆ U) (d : ∀ z ∈ A, z ∉ V ∧ z ∉ W) :
    |log (G.Z ∅ (A ∪ V)) - log (G.Z ∅ V) - (log (G.Z ∅ ((A ∪ V) \ W)) - log (G.Z ∅ (V \ W)))| ≤ ∑ z ∈ A, s z / (1-m) := by
  induction A using Finset.induction with
  --> hV : ∅ ∪ V ⊆ U;  d : ∀ z ∈ ∅, z ∉ V ∧ z ∉ W
  --> ⊢ |log (G.Z ∅ (∅ ∪ V)) - log (G.Z ∅ V) - (log (G.Z ∅ ((∅ ∪ V) \ W)) - log (G.Z ∅ (V \ W)))| ≤ ∑ z ∈ ∅, s z / (1 - m)
  | empty => simp
  | insert z A a ih =>
    --> z : O;  a : z ∉ A
    --> ih : A ∪ V ⊆ U → (∀ z ∈ A, z ∉ V ∧ z ∉ W) → |log (G.Z ∅ (A ∪ V)) - log (G.Z ∅ V) - (log (G.Z ∅ ((A ∪ V) \ W)) - log (G.Z ∅ (V \ W)))| ≤ ∑ z ∈ A, s z / (1 - m)
    --> hV : insert z A ∪ V ⊆ U;  d : ∀ z_1 ∈ insert z A, z_1 ∉ V ∧ z_1 ∉ W
    --> ⊢ |log (G.Z ∅ (insert z A ∪ V)) - log (G.Z ∅ V) - (log (G.Z ∅ ((insert z A ∪ V) \ W)) - log (G.Z ∅ (V \ W)))| ≤ ∑ z ∈ insert z A, s z / (1 - m)
    rw [insert_union] at hV ⊢; rw [forall_mem_insert] at d
    --> hV : insert z (A ∪ V) ⊆ U;  d : (z ∉ V ∧ z ∉ W) ∧ ∀ x ∈ A, x ∉ V ∧ x ∉ W
    --> ⊢ |log (G.Z ∅ (insert z (A ∪ V))) - log (G.Z ∅ V) - (log (G.Z ∅ (insert z (A ∪ V) \ W)) - log (G.Z ∅ (V \ W)))| ≤ ∑ z ∈ insert z A, s z / (1 - m)
    obtain ⟨u, c⟩ := insert_subset_iff.1 hV
    --> u : z ∈ U;  c : A ∪ V ⊆ U
    have n : z ∉ A ∪ V := by simp [a, d.1]
    have n' : z ∉ (A ∪ V) \ W := by simp [a, d.1]
    have v : insert z ((A ∪ V) \ W) ⊆ U := by grw [sdiff_subset, hV]
    have := log_dist (sub_pos.2 h.1) (h.one hV n).2 (h.one v n').2 ((congrArg abs (add_sub_add_left_eq_sub ..)).trans_le <| (h.sens hs c (disjoint_singleton_left.2 n)).trans
      ((mul_le_mul_of_nonneg ((G.mj_mono c).trans (h.2 z u).1) (G.nb_mono c) G.mj_pos G.nb_pos).trans (hs z u).1))
    --> this : |log (1 + G.ρ {z} (A ∪ V)) - log (1 + G.ρ {z} ((A ∪ V) \ W))| ≤ s z / (1 - m)
    grw [insert_sdiff_of_notMem _ d.1.2, h.log_ins hV n, h.log_ins v n', sum_insert a, ← this, ← ih c d.2, ← abs_add_le]; ring_nf; /-> ⊢ |log (G.Z ∅ (A ∪ V)) + log (1 + G.ρ {z} (A ∪ V)) - log (G.Z ∅ V) - log (G.Z ∅ ((A ∪ V) \ W)) - log (1 + G.ρ {z} ((A ∪ V) \ W)) + log (G.Z ∅ (V \ W))| ≤ |log (G.Z ∅ (A ∪ V)) + log (1 + G.ρ {z} (A ∪ V)) - log (G.Z ∅ V) - log (G.Z ∅ ((A ∪ V) \ W)) - log (1 + G.ρ {z} ((A ∪ V) \ W)) + log (G.Z ∅ (V \ W))| -/ rfl
theorem Small.big (h : G.Small m μ U) (d : Disjoint W U) (d1 : Disjoint A (W ∪ U)) :
    |G.Z A (W ∪ U)| ≤ G.Z ∅ U * G.mj m μ A U * ∏ z ∈ W, (1 + G.mj m μ {z} U) := by
  obtain ⟨p, q⟩ := h.main le_rfl
  --> p : 0 < G.Z ∅ U;  q : ∀ (A : Finset O), Disjoint A U → |G.ρ A U| ≤ G.mj m μ A U
  induction W using Finset.induction generalizing A with
  --> d : Disjoint ∅ U;  d1 : Disjoint A (∅ ∪ U)
  --> ⊢ |G.Z A (∅ ∪ U)| ≤ G.Z ∅ U * G.mj m μ A U * ∏ z ∈ ∅, (1 + G.mj m μ {z} U)
  | empty => simpa [ρ, abs_div, abs_of_pos p, div_le_iff₀' p] using q A (by simpa using d1)
  | insert z W a ih =>
    --> z : O;  a : z ∉ W
    --> ih : ∀ {A : Finset O}, Disjoint W U → Disjoint A (W ∪ U) → |G.Z A (W ∪ U)| ≤ G.Z ∅ U * G.mj m μ A U * ∏ z ∈ W, (1 + G.mj m μ {z} U)
    --> d : Disjoint (insert z W) U;  d1 : Disjoint A (insert z W ∪ U)
    --> ⊢ |G.Z A (insert z W ∪ U)| ≤ G.Z ∅ U * G.mj m μ A U * ∏ z ∈ insert z W, (1 + G.mj m μ {z} U)
    simp at d d1
    --> d : z ∉ U ∧ Disjoint W U;  d1 : z ∉ A ∧ Disjoint A W ∧ Disjoint A U
    grw [insert_union, G.Z_ins (by simp [a, d]), abs_add_le, ih d.2 (by simp [d1]), ih d.2 (by simp [d1, d, a]), G.mj_ins d1.1, prod_insert a]
    --> ⊢ G.Z ∅ U * G.mj m μ A U * ∏ z ∈ W, (1 + G.mj m μ {z} U) + G.Z ∅ U * (G.mj m μ {z} U * G.mj m μ A U) * ∏ z ∈ W, (1 + G.mj m μ {z} U) ≤ G.Z ∅ U * G.mj m μ A U * ((1 + G.mj m μ {z} U) * ∏ x ∈ W, (1 + G.mj m μ {x} U))
    linarith; /-> ⊢ 0 ≤ ∏ z ∈ W, (1 + G.mj m μ {z} U) -/ exact prod_nonneg fun _ _ => add_nonneg zero_le_one G.mj_pos
end Gas
end Tet

end
end

section -- T.Net


/-! A network of rows, each a product of two chains but for some defects, is a gas. -/
noncomputable section
namespace Tet
open Finset Matrix Kronecker Classical
section sel
variable {O M : Type} [AddCommGroup M]
def sel (s : Finset O) (c : M) (f : O → M) := if #s = 0 then c else if #s = 1 then ∑ y ∈ s, f y else 0
theorem sum_sel {s t : Finset O} (d : Disjoint s t) (c : M) (f) : ∑ B ∈ t.powerset, sel (s ∪ B) c f = sel s (c + ∑ y ∈ t, f y) f := by
  induction t using Finset.induction generalizing s with
  --> d : Disjoint s ∅  ⊢ ∑ B ∈ ∅.powerset, sel (s ∪ B) c f = sel s (c + ∑ y ∈ ∅, f y) f
  | empty => simp
  | insert z t a ih =>
    --> z : O;  a : z ∉ t
    --> ih : ∀ {s : Finset O}, Disjoint s t → ∑ B ∈ t.powerset, sel (s ∪ B) c f = sel s (c + ∑ y ∈ t, f y) f
    --> d : Disjoint s (insert z t)
    --> ⊢ ∑ B ∈ (insert z t).powerset, sel (s ∪ B) c f = sel s (c + ∑ y ∈ insert z t, f y) f
    simp at d
    --> d : z ∉ s ∧ Disjoint s t
    simp only [sum_powerset_insert a, union_insert, ← insert_union]; rw [ih d.2, ih (by simp [*])]
    --> ⊢ sel s (c + ∑ y ∈ t, f y) f + sel (insert z s) (c + ∑ y ∈ t, f y) f = sel s (c + ∑ y ∈ insert z t, f y) f
    by_cases h : s = ∅ <;> simp [sel, h, a, d]; /-> h : s = ∅  ⊢ c + ∑ y ∈ t, f y + f z = c + (f z + ∑ y ∈ t, f y) -/ abel
theorem sum_pow_union {s t : Finset O} (d : Disjoint s t) (f : Finset O → M) :
    ∑ A ∈ (s ∪ t).powerset, f A = ∑ A ∈ s.powerset, ∑ B ∈ t.powerset, f (A ∪ B) := by
  rw [← sum_product', disjoint_left] at *
  --> d : ∀ ⦃a : O⦄, a ∈ s → a ∉ t
  --> ⊢ ∑ A ∈ (s ∪ t).powerset, f A = ∑ x ∈ s.powerset ×ˢ t.powerset, f (x.1 ∪ x.2)
  refine (sum_nbij' (fun p => p.1 ∪ p.2) (fun A => (A ∩ s, A ∩ t)) ?_ ?_ ?_ ?_ ?_).symm <;> simp <;> grind
theorem marg {ι X : Type} [DecidableEq ι] [Fintype X] {s U : Finset ι} (h : s ⊆ U) (k) (F : (ι → X) → ℝ) (f : ι → X → ℝ)
    (d : ∀ a b, (∀ i ∈ s, a i = b i) → (∀ i ∉ U, a i = b i) → F a = F b) :
    ∑ a ∈ cyl U k, F a * ∏ i ∈ U \ s, f i (a i) = (∑ a ∈ cyl s k, F a) * ∏ i ∈ U \ s, ∑ x, f i x := by
  nth_rw 1 [← union_sdiff_of_subset h, sum_cyl_union disjoint_sdiff, Finset.sum_mul]; refine sum_congr rfl fun b _ => ?_
  --> b : ι → X;  x✝ : b ∈ cyl s k
  --> ⊢ ∑ τ ∈ cyl (U \ s) b, F τ * ∏ i ∈ U \ s, f i (τ i) = F b * ∏ i ∈ U \ s, ∑ x, f i x
  have (t : Finset ι) (b) : ∑ a ∈ cyl t b, ∏ i ∈ t, f i (a i) = ∏ i ∈ t, ∑ x, f i x := by
    induction t using Finset.induction with
    --> ⊢ ∑ a ∈ cyl ∅ b, ∏ i ∈ ∅, f i (a i) = ∏ i ∈ ∅, ∑ x, f i x
    | empty => simp
    | insert z t a ih =>
      --> z : ι;  a : z ∉ t;  ih : ∑ a ∈ cyl t b, ∏ i ∈ t, f i (a i) = ∏ i ∈ t, ∑ x, f i x
      --> ⊢ ∑ a ∈ cyl (insert z t) b, ∏ i ∈ insert z t, f i (a i) = ∏ i ∈ insert z t, ∑ x, f i x
      simp only [prod_insert a]; rw [← union_singleton, sum_cyl_union (by simpa), ← ih, sum_mul_sum]
      --> ⊢ ∑ ρ ∈ cyl t b, ∑ τ ∈ cyl {z} ρ, f z (τ z) * ∏ i ∈ t, f i (τ i) = ∑ i, ∑ j ∈ cyl t b, f z i * ∏ i ∈ t, f i (j i)
      simp only [sum_cyl_one]; perm 1 0; simp; left; /-> x✝² : x✝³ ∈ cyl t b;  x✝¹ : X;  x✝ : x✝¹ ∈ univ  ⊢ ∏ i ∈ t, f i (Function.update x✝³ z x✝¹ i) = ∏ i ∈ t, f i (x✝³ i) -/ exact prod_congr rfl (by grind)
  rw [← this _ b, Finset.mul_sum]; refine sum_congr rfl fun a h => ?_
  --> a : ι → X;  h : a ∈ cyl (U \ s) b  ⊢ F a * ∏ i ∈ U \ s, f i (a i) = F b * ∏ i ∈ U \ s, f i (a i)
  rw [mem_cyl] at h; /-> h : ∀ i ∉ U \ s, a i = b i -/ rw [d a b (by grind) (by grind)]
end sel

variable {S K B : Type} [Fintype S] [Fintype K] [Fintype B] [DecidableEq B] [Zero S] [Zero K] [Zero B]
def pair (m : Bool → S → Matrix (B ⊕ B) B ℝ) (b : S × B × B) := ∑ i, m false b.1 i b.2.1 * m true b.1 i b.2.2
variable (S B) in
structure Bond where
  g : Bool → S → Matrix B B ℝ
  (l r : Bool → S → Matrix (B ⊕ B) B ℝ)
  k : ℝ
  hk : 1 ≤ k
  hl : ∀ d s v, sq2 (l d s *ᵥ v) ≤ sq2 (g d s *ᵥ v)
  hr : ∀ d, ∑ s, ∑ j, sq2 (g d s *ᵥ r d s j) ≤ k^2
  one : ∑ b, pair r b * pair l b = 1
def tg : Matrix B B ℝ := of fun a _ => if a = 0 then 1 else 0
theorem sq2_tg (v : B → ℝ) : sq2 (tg *ᵥ v) = (∑ a, v a)^2 := by simp [sq2, tg, mulVec, dotProduct]
def triv : Bond S B := ⟨fun _ _ => tg, fun _ _ => of fun i _ => if i = .inl 0 then 1 else 0,
  fun _ s => of fun i a => if s = 0 ∧ i = .inl 0 ∧ a = 0 then 1 else 0, 1, le_rfl,
  by simp [sq2_tg]; simp [sq2, mulVec, dotProduct], by simp [sq2_tg, ite_and], by simp [pair, ite_and, Fintype.sum_prod_type]⟩
@[simp] theorem triv_l (b : S × B × B) : pair triv.l b = 1 := by simp [pair, triv]
@[simp] theorem triv_r : pair triv.r (0 : S × B × B) = 1 := by simp [pair, triv]
def Cell (b c : Bond S B) (P : Bool → S × K → S → Matrix B B ℝ) (s : ℝ) :=
  (∀ d t v, ∑ a, sq2 (b.g d a.1 *ᵥ P d a t *ᵥ v) ≤ s^2 * sq2 (c.g d t *ᵥ v)) ∧
  ∀ u v, ∑ k, P false (u.1,k) v.1 u.2.1 v.2.1 * P true (u.1,k) v.1 u.2.2 v.2.2 = pair b.r u * pair c.l v
theorem cell_ex (e : (B ⊕ B) × (B ⊕ B) ↪ K) (b c : Bond S B) : ∃ P, Cell (K := K) b c P b.k := by
  have h (F : K → ℝ) (h : ∀ k, (¬∃ i, e i = k) → F k = 0) := (Fintype.sum_of_injective e e.2 _ F h fun _ => rfl).symm
  --> h : ∀ (F : K → ℝ), (∀ (k : K), (¬∃ i, e i = k) → F k = 0) → ∑ j, F j = ∑ i, F (e i)
  refine ⟨fun d a t => Function.extend e (fun i => vecMulVec (b.r d a.1 i.1) (c.l d t i.2)) 0 a.2, fun d t v => ?_, fun u v => ?_⟩
  --> d : Bool;  t : S;  v : B → ℝ
  --> ⊢ ∑ a, sq2 (b.g d a.1 *ᵥ (fun d a t => Function.extend (⇑e) (fun i => vecMulVec (b.r d a.1 i.1) (c.l d t i.2)) 0 a.2) d a t *ᵥ v) ≤ b.k ^ 2 * sq2 (c.g d t *ᵥ v)
  · grw [← c.hl, ← b.hr d, Fintype.sum_prod_type, Finset.sum_mul]; swap; /-> ⊢ 0 ≤ sq2 (c.l d t *ᵥ v) -/ simp
    --> ⊢ ∑ x, ∑ y, sq2 (b.g d (x, y).1 *ᵥ … d (x, y) t *ᵥ v) ≤ ∑ i, (∑ j, sq2 (b.g d i *ᵥ b.r d i j)) * sq2 (c.l d t *ᵥ v)
    gcongr; rw [h _ fun k h => by simp [Function.extend_apply' _ _ _ h]]
    --> x : S;  a✝ : x ∈ univ
    --> ⊢ ∑ i, sq2 (b.g d (x, e i).1 *ᵥ … d (x, e i) t *ᵥ v) ≤ (∑ j, sq2 (b.g d x *ᵥ b.r d x j)) * sq2 (c.l d t *ᵥ v)
    simp [e.injective.extend_apply, vecMulVec_mulVec, mulVec_smul, Fintype.sum_prod_type, ← Finset.sum_mul, ← Finset.mul_sum]; rw [mul_comm]; /-> ⊢ (∑ a₁, sq2 (b.g d x *ᵥ b.r d x (Sum.inl a₁)) + ∑ a₂, sq2 (b.g d x *ᵥ b.r d x (Sum.inr a₂))) * (∑ a₁, (c.l d t (Sum.inl a₁) ⬝ᵥ v) ^ 2 + ∑ a₂, (c.l d t (Sum.inr a₂) ⬝ᵥ v) ^ 2) ≤ (∑ a₁, sq2 (b.g d x *ᵥ b.r d x (Sum.inl a₁)) + ∑ a₂, sq2 (b.g d x *ᵥ b.r d x (Sum.inr a₂))) * sq2 (c.l d t *ᵥ v) -/ simp [sq2, mulVec]
  --> u v : S × B × B
  --> ⊢ ∑ k, (fun d a t => Function.extend (⇑e) (fun i => vecMulVec (b.r d a.1 i.1) (c.l d t i.2)) 0 a.2) false (u.1, k) v.1 u.2.1 v.2.1 * (fun d a t => Function.extend (⇑e) (fun i => vecMulVec (b.r d a.1 i.1) (c.l d t i.2)) 0 a.2) true (u.1, k) v.1 u.2.2 v.2.2 = pair b.r u * pair c.l v
  · rw [h _ fun k h => by simp [Function.extend_apply' _ _ _ h], pair, pair, sum_mul_sum, Fintype.sum_prod_type]
    --> ⊢ ∑ x, ∑ y, … false (u.1, e (x, y)) v.1 u.2.1 v.2.1 * … true (u.1, e (x, y)) v.1 u.2.2 v.2.2 = ∑ i, ∑ j, b.r false u.1 i u.2.1 * b.r true u.1 i u.2.2 * (c.l false v.1 j v.2.1 * c.l true v.1 j v.2.2)
    perm 0 0; simp [e.injective.extend_apply, vecMulVec]; /-> x✝³ : B ⊕ B;  x✝² : x✝³ ∈ univ;  x✝¹ : B ⊕ B;  x✝ : x✝¹ ∈ univ  ⊢ b.r false u.1 x✝³ u.2.1 * c.l false v.1 x✝¹ v.2.1 * (b.r true u.1 x✝³ u.2.2 * c.l true v.1 x✝¹ v.2.2) = b.r false u.1 x✝³ u.2.1 * b.r true u.1 x✝³ u.2.2 * (c.l false v.1 x✝¹ v.2.1 * c.l true v.1 x✝¹ v.2.2) -/ ring

def net {I : Type} [Fintype I] [DecidableEq I] (up : I → I) (L : ℕ) (z : I → (ℕ → (S × K) × (S × K)) → Matrix (B × B) (B × B) ℝ) :=
  ∑ κ ∈ Fintype.piFinset fun _ => cyl (Ico 0 L) 0, ∏ i, ∑ a, z i (fun x => (κ i x, κ (up i) x)) a 0
def two (P Q : Bool → S × K → S → Matrix B B ℝ) (x) (κ : ℕ → (S × K) × (S × K)) := P false (κ x).1 (κ (x+1)).1.1 ⊗ₖ Q true (κ x).2 (κ (x+1)).2.1
def Bond.gg (b : Bond S B) := gk (b.g false) (b.g true)
variable (S K B) in
structure Line where
  L : ℕ
  e : (B ⊕ B) × (B ⊕ B) ↪ K
  b : ℕ → Bond S B
  P : ℕ → Bool → S × K → S → Matrix B B ℝ
  (s k : ℝ)
  hs : 1 ≤ s
  hk : ∀ x, (b x).k ≤ k
  b0 : b 0 = triv
  bL : b L = triv
  hP : ∀ x < L, Cell (b x) (b (x+1)) (P x) s
variable (S K B) in
structure Net (I O : Type) extends Line S K B where
  up : I ≃ I
  row : O → I
  (lo hi : O → ℕ)
  lt : ∀ y, lo y < hi y ∧ hi y ≤ L
  X : O → (ℕ → (S × K) × (S × K)) → Matrix (B × B) (B × B) ℝ
  β : O → ℝ
  hX : ∀ y, Bd (Prod.map Prod.fst Prod.fst) (lo y) (hi y) (b (lo y)).gg (b (hi y)).gg (X y) (β y)
namespace Net
variable {I O : Type} [Fintype I] [DecidableEq I] (N : Net S K B I O) (A : Finset O)
def U : Finset (I × ℕ) := univ ×ˢ Ico 0 N.L
@[simp, grind =] theorem mem_U {c} : c ∈ N.U ↔ c.2 < N.L := by simp [U]
def cov (c : I × ℕ) := {y ∈ A | N.row y = c.1 ∧ N.lo y ≤ c.2 ∧ c.2 < N.hi y}
def dC (a b : ℕ) := {c ∈ N.U | ∃ y ∈ A, (N.row y = c.1 ∨ N.row y = N.up.symm c.1) ∧ N.lo y + a ≤ c.2 ∧ c.2 < N.hi y + b}
def dft (x κ y) := if N.lo y = x then N.X y κ else 1
def unit (P : I × ℕ → Bool → S × K → S → Matrix B B ℝ) (i κ x) := sel (N.cov A (i,x)) (two (P (i,x)) (P (N.up i,x)) x κ) (N.dft x κ)
def val (P) := net N.up N.L fun i κ => pr (N.unit A P i κ) 0 N.L
section
variable (β : I × ℕ → S × B × B) (k : I × ℕ → K) (c : I × ℕ)
def ent (M : Matrix (B × B) (B × B) ℝ) := M ((β c).2.1, (β (N.up c.1,c.2)).2.2) ((β (c.1,c.2+1)).2.1, (β (N.up c.1,c.2+1)).2.2)
def str (i x) := (((β (i,x)).1, k (i,x)), ((β (N.up i,x)).1, k (N.up i,x)))
def cf (P : Bool → S × K → S → Matrix B B ℝ) :=
  (if N.cov A c = ∅ then P false ((β c).1, k c) (β (c.1,c.2+1)).1 (β c).2.1 (β (c.1,c.2+1)).2.1 else N.ent β c (sel (N.cov A c) 0 (N.dft c.2 (N.str β k c.1)))) *
  if N.cov A (N.up.symm c.1,c.2) = ∅ then P true ((β c).1, k c) (β (c.1,c.2+1)).1 (β c).2.2 (β (c.1,c.2+1)).2.2 else 1
def bf (b : Bond S B) (u) := (if c ∈ N.dC A 0 0 then 1 else pair b.r u) * if c ∈ N.dC A 1 1 then 1 else pair b.l u
def F1 := ∏ c ∈ N.dC A 0 0, N.cf A β k c (N.P c.2)
def F2 := N.F1 A β k * ∏ c ∈ N.dC A 0 1, N.bf A c (N.b c.2) (β c)
end
def w := ∑ β ∈ cyl (N.dC A 0 1) 0, ∑ k ∈ cyl (N.dC A 0 0) 0, N.F2 A β k
theorem clean {c} : c ∉ N.dC A 0 0 ↔ N.cov A c = ∅ ∧ N.cov A (N.up.symm c.1,c.2) = ∅ := by
  have := N.lt; simp only [cov, filter_eq_empty_iff]; /-> this : ∀ (y : O), N.lo y < N.hi y ∧ N.hi y ≤ N.L  ⊢ c ∉ N.dC A 0 0 ↔ (∀ ⦃x : O⦄, x ∈ A → ¬(N.row x = c.1 ∧ N.lo x ≤ c.2 ∧ c.2 < N.hi x)) ∧ ∀ ⦃x : O⦄, x ∈ A → ¬(N.row x = N.up.symm c.1 ∧ N.lo x ≤ c.2 ∧ c.2 < N.hi x) -/ grind [dC]
theorem dB_eq {c} : c ∈ N.dC A 0 1 ↔ c ∈ N.dC A 0 0 ∨ c ∈ N.dC A 1 1 := by have := N.lt; /-> this : ∀ (y : O), N.lo y < N.hi y ∧ N.hi y ≤ N.L -/ grind [dC]
theorem dC_next {i x} : (i,x+1) ∈ N.dC A 1 1 ↔ (i,x) ∈ N.dC A 0 0 ∧ x+1 < N.L := by grind [dC]
theorem F1_dep {β β' k k'} (h1 : ∀ c, c ∈ N.dC A 0 1 ∨ c ∉ N.U → β c = β' c) (h2 : ∀ c ∈ N.dC A 0 0, k c = k' c) : N.F1 A β k = N.F1 A β' k' := by
  refine prod_congr rfl fun c h => ?_
  --> c : I × ℕ;  h : c ∈ N.dC A 0 0  ⊢ N.cf A β k c (N.P c.2) = N.cf A β' k' c (N.P c.2)
  have this y (hy : y ∈ N.cov A c) : N.X y (N.str β k c.1) = N.X y (N.str β' k' c.1) := by
    have := N.lt y; simp [cov] at hy
    --> this : N.lo y < N.hi y ∧ N.hi y ≤ N.L;  hy : y ∈ A ∧ N.row y = c.1 ∧ N.lo y ≤ c.2 ∧ c.2 < N.hi y
    refine (N.hX y).dep _ _ (fun x a b => ?_) ?_ <;> simp only [str, Prod.map]
    --> x : ℕ;  a : N.lo y ≤ x;  b : x < N.hi y
    --> ⊢ (((β (c.1, x)).1, k (c.1, x)), (β (N.up c.1, x)).1, k (N.up c.1, x)) = (((β' (c.1, x)).1, k' (c.1, x)), (β' (N.up c.1, x)).1, k' (N.up c.1, x))
    rw [h1, h1, h2, h2]; rotate_right; rw [h1, h1]
    --> ⊢ (N.up c.1, N.hi y) ∈ N.dC A 0 1 ∨ (N.up c.1, N.hi y) ∉ N.U
    all_goals clear h1 h2 h; grind [dC]
  have up (e : ¬N.cov A c = ∅) : β (N.up c.1,c.2) = β' (N.up c.1,c.2) ∧ β (N.up c.1,c.2+1) = β' (N.up c.1,c.2+1) := by
    have := N.clean A (c := (N.up c.1,c.2)); simp [e] at this
    --> this : (N.up c.1, c.2) ∈ N.dC A 0 0
    constructor <;> apply h1 <;> simp [dB_eq, dC_next, this]; /-> ⊢ ((N.up c.1, c.2 + 1) ∈ N.dC A 0 0 ∨ c.2 + 1 < N.L) ∨ N.L ≤ c.2 + 1 -/ omega
  by_cases e : N.cov A c = ∅ <;> simp +contextual only [e, if_true, not_false_eq_true, up, cf, ent, sel, dft, this, h2 c h, h1 c (by simp [dB_eq, h]), h1 (c.1,c.2+1) (by simp [dB_eq, dC_next, h]; omega)]
theorem F2_dep {β β' k k'} (h1 : ∀ c, c ∈ N.dC A 0 1 ∨ c ∉ N.U → β c = β' c) (h2 : ∀ c ∈ N.dC A 0 0, k c = k' c) : N.F2 A β k = N.F2 A β' k' := by
  simp +contextual [F2, N.F1_dep A h1 h2, h1]
def adj (y z) := (N.row z = N.row y ∨ N.row z = N.up (N.row y) ∨ N.up (N.row z) = N.row y) ∧ N.lo z ≤ N.hi y ∧ N.lo y ≤ N.hi z
theorem dC_union (A' a b) : N.dC (A ∪ A') a b = N.dC A a b ∪ N.dC A' a b := by grind [dC]
theorem w_mul (A') (h : ∀ y ∈ A, ∀ z ∈ A', ¬N.adj y z) : N.w (A ∪ A') = N.w A * N.w A' := by
  have d : ∀ c ∈ N.dC A 0 1, c ∉ N.dC A' 0 1 := by grind [dC, adj]
  have d0 : ∀ c ∈ N.dC A 0 0, c ∉ N.dC A' 0 0 := by simp only [dB_eq] at d; /-> d : ∀ (c : I × ℕ), c ∈ N.dC A 0 0 ∨ c ∈ N.dC A 1 1 → ¬(c ∈ N.dC A' 0 0 ∨ c ∈ N.dC A' 1 1) -/ tauto
  have e {A A'} (d : ∀ c ∈ N.dC A 0 1, c ∉ N.dC A' 0 1) β k :
      (∏ c ∈ N.dC A 0 0, N.cf (A ∪ A') β k c (N.P c.2)) * ∏ c ∈ N.dC A 0 1, N.bf (A ∪ A') c (N.b c.2) (β c) = N.F2 A β k := by
    refine congrArg₂ _ (prod_congr rfl fun c h => ?_) (prod_congr rfl fun c h => ?_)
    --> c : I × ℕ;  h : c ∈ N.dC A 0 0  ⊢ N.cf (A ∪ A') β k c (N.P c.2) = N.cf A β k c (N.P c.2)
    · simp only [cf, show ∀ c, N.cov (A ∪ A') c = N.cov A c ∪ N.cov A' c from fun _ => filter_union .., (N.clean A' (c := c)).1 (by simp only [dB_eq] at d; have := d c; tauto), union_empty]
    --> c : I × ℕ;  h : c ∈ N.dC A 0 1  ⊢ N.bf (A ∪ A') c (N.b c.2) (β c) = N.bf A c (N.b c.2) (β c)
    · have := d c h; simp [dB_eq] at this; /-> this : c ∉ N.dC A' 0 0 ∧ c ∉ N.dC A' 1 1 -/ simp [bf, dC_union, this]
  simp only [w, dC_union, sum_cyl_union (disjoint_left.2 d), sum_cyl_union (disjoint_left.2 d0)]
  --> ⊢ ∑ ρ ∈ cyl (N.dC A 0 1) 0, ∑ τ ∈ cyl (N.dC A' 0 1) ρ, ∑ ρ ∈ cyl (N.dC A 0 0) 0, ∑ τ_1 ∈ cyl (N.dC A' 0 0) ρ, N.F2 (A ∪ A') τ τ_1 = (∑ β ∈ cyl (N.dC A 0 1) 0, ∑ k ∈ cyl (N.dC A 0 0) 0, N.F2 A β k) * ∑ β ∈ cyl (N.dC A' 0 1) 0, ∑ k ∈ cyl (N.dC A' 0 0) 0, N.F2 A' β k
  have base {X : Type} [Fintype X] {s : Finset (I × ℕ)} (a b : I × ℕ → X) (f : _ → ℝ) : ∑ k ∈ cyl s a, f k = (∑ k ∈ cyl s b, f (s.piecewise k a) : ℝ) := by
    refine (sum_nbij' (s.piecewise · a) (s.piecewise · b) ?_ ?_ ?_ ?_ ?_).symm <;> simp +contextual [funext_iff, piecewise]
  rw [sum_mul_sum]; refine sum_congr rfl fun β h1 => ?_
  --> β : I × ℕ → S × B × B;  h1 : β ∈ cyl (N.dC A 0 1) 0
  --> ⊢ ∑ τ ∈ cyl (N.dC A' 0 1) β, … = ∑ j ∈ cyl (N.dC A' 0 1) 0, (∑ k ∈ cyl (N.dC A 0 0) 0, N.F2 A β k) * ∑ k ∈ cyl (N.dC A' 0 0) 0, N.F2 A' j k
  rw [base β 0]; refine sum_congr rfl fun β' h2 => ?_
  --> β' : I × ℕ → S × B × B;  h2 : β' ∈ cyl (N.dC A' 0 1) 0
  --> ⊢ ∑ ρ ∈ cyl (N.dC A 0 0) 0, ∑ τ ∈ cyl (N.dC A' 0 0) ρ, N.F2 (A ∪ A') ((N.dC A' 0 1).piecewise β' β) τ = … * ∑ k ∈ cyl (N.dC A' 0 0) 0, N.F2 A' β' k
  rw [sum_mul_sum]; refine sum_congr rfl fun k _ => ?_
  --> k : I × ℕ → K;  x✝ : k ∈ cyl (N.dC A 0 0) 0
  --> ⊢ ∑ τ ∈ cyl (N.dC A' 0 0) k, … = ∑ j ∈ cyl (N.dC A' 0 0) 0, N.F2 A β k * N.F2 A' β' j
  rw [base k 0]; perm 0
  --> x✝ : x✝¹ ∈ cyl (N.dC A' 0 0) 0
  --> ⊢ N.F2 (A ∪ A') ((N.dC A' 0 1).piecewise β' β) ((N.dC A' 0 0).piecewise x✝¹ k) = N.F2 A β k * N.F2 A' β' x✝¹
  rw [F2, F1, dC_union, dC_union, prod_union (disjoint_left.2 d), prod_union (disjoint_left.2 d0), mul_mul_mul_comm, e d, union_comm, e (by grind)]
  --> ⊢ N.F2 A ((N.dC A' 0 1).piecewise β' β) ((N.dC A' 0 0).piecewise x✝¹ k) * N.F2 A' ((N.dC A' 0 1).piecewise β' β) ((N.dC A' 0 0).piecewise x✝¹ k) = N.F2 A β k * N.F2 A' β' x✝¹
  have u A c (h : c ∈ N.dC A 0 1) : c ∈ N.U := (mem_filter.1 h).1
  rw [mem_cyl] at h1 h2; clear e base h
  --> h1 : ∀ i ∉ N.dC A 0 1, β i = 0 i;  h2 : ∀ i ∉ N.dC A' 0 1, β' i = 0 i
  congr 1 <;> apply F2_dep <;> grind [piecewise]

def Fits (P : I × ℕ → Bool → S × K → S → Matrix B B ℝ) (b : I × ℕ → Bond S B) (s : I × ℕ → ℝ) := (∀ c ∈ N.dC A 0 0, P c = N.P c.2) ∧
  (∀ c, c ∈ N.dC A 0 1 ∨ c.2 = 0 ∨ c.2 = N.L → b c = N.b c.2) ∧ ∀ c ∈ N.U, Cell (b c) (b (c.1,c.2+1)) (P c) (s c)
theorem val_sum (P) : N.val A P = ∑ β ∈ cyl N.U 0, ∑ k ∈ cyl N.U 0, ∏ c ∈ N.U, N.cf A β k c (P c) := by
  have this M := pr_paths (A := B × B) M N.L.zero_le 1 0
  --> this : ∀ (M : ℕ → Matrix (B × B) (B × B) ℝ), ∑ a, 1 a * pr M 0 N.L a (0 N.L) = ∑ a ∈ cyl (Ico 0 N.L) 0, 1 (a 0) * ∏ i ∈ Ico 0 N.L, M i (a i) (a (i + 1))
  simp only [Pi.one_apply, one_mul, Pi.zero_apply] at this
  --> this : ∀ (M : ℕ → Matrix (B × B) (B × B) ℝ), ∑ x, pr M 0 N.L x 0 = ∑ x ∈ cyl (Ico 0 N.L) 0, ∏ i ∈ Ico 0 N.L, M i (x i) (x (i + 1))
  simp only [val, net, this, prod_univ_sum]; rw [← sum_product', ← sum_product', eq_comm]
  --> ⊢ ∑ x ∈ cyl N.U 0 ×ˢ cyl N.U 0, ∏ c ∈ N.U, N.cf A x.1 x.2 c (P c) = ∑ x ∈ (Fintype.piFinset fun x => cyl (Ico 0 N.L) 0) ×ˢ Fintype.piFinset fun i => cyl (Ico 0 N.L) 0, ∏ i, ∏ i_1 ∈ Ico 0 N.L, N.unit A P i (fun x_1 => (x.1 i x_1, x.1 (N.up i) x_1)) i_1 (x.2 i i_1) (x.2 i (i_1 + 1))
  refine sum_equiv ⟨fun p => (fun i x => ((p.1 (i,x)).1, p.2 (i,x)), fun i x => ((p.1 (i,x)).2.1, (p.1 (N.up i,x)).2.2)),
    fun p => (fun c => ((p.1 c.1 c.2).1, (p.2 c.1 c.2).1, (p.2 (N.up.symm c.1) c.2).2), fun c => (p.1 c.1 c.2).2),
    fun _ => by simp, fun _ => by simp⟩ (fun p => ?_) fun (β,k) _ => ?_
  --> p : (I × ℕ → S × B × B) × (I × ℕ → K)
  --> ⊢ p ∈ cyl N.U 0 ×ˢ cyl N.U 0 ↔ { toFun := fun p => (fun i x => ((p.1 (i, x)).1, p.2 (i, x)), fun i x => ((p.1 (i, x)).2.1, (p.1 (N.up i, x)).2.2)), invFun := fun p => (fun c => ((p.1 c.1 c.2).1, (p.2 c.1 c.2).1, (p.2 (N.up.symm c.1) c.2).2), fun c => (p.1 c.1 c.2).2), left_inv := ⋯, right_inv := ⋯ } p ∈ …
  · simp only [mem_product, mem_cyl, Fintype.mem_piFinset, Equiv.coe_fn_mk, Prod.ext_iff, Prod.forall, forall_and]
    simp [N.up.forall_congr_right (q := fun i => ∀ x, N.L ≤ x → (p.1 (i,x)).2.2 = 0)]; /-> ⊢ (((∀ (a : I) (b : ℕ), N.L ≤ b → (p.1 (a, b)).1 = 0) ∧ (∀ (a : I) (b : ℕ), N.L ≤ b → (p.1 (a, b)).2.1 = 0) ∧ ∀ (a : I) (b : ℕ), N.L ≤ b → (p.1 (a, b)).2.2 = 0) ∧ ∀ (a : I) (b : ℕ), N.L ≤ b → p.2 (a, b) = 0) ↔ ((∀ (a : I) (b : ℕ), N.L ≤ b → (p.1 (a, b)).1 = 0) ∧ ∀ (a : I) (b : ℕ), N.L ≤ b → p.2 (a, b) = 0) ∧ (∀ (a : I) (b : ℕ), N.L ≤ b → (p.1 (a, b)).2.1 = 0) ∧ ∀ (b : I) (x : ℕ), N.L ≤ x → (p.1 (b, x)).2.2 = 0 -/ tauto
  --> x✝¹ : (I × ℕ → S × B × B) × (I × ℕ → K);  β : I × ℕ → S × B × B;  k : I × ℕ → K
  --> x✝ : (β, k) ∈ cyl N.U 0 ×ˢ cyl N.U 0  ⊢ (long)
  simp only [U, prod_product, cf, prod_mul_distrib]; rw [mul_comm, ← N.up.prod_comp]; simp only [← prod_mul_distrib]
  congr! 2 with i _ x; by_cases h : N.cov A (i,x) = ∅ <;> simp only [unit, sel, card_eq_zero, h, Equiv.symm_apply_apply, if_true, if_false]
  --> i : I;  a✝¹ : i ∈ univ;  x : ℕ;  a✝ : x ∈ Ico 0 N.L;  h : N.cov A (i, x) = ∅  ⊢ (long)
  exacts [mul_comm .., one_mul _]
theorem val_eq {P b s} (h : N.Fits A P b s) : N.val A P = N.w A := by
  have u a b : N.dC A a b ⊆ N.U := filter_subset ..
  have := marg (u 0 1) 0 (fun β => ∑ k ∈ cyl (N.dC A 0 0) 0, N.F2 A β k) (fun c u => pair (b c).r u * pair (b c).l u)
    fun _ _ a b => by perm 0; /-> h : N.Fits A P b✝ s;  x✝³ x✝² : I × ℕ → S × B × B;  a : ∀ i ∈ N.dC A 0 1, x✝³ i = x✝² i;  b : ∀ i ∉ N.U, x✝³ i = x✝² i;  x✝¹ : I × ℕ → K;  x✝ : x✝¹ ∈ cyl (N.dC A 0 0) 0  ⊢ N.F2 A x✝³ x✝¹ = N.F2 A x✝² x✝¹ -/ exact N.F2_dep A (by grind) (by simp)
  --> this : ∑ a ∈ cyl N.U 0, (∑ k ∈ cyl (N.dC A 0 0) 0, N.F2 A a k) * ∏ i ∈ N.U \ N.dC A 0 1, pair (b i).r (a i) * pair (b i).l (a i) = (∑ a ∈ cyl (N.dC A 0 1) 0, ∑ k ∈ cyl (N.dC A 0 0) 0, N.F2 A a k) * ∏ i ∈ N.U \ N.dC A 0 1, ∑ x, pair (b i).r x * pair (b i).l x
  simp only [Bond.one, prod_const_one, mul_one] at this
  --> this : … = ∑ a ∈ cyl (N.dC A 0 1) 0, …
  rw [val_sum, w, ← this]; refine sum_congr rfl fun β hβ => ?_
  --> β : I × ℕ → S × B × B;  hβ : β ∈ cyl N.U 0
  --> ⊢ ∑ k ∈ cyl N.U 0, ∏ c ∈ N.U, N.cf A β k c (P c) = (∑ k ∈ cyl (N.dC A 0 0) 0, N.F2 A β k) * ∏ i ∈ N.U \ N.dC A 0 1, pair (b i).r (β i) * pair (b i).l (β i)
  have := marg (u 0 0) 0 (N.F1 A β) (fun c k => N.cf ∅ β (fun _ => k) c (P c)) fun _ _ a _ => N.F1_dep A (by simp) a
  --> this : ∑ a ∈ cyl N.U 0, N.F1 A β a * ∏ i ∈ N.U \ N.dC A 0 0, N.cf ∅ β (fun x => a i) i (P i) = (∑ a ∈ cyl (N.dC A 0 0) 0, N.F1 A β a) * ∏ i ∈ N.U \ N.dC A 0 0, ∑ x, N.cf ∅ β (fun x_1 => x) i (P i)
  have c0 c : N.cov ∅ c = ∅ := rfl
  refine Eq.trans ?_ (this.trans ?_)
  --> ⊢ … = ∑ a ∈ cyl N.U 0, N.F1 A β a * ∏ i ∈ N.U \ N.dC A 0 0, N.cf ∅ β (fun x => a i) i (P i)
  · perm 0; rw [← prod_sdiff (u 0 0), mul_comm, F1]; congr! 2 with c e c e
    --> x✝¹ : I × ℕ → K;  x✝ : x✝¹ ∈ cyl N.U 0;  c : I × ℕ;  e : c ∈ N.dC A 0 0
    --> ⊢ N.cf A β x✝¹ c (P c) = N.cf A β x✝¹ c (N.P c.2)
    rw [h.1 c e]; /-> x✝¹ : I × ℕ → K;  x✝ : x✝¹ ∈ cyl N.U 0;  c : I × ℕ;  e : c ∈ N.U \ N.dC A 0 0  ⊢ N.cf A β x✝¹ c (P c) = N.cf ∅ β (fun x => x✝¹ c) c (P c) -/ simp only [cf, c0, (N.clean A).1 (mem_sdiff.1 e).2, if_true]
  --> ⊢ (∑ a ∈ cyl (N.dC A 0 0) 0, N.F1 A β a) * ∏ i ∈ N.U \ N.dC A 0 0, ∑ x, N.cf ∅ β (fun x_1 => x) i (P i) = …
  simp only [F2, ← Finset.sum_mul, mul_assoc]; congr 1
  --> ⊢ … = (∏ c ∈ N.dC A 0 1, N.bf A c (N.b c.2) (β c)) * …
  trans ∏ c ∈ N.U, N.bf A c (b c) (β c); swap
  --> ⊢ ∏ c ∈ N.U, N.bf A c (b c) (β c) = …
  · rw [← prod_sdiff (u 0 1), mul_comm]; congr! 2 with c e c e
    --> c : I × ℕ;  e : c ∈ N.dC A 0 1  ⊢ N.bf A c (b c) (β c) = N.bf A c (N.b c.2) (β c)
    rw [h.2.1 c (.inl e)]; simp [dB_eq] at e; /-> c : I × ℕ;  e : c.2 < N.L ∧ c ∉ N.dC A 0 0 ∧ c ∉ N.dC A 1 1  ⊢ N.bf A c (b c) (β c) = pair (b c).r (β c) * pair (b c).l (β c) -/ simp [bf, e]
  --> ⊢ ∏ i ∈ N.U \ N.dC A 0 0, ∑ x, N.cf ∅ β (fun x_1 => x) i (P i) = ∏ c ∈ N.U, N.bf A c (b c) (β c)
  have sh (f : I × ℕ → ℝ) (h : ∀ i, f (i,0) = 1 ∧ f (i,N.L) = 1) : ∏ c ∈ N.U, f c = ∏ c ∈ N.U, f (c.1,c.2+1) := by
    simp only [U, prod_product]; congr! 1 with i; /-> i : I;  a✝ : i ∈ univ  ⊢ ∏ y ∈ Ico 0 N.L, f (i, y) = ∏ x ∈ Ico 0 N.L, f (i, x + 1) -/ simpa [prod_range_succ, h] using prod_range_succ' (f ⟨i, ·⟩) N.L
  simp only [bf]; rw [prod_mul_distrib, mul_comm, sh, ← prod_mul_distrib, ← filter_notMem_eq_sdiff, prod_filter]; swap
  --> ⊢ ∀ (i : I), (if (i, 0) ∈ N.dC A 1 1 then 1 else pair (b (i, 0)).l (β (i, 0))) = 1 ∧ (if (i, N.L) ∈ N.dC A 1 1 then 1 else pair (b (i, N.L)).l (β (i, N.L))) = 1
  · simp [h.2.1, N.b0, N.bL]
  --> ⊢ (∏ a ∈ N.U, if a ∉ N.dC A 0 0 then ∑ x, N.cf ∅ β (fun x_1 => x) a (P a) else 1) = ∏ x ∈ N.U, (if (x.1, x.2 + 1) ∈ N.dC A 1 1 then 1 else pair (b (x.1, x.2 + 1)).l (β (x.1, x.2 + 1))) * if x ∈ N.dC A 0 0 then 1 else pair (b x).r (β x)
  congr! 1 with c e; simp only [cf, c0, if_true, (h.2.2 c e).2, dC_next]
  --> c : I × ℕ;  e : c ∈ N.U
  --> ⊢ (if c ∉ N.dC A 0 0 then pair (b c).r (β c) * pair (b (c.1, c.2 + 1)).l (β (c.1, c.2 + 1)) else 1) = (if (c.1, c.2) ∈ N.dC A 0 0 ∧ c.2 + 1 < N.L then 1 else pair (b (c.1, c.2 + 1)).l (β (c.1, c.2 + 1))) * if c ∈ N.dC A 0 0 then 1 else pair (b c).r (β c)
  by_cases l : c.2+1 = N.L
  --> l : c.2 + 1 = N.L
  simp [l, h.2.1, N.bL]; simp [show c.2+1 < N.L by grind]; /-> l : ¬c.2 + 1 = N.L  ⊢ (if c ∈ N.dC A 0 0 then 1 else …) = if c ∈ N.dC A 0 0 then if c ∈ N.dC A 0 0 then 1 else … else if c ∈ N.dC A 0 0 then pair (b c).r (β c) else pair (b (c.1, c.2 + 1)).l (β (c.1, c.2 + 1)) * pair (b c).r (β c) -/ split <;> simp [mul_comm]
theorem fits : N.Fits A (N.P ·.2) (N.b ·.2) fun _ => N.s := ⟨by simp, by simp, fun c h => N.hP _ (by simpa using h)⟩

theorem row_bd {P b s} (h : N.Fits A P b s) (s0 : ∀ c, 0 ≤ s c) (i) (v : ∀ x, #(N.cov A (i,x)) ≤ 1) (x) (l : x ≤ N.L) (hx : ∀ y ∈ N.cov A (i,x), N.lo y = x) :
    Bd (Prod.map Prod.fst Prod.fst) x N.L (gk ((b (i,x)).g false) ((b (N.up i,x)).g true)) triv.gg (fun κ => pr (N.unit A P i κ) x N.L)
      (∏ t ∈ Ico x N.L, (if N.cov A (i,t) = ∅ then s (i,t) * s (N.up i,t) else 1) * ∏ y ∈ N.cov A (i,t) with N.lo y = t, N.β y) := by
  obtain rfl | l := l.eq_or_lt
  --> l : N.L ≤ N.L;  hx : ∀ y ∈ N.cov A (i, N.L), N.lo y = N.L
  --> ⊢ Bd (Prod.map Prod.fst Prod.fst) N.L N.L (gk ((b (i, N.L)).g false) ((b (N.up i, N.L)).g true)) triv.gg (fun κ => pr (N.unit A P i κ) N.L N.L) (∏ t ∈ Ico N.L N.L, …)
  · simpa [h.2.1, N.bL] using! Bd.one zero_le_one (by simp [Bond.gg])
  --> l : x < N.L
  simp only [pr_cons l, prod_eq_prod_Ico_succ_bot l]
  --> ⊢ Bd (Prod.map Prod.fst Prod.fst) x N.L … triv.gg (fun κ => N.unit A P i κ x * pr (N.unit A P i κ) (x + 1) N.L) (((if N.cov A (i, x) = ∅ then s (i, x) * s (N.up i, x) else 1) * ∏ y ∈ N.cov A (i, x) with N.lo y = x, N.β y) * ∏ t ∈ Ico (x + 1) N.L, …)
  obtain e | ⟨y, hy⟩ := (N.cov A (i,x)).eq_empty_or_nonempty
  --> e : N.cov A (i, x) = ∅
  · refine (((Bd.step (s0 _) ((h.2.2 (i,x) (by simpa)).1 false)).kron (.step (s0 _) ((h.2.2 (N.up i,x) (by simpa)).1 true))).mul
      (row_bd h s0 i v (x+1) l ?_)).wk (by simp [unit, e, sel, two]) (by simp [e])
    --> ⊢ ∀ y ∈ N.cov A (i, x + 1), N.lo y = x + 1
    simp [cov] at e ⊢; /-> e : ∀ ⦃x_1 : O⦄, x_1 ∈ A → N.row x_1 = i → N.lo x_1 ≤ x → N.hi x_1 ≤ x  ⊢ ∀ y ∈ A, N.row y = i → N.lo y ≤ x + 1 → x + 1 < N.hi y → N.lo y = x + 1 -/ grind
  --> y : O;  hy : y ∈ N.cov A (i, x)
  have lo := hx y hy; have lt := N.lt y; simp [cov] at hy
  --> lo : N.lo y = x;  lt : N.lo y < N.hi y ∧ N.hi y ≤ N.L
  --> hy : y ∈ A ∧ N.row y = i ∧ N.lo y ≤ x ∧ x < N.hi y
  have e t (a : x ≤ t) (b : t < N.hi y) : N.cov A (i,t) = {y} := (eq_of_subset_of_card_le (by simp [cov, hy, lo, a, b]) (v t)).symm
  have := row_bd h s0 i v (N.hi y) lt.2 fun z hz => by
    --> z : O;  hz : z ∈ N.cov A (i, N.hi y)  ⊢ N.lo z = N.hi y
    have := Finset.ext_iff.1 (e (N.hi y-1) (by omega) (by omega)) z; simp [cov] at this hz; /-> this : z ∈ A ∧ N.row z = i ∧ N.lo z ≤ N.hi y - 1 ∧ N.hi y - 1 < N.hi z ↔ z = y;  hz : z ∈ A ∧ N.row z = i ∧ N.lo z ≤ N.hi y ∧ N.hi y < N.hi z -/ grind
  --> this : Bd (Prod.map Prod.fst Prod.fst) (N.hi y) N.L (gk ((b (i, N.hi y)).g false) ((b (N.up i, N.hi y)).g true)) triv.gg (fun κ => pr (N.unit A P i κ) (N.hi y) N.L) (∏ t ∈ Ico (N.hi y) N.L, (if N.cov A (i, t) = ∅ then s (i, t) * s (N.up i, t) else 1) * ∏ y ∈ N.cov A (i, t) with N.lo y = t, N.β y)
  have eb j t (h1 : j = i ∨ j = N.up i) (h2 : t = x ∨ t = N.hi y) : b (j,t) = N.b t := h.2.1 _ (by clear this; /-> j : I;  t : ℕ;  h1 : j = i ∨ j = N.up i;  h2 : t = x ∨ t = N.hi y  ⊢ (j, t) ∈ N.dC A 0 1 ∨ (j, t).2 = 0 ∨ (j, t).2 = N.L -/ grind [dC])
  simp only [eb, true_or, or_true] at this ⊢
  --> this : Bd (Prod.map Prod.fst Prod.fst) (N.hi y) N.L (gk ((N.b (N.hi y)).g false) ((N.b (N.hi y)).g true)) triv.gg … …
  --> ⊢ Bd (Prod.map Prod.fst Prod.fst) x N.L (gk ((N.b x).g false) ((N.b x).g true)) triv.gg … …
  refine ((lo ▸ N.hX y).mul this).wk (fun κ => ?_) ?_
  --> κ : ℕ → (S × K) × S × K
  --> ⊢ N.unit A P i κ x * pr (N.unit A P i κ) (x + 1) N.L = N.X y κ * pr (N.unit A P i κ) (N.hi y) N.L
  · rw [pr_app hy.2.2.2 lt.2, pr_congr (N := fun _ => 1) fun t a b => by simp [unit, e t (by omega) b, sel, dft]; /-> h : N.Fits A P b✝ s;  eb : ∀ (j : I) (t : ℕ), j = i ∨ j = N.up i → t = x ∨ t = N.hi y → b✝ (j, t) = N.b t;  t : ℕ;  a : x.succ ≤ t;  b : t < N.hi y  ⊢ N.lo y = t → N.X y κ = 1 -/ omega]
    --> ⊢ N.unit A P i κ x * (pr (fun x => 1) x.succ (N.hi y) * pr (N.unit A P i κ) (N.hi y) N.L) = …
    simp [unit, e x le_rfl hy.2.2.2, sel, dft, lo]
  --> ⊢ N.β y * ∏ t ∈ Ico (N.hi y) N.L, … ≤ ((if N.cov A (i, x) = ∅ then s (i, x) * s (N.up i, x) else 1) * ∏ y ∈ N.cov A (i, x) with N.lo y = x, N.β y) * ∏ t ∈ Ico (x + 1) N.L, (if N.cov A (i, t) = ∅ then s (i, t) * s (N.up i, t) else 1) * ∏ y ∈ N.cov A (i, t) with N.lo y = t, N.β y
  · rw [← prod_Ico_consecutive _ hy.2.2.2 lt.2, prod_eq_one (s := Ico (x+1) _) fun t a => by
      --> t : ℕ;  a : t ∈ Ico (x + 1) (N.hi y)
      --> ⊢ (if N.cov A (i, t) = ∅ then s (i, t) * s (N.up i, t) else 1) * ∏ y ∈ N.cov A (i, t) with N.lo y = t, N.β y = 1
      simp at a; simp [e t a.1.le a.2, prod_filter]; /-> a : x < t ∧ t < N.hi y  ⊢ N.lo y = t → N.β y = 1 -/ omega]
    --> ⊢ … ≤ … * (1 * ∏ i_1 ∈ Ico (N.hi y) N.L, (if N.cov A (i, i_1) = ∅ then s (i, i_1) * s (N.up i, i_1) else 1) * ∏ y ∈ N.cov A (i, i_1) with N.lo y = i_1, N.β y)
    simp [e x le_rfl hy.2.2.2, filter_singleton, lo]
termination_by N.L - x
def CS (up : I → I) := ∀ (X : Type) (s : Finset X) (f : I → X → X → ℝ),
  (∑ κ ∈ Fintype.piFinset fun _ => s, ∏ i, f i (κ i) (κ (up i)))^2 ≤ ∏ i, ∑ a ∈ s, ∑ b ∈ s, f i a b ^ 2
theorem val_le (cs : CS N.up) {P b s} (h : N.Fits A P b s) (s0 : ∀ c, 0 ≤ s c) :
    |N.val A P| ≤ ∏ c ∈ N.U, (if N.cov A c = ∅ then s c * s (N.up c.1,c.2) else 1) * ∏ y ∈ N.cov A c with N.lo y = c.2, N.β y := by
  refine abs_le_of_sq_le_sq ((cs _ _ fun i (a b : ℕ → S × K) => ∑ c, pr (N.unit A P i fun x => (a x, b x)) 0 N.L c 0).trans ?_) (prod_nonneg fun _ _ =>
    mul_nonneg (by split <;> simp [mul_nonneg, s0]) (prod_nonneg fun y _ => (N.hX y).3))
  --> ⊢ ∏ i, ∑ a ∈ cyl (Ico 0 N.L) 0, ∑ b ∈ cyl (Ico 0 N.L) 0, (∑ c, pr (N.unit A P i fun x => (a x, b x)) 0 N.L c 0) ^ 2 ≤ (∏ c ∈ N.U, …) ^ 2
  rw [U, prod_product, ← Finset.prod_pow]; gcongr with i
  --> i : I;  a✝ : i ∈ univ
  --> ⊢ … ≤ (∏ y ∈ Ico 0 N.L, (if N.cov A (i, y) = ∅ then s (i, y) * s (N.up (i, y).1, (i, y).2) else 1) * ∏ y ∈ N.cov A (i, y) with N.lo y = (i, y).2, N.β y) ^ 2
  by_cases! v : ∀ x, #(N.cov A (i,x)) ≤ 1
  --> v : ∀ (x : ℕ), #(N.cov A (i, x)) ≤ 1
  · have := (N.row_bd A h s0 i v 0 (by simp) (by simp +contextual [cov])).4 0 (Pi.single 0 1)
    --> this : ∑ k ∈ cyl (Ico 0 N.L) 0, sq2 (gk ((b (i, 0)).g false) ((b (N.up i, 0)).g true) (Prod.map Prod.fst Prod.fst (k 0)) *ᵥ pr (N.unit A P i k) 0 N.L *ᵥ Pi.single 0 1) ≤ (∏ t ∈ Ico 0 N.L, (if N.cov A (i, t) = ∅ then s (i, t) * s (N.up i, t) else 1) * ∏ y ∈ N.cov A (i, t) with N.lo y = t, N.β y) ^ 2 * sq2 (triv.gg (Prod.map Prod.fst Prod.fst (0 N.L)) *ᵥ Pi.single 0 1)
    have e (s : S × S) (v : B × B → ℝ) : sq2 (gk (triv.g false) (triv.g true) s *ᵥ v) = (∑ a, v a)^2 := by
      simp [sq2, gk, triv, tg, mulVec, dotProduct, Fintype.sum_prod_type]
    simp only [h.2.1, true_or, or_true, N.b0, Bond.gg, e] at this; simp [-Nat.Ico_zero_eq_range, -ite_mul] at this
    --> this : ∑ x ∈ cyl (Ico 0 N.L) 0, (∑ x_1, pr (N.unit A P i x) 0 N.L x_1 0) ^ 2 ≤ …
    rw [← sum_product']; refine le_trans (ge_of_eq ?_) this
    --> ⊢ ∑ x ∈ cyl (Ico 0 N.L) 0, (∑ x_1, pr (N.unit A P i x) 0 N.L x_1 0) ^ 2 = ∑ x ∈ cyl (Ico 0 N.L) 0 ×ˢ cyl (Ico 0 N.L) 0, (∑ c, pr (N.unit A P i fun x_1 => (x.1 x_1, x.2 x_1)) 0 N.L c 0) ^ 2
    exact sum_equiv (.arrowProdEquivProdArrow ..) (by simp [Prod.ext_iff, forall_and]) fun _ _ => rfl
  --> v : ∃ x, 1 < #(N.cov A (i, x))
  obtain ⟨x, v⟩ := v
  --> x : ℕ;  v : 1 < #(N.cov A (i, x))
  obtain ⟨y, hy⟩ := card_pos.1 v.le
  --> y : O;  hy : y ∈ N.cov A (i, x)
  have l : x < N.L := by have := N.lt y; /-> this : N.lo y < N.hi y ∧ N.hi y ≤ N.L -/ grind [cov]
  simp only [pr_app x.zero_le l.le, pr_cons l, unit, sel, v.ne', v.pos.ne']; simp [sq_nonneg]
def cost (y) := N.s ^ (2*(N.hi y - N.lo y)) * N.k^4 * N.β y
theorem w_le (cs : CS N.up) : |N.w A| ≤ ∏ y ∈ A, N.cost y := by
  choose Q hQ using cell_ex (S := S) N.e
  --> Q : Bond S B → Bond S B → Bool → S × K → S → Matrix B B ℝ
  --> hQ : ∀ (b c : Bond S B), Cell b c (Q b c) b.k
  let b c := if c ∈ N.dC A 0 1 then N.b c.2 else triv
  let s c := if c ∈ N.dC A 0 0 then N.s else (b c).k
  have f : N.Fits A (fun c => if c ∈ N.dC A 0 0 then N.P c.2 else Q (b c) (b (c.1,c.2+1))) b s :=
    ⟨by simp +contextual, by rintro c (h|h|h) <;> simp [b, h, N.b0, N.bL], fun c h => by
      --> c : I × ℕ;  h : c ∈ N.U
      --> ⊢ Cell (b c) (b (c.1, c.2 + 1)) ((fun c => if c ∈ N.dC A 0 0 then N.P c.2 else Q (b c) (b (c.1, c.2 + 1))) c) (s c)
      simp only [s]; split_ifs with e; swap; /-> e : c ∉ N.dC A 0 0  ⊢ Cell (b c) (b (c.1, c.2 + 1)) (Q (b c) (b (c.1, c.2 + 1))) (b c).k -/ apply hQ
      --> e : c ∈ N.dC A 0 0  ⊢ Cell (b c) (b (c.1, c.2 + 1)) (N.P c.2) N.s
      have := N.hP c.2 (by simpa using h)
      --> this : Cell (N.b c.2) (N.b (c.2 + 1)) (N.P c.2) N.s
      by_cases l : c.2+1 = N.L
      --> l : c.2 + 1 = N.L
      simpa [b, dB_eq, e, l, N.bL] using this; /-> l : ¬c.2 + 1 = N.L -/ simpa [b, dB_eq, e, dC_next, show c.2+1 < N.L by grind]⟩
  have s1 := N.hs; have k1 := (N.b 0).hk.trans (N.hk 0)
  --> s1 : 1 ≤ N.s;  k1 : 1 ≤ N.k
  have s0 c : 0 ≤ s c := by have := (b c).hk; /-> this : 1 ≤ (b c).k -/ grind
  have key (e e' : I ≃ I) (he : ∀ i j, (j = e i ∨ j = N.up.symm (e i)) → j = i ∨ e' j = i) :
      ∏ c ∈ N.U, (if N.cov A c = ∅ then s (e c.1,c.2) else 1) ≤ ∏ y ∈ A, N.s ^ (N.hi y - N.lo y) * N.k^2 := by
    let H y (c : I × ℕ) := (if c ∈ ({e' (N.row y)} : Finset I) ×ˢ Ico (N.lo y) (N.hi y) then N.s else 1) * if c ∈ ({N.row y, e' (N.row y)} ×ˢ {N.hi y} : Finset _) then N.k else 1
    have H1 y c : 1 ≤ H y c := by simp only [H]; /-> ⊢ 1 ≤ (if c ∈ {e' (N.row y)} ×ˢ Ico (N.lo y) (N.hi y) then N.s else 1) * if c ∈ {N.row y, e' (N.row y)} ×ˢ {N.hi y} then N.k else 1 -/ split_ifs <;> nlinarith
    have H2 c y (h : y ∈ A) : H y c ≤ ∏ y ∈ A, H y c := by
      grw [← mul_prod_erase _ _ h, ← one_le_prod fun y _ => H1 y c] <;> linarith [H1 y c]
    trans ∏ c ∈ N.U, ∏ y ∈ A, H y c
    --> ⊢ (∏ c ∈ N.U, if N.cov A c = ∅ then s (e c.1, c.2) else 1) ≤ ∏ c ∈ N.U, ∏ y ∈ A, H y c
    · refine prod_le_prod (fun _ _ => ite_nonneg (s0 _) zero_le_one) fun c _ => ?_
      --> c : I × ℕ;  x✝ : c ∈ N.U  ⊢ (if N.cov A c = ∅ then s (e c.1, c.2) else 1) ≤ ∏ y ∈ A, H y c
      simp only [s, b]; split_ifs with a d d; rotate_left 2; /-> a : N.cov A c = ∅;  d✝ : (e c.1, c.2) ∉ N.dC A 0 0;  d : (e c.1, c.2) ∉ N.dC A 0 1  ⊢ triv.k ≤ ∏ y ∈ A, H y c -/ iterate 2 exact one_le_prod fun y _ => H1 y c
      --> a : N.cov A c = ∅;  d : (e c.1, c.2) ∈ N.dC A 0 0  ⊢ N.s ≤ ∏ y ∈ A, H y c
      all_goals
        obtain ⟨u, y, h, r, l⟩ := mem_filter.1 d
        have a := filter_eq_empty_iff.1 a h; have := he _ _ r; grw [← H2 c y h]; simp only [H]; clear H1 H2 H f s0 hQ he
      --> u : (e c.1, c.2) ∈ N.U;  y : O;  h : y ∈ A
      --> r : N.row y = (e c.1, c.2).1 ∨ N.row y = N.up.symm (e c.1, c.2).1
      --> l : N.lo y + 0 ≤ (e c.1, c.2).2 ∧ (e c.1, c.2).2 < N.hi y + 0
      --> a : ¬(N.row y = c.1 ∧ N.lo y ≤ c.2 ∧ c.2 < N.hi y);  this : N.row y = c.1 ∨ e' (N.row y) = c.1
      --> ⊢ N.s ≤ (if c ∈ {e' (N.row y)} ×ˢ Ico (N.lo y) (N.hi y) then N.s else 1) * if c ∈ {N.row y, e' (N.row y)} ×ˢ {N.hi y} then N.k else 1
      · rw [if_pos (by grind)]; /-> ⊢ N.s ≤ N.s * if c ∈ {N.row y, e' (N.row y)} ×ˢ {N.hi y} then N.k else 1 -/ split <;> nlinarith
      --> d✝ : (e c.1, c.2) ∉ N.dC A 0 0;  d : (e c.1, c.2) ∈ N.dC A 0 1;  u : (e c.1, c.2) ∈ N.U;  y : O
      --> h : y ∈ A;  r : N.row y = (e c.1, c.2).1 ∨ N.row y = N.up.symm (e c.1, c.2).1
      --> l : N.lo y + 0 ≤ (e c.1, c.2).2 ∧ (e c.1, c.2).2 < N.hi y + 1
      --> a : ¬(N.row y = c.1 ∧ N.lo y ≤ c.2 ∧ c.2 < N.hi y);  this : N.row y = c.1 ∨ e' (N.row y) = c.1
      --> ⊢ (N.b c.2).k ≤ (if c ∈ {e' (N.row y)} ×ˢ Ico (N.lo y) (N.hi y) then N.s else 1) * if c ∈ {N.row y, e' (N.row y)} ×ˢ {N.hi y} then N.k else 1
      · grw [mul_comm, if_pos (by grind [dC]), N.hk]; /-> ⊢ N.k ≤ N.k * if c ∈ {e' (N.row y)} ×ˢ Ico (N.lo y) (N.hi y) then N.s else 1 -/ split <;> nlinarith
    --> ⊢ ∏ c ∈ N.U, ∏ y ∈ A, H y c ≤ ∏ y ∈ A, N.s ^ (N.hi y - N.lo y) * N.k ^ 2
    rw [prod_comm]; refine prod_le_prod (fun y _ => prod_nonneg fun c _ => by linarith [H1 y c]) fun y _ => ?_
    --> y : O;  x✝ : y ∈ A  ⊢ ∏ x ∈ N.U, H y x ≤ N.s ^ (N.hi y - N.lo y) * N.k ^ 2
    simp only [H, prod_mul_distrib, prod_ite_mem, prod_const]; /-> ⊢ N.s ^ #(N.U ∩ {e' (N.row y)} ×ˢ Ico (N.lo y) (N.hi y)) * N.k ^ #(N.U ∩ {N.row y, e' (N.row y)} ×ˢ {N.hi y}) ≤ N.s ^ (N.hi y - N.lo y) * N.k ^ 2 -/ gcongr <;> grw [inter_subset_right, card_product] <;> simp [card_le_two]
  grw [← N.val_eq A f, N.val_le A cs f s0]; simp only [cost]; rw [prod_mul_distrib, prod_mul_distrib (g := N.β)]
  --> ⊢ (∏ x ∈ N.U, if N.cov A x = ∅ then s x * s (N.up x.1, x.2) else 1) * ∏ x ∈ N.U, ∏ y ∈ N.cov A x with N.lo y = x.2, N.β y ≤ (∏ x ∈ A, N.s ^ (2 * (N.hi x - N.lo x)) * N.k ^ 4) * ∏ x ∈ A, N.β x
  rw [← prod_fiberwise_of_maps_to (s := A) (t := N.U) (g := fun y => (N.row y, N.lo y)) (fun y _ => by have := N.lt y; grind) N.β]
  --> ⊢ … ≤ … * ∏ j ∈ N.U, ∏ i ∈ A with (N.row i, N.lo i) = j, N.β i
  refine mul_le_mul ?_ (le_of_eq (by congr! 2; have := N.lt; grind [cov])) (prod_nonneg fun _ _ => prod_nonneg fun y _ => (N.hX y).3) (by positivity)
  --> ⊢ … ≤ ∏ x ∈ A, …
  convert mul_le_mul (key 1 N.up (by simp)) (key N.up N.up.symm (by grind)) (prod_nonneg fun _ _ => ite_nonneg (s0 _) zero_le_one) (by positivity) <;>
    rw [← prod_mul_distrib] <;> congr! 1
  --> x✝ : I × ℕ;  a✝ : x✝ ∈ N.U
  --> ⊢ (if N.cov A x✝ = ∅ then s x✝ * s (N.up x✝.1, x✝.2) else 1) = (if N.cov A x✝ = ∅ then s (1 x✝.1, x✝.2) else 1) * if N.cov A x✝ = ∅ then s (N.up x✝.1, x✝.2) else 1
  split <;> simp; /-> x✝ : O;  a✝ : x✝ ∈ A  ⊢ N.s ^ (2 * (N.hi x✝ - N.lo x✝)) * N.k ^ 4 = N.s ^ (N.hi x✝ - N.lo x✝) * N.k ^ 2 * (N.s ^ (N.hi x✝ - N.lo x✝) * N.k ^ 2) -/ ring
def gas (cs : CS N.up) : Gas O := ⟨N.adj, N.w, N.cost, by simp [w, F2, F1, dC], fun A => N.w_le A cs, N.w_mul⟩

def Sol (V : Finset O) (κ) (z : ℕ → Matrix (B × B) (B × B) ℝ) :=
  z N.L = 1 ∧ ∀ x < N.L, z x = two (N.P x) (N.P x) x κ * z (x+1) + ∑ y ∈ V with N.lo y = x, N.X y κ * z (N.hi y)
theorem row_sum {V κ z i} (h : N.Sol V κ z) (hV : ∀ y ∈ V, N.row y = i) (x) (l : x ≤ N.L) :
    ∑ C ∈ {y ∈ V | x ≤ N.lo y}.powerset, pr (N.unit C (N.P ·.2) i κ) x N.L = z x := by
  have lt := N.lt
  --> lt : ∀ (y : O), N.lo y < N.hi y ∧ N.hi y ≤ N.L
  obtain rfl | l := l.eq_or_lt
  --> l : N.L ≤ N.L
  --> ⊢ ∑ C ∈ {y ∈ V | N.L ≤ N.lo y}.powerset, pr (N.unit C (fun x => N.P x.2) i κ) N.L N.L = z N.L
  · rw [filter_false_of_mem (by grind)]; /-> ⊢ ∑ C ∈ ∅.powerset, pr (N.unit C (fun x => N.P x.2) i κ) N.L N.L = z N.L -/ simp [h.1]
  --> l : x < N.L
  have := sum_sel (t := {y ∈ V | N.lo y = x}) (disjoint_empty_left _) (two (N.P x) (N.P x) x κ * z (x+1)) fun y => N.X y κ * z (N.hi y)
  --> this : (∑ B_1 ∈ {y ∈ V | N.lo y = x}.powerset, sel (∅ ∪ B_1) (two (N.P x) (N.P x) x κ * z (x + 1)) fun y => N.X y κ * z (N.hi y)) = sel ∅ (two (N.P x) (N.P x) x κ * z (x + 1) + ∑ y ∈ V with N.lo y = x, N.X y κ * z (N.hi y)) fun y => N.X y κ * z (N.hi y)
  rw [sel, if_pos card_empty, ← h.2 x l] at this
  --> this : (∑ B_1 ∈ {y ∈ V | N.lo y = x}.powerset, sel (∅ ∪ B_1) (two (N.P x) (N.P x) x κ * z (x + 1)) fun y => N.X y κ * z (N.hi y)) = z x
  rw [← this, show {y ∈ V | x ≤ N.lo y} = {y ∈ V | N.lo y = x} ∪ {y ∈ V | x+1 ≤ N.lo y} by grind, sum_pow_union (by grind [disjoint_left])]
  --> ⊢ ∑ A ∈ {y ∈ V | N.lo y = x}.powerset, ∑ B_1 ∈ {y ∈ V | x + 1 ≤ N.lo y}.powerset, pr (N.unit (A ∪ B_1) (fun x => N.P x.2) i κ) x N.L = ∑ B_1 ∈ {y ∈ V | N.lo y = x}.powerset, sel (∅ ∪ B_1) (two (N.P x) (N.P x) x κ * z (x + 1)) fun y => N.X y κ * z (N.hi y)
  refine sum_congr rfl fun A hA => ?_
  --> A : Finset O;  hA : A ∈ {y ∈ V | N.lo y = x}.powerset
  --> ⊢ … = sel (∅ ∪ A) … fun y => N.X y κ * z (N.hi y)
  clear this; rw [mem_powerset] at hA
  --> hA : A ⊆ {y ∈ V | N.lo y = x}
  have c1 C (h : C ∈ {y ∈ V | x+1 ≤ N.lo y}.powerset) : N.cov (A ∪ C) (i,x) = A := by rw [mem_powerset] at h; ext y; have := @h y; have := @hA y; /-> h : C ⊆ {y ∈ V | x + 1 ≤ N.lo y};  y : O;  this✝ : y ∈ C → y ∈ {y ∈ V | x + 1 ≤ N.lo y};  this : y ∈ A → y ∈ {y ∈ V | N.lo y = x}  ⊢ y ∈ N.cov (A ∪ C) (i, x) ↔ y ∈ A -/ grind [cov]
  have c2 C e (h : ∀ y ∈ A, N.hi y = e) : pr (N.unit (A ∪ C) (N.P ·.2) i κ) e N.L = pr (N.unit C (N.P ·.2) i κ) e N.L :=
    pr_congr fun t a _ => by unfold unit; congr 1; /-> C : Finset O;  e : ℕ;  h : ∀ y ∈ A, N.hi y = e;  t : ℕ;  a : e ≤ t;  x✝ : t < N.L  ⊢ N.cov (A ∪ C) (i, t) = N.cov C (i, t) -/ grind [cov]
  simp +contextual only [pr_cons l, unit, c1, ← Finset.mul_sum, sel, empty_union]; split_ifs with a a
  --> a : #A = 0
  --> ⊢ two (N.P x) (N.P x) x κ * ∑ i_1 ∈ {y ∈ V | x + 1 ≤ N.lo y}.powerset, pr (N.unit (A ∪ i_1) (fun x => N.P x.2) i κ) (x + 1) N.L = two (N.P x) (N.P x) x κ * z (x + 1)
  · rw [card_eq_zero.1 a, ← row_sum h hV (x+1) l]; /-> ⊢ two (N.P x) (N.P x) x κ * ∑ i_1 ∈ {y ∈ V | x + 1 ≤ N.lo y}.powerset, pr (N.unit (∅ ∪ i_1) (fun x => N.P x.2) i κ) (x + 1) N.L = two (N.P x) (N.P x) x κ * ∑ C ∈ {y ∈ V | x + 1 ≤ N.lo y}.powerset, pr (N.unit C (fun x => N.P x.2) i κ) (x + 1) N.L -/ simp
  swap; /-> a✝ : ¬#A = 0;  a : ¬#A = 1  ⊢ 0 * ∑ i_1 ∈ {y ∈ V | x + 1 ≤ N.lo y}.powerset, pr (N.unit (A ∪ i_1) (fun x => N.P x.2) i κ) (x + 1) N.L = 0 -/ simp
  --> a✝ : ¬#A = 0;  a : #A = 1
  --> ⊢ (∑ x_1 ∈ A, N.dft x κ x_1) * ∑ i_1 ∈ {y ∈ V | x + 1 ≤ N.lo y}.powerset, pr (N.unit (A ∪ i_1) (fun x => N.P x.2) i κ) (x + 1) N.L = ∑ x ∈ A, N.X x κ * z (N.hi x)
  obtain ⟨y, rfl⟩ := card_eq_one.1 a
  --> y : O;  hA : {y} ⊆ {y ∈ V | N.lo y = x}
  --> c1 : ∀ C ∈ {y ∈ V | x + 1 ≤ N.lo y}.powerset, N.cov ({y} ∪ C) (i, x) = {y}
  --> c2 : ∀ (C : Finset O) (e : ℕ), (∀ y_1 ∈ {y}, N.hi y_1 = e) → pr (N.unit ({y} ∪ C) (fun x => N.P x.2) i κ) e N.L = …
  --> a✝ : ¬#{y} = 0;  a : #{y} = 1
  --> ⊢ (∑ x_1 ∈ {y}, N.dft x κ x_1) * ∑ i_1 ∈ {y ∈ V | x + 1 ≤ N.lo y}.powerset, pr (N.unit ({y} ∪ i_1) (fun x => N.P x.2) i κ) (x + 1) N.L = ∑ x ∈ {y}, N.X x κ * z (N.hi x)
  replace hA := mem_filter.1 (singleton_subset_iff.1 hA); have ly := lt y; have ry := hV y hA.1; clear c1
  --> hA : y ∈ V ∧ N.lo y = x;  ly : N.lo y < N.hi y ∧ N.hi y ≤ N.L;  ry : N.row y = i
  rw [sum_singleton, sum_singleton, dft, if_pos hA.2, ← row_sum h hV _ ly.2]; congr 1
  --> ⊢ … = ∑ C ∈ {y_1 ∈ V | N.hi y ≤ N.lo y_1}.powerset, pr (N.unit C (fun x => N.P x.2) i κ) (N.hi y) N.L
  refine (sum_subset_zero_on_sdiff (powerset_mono.2 (by grind)) (fun C hC => ?_) fun C hC => ?_).symm <;> simp [subset_iff] at hC
  --> C : Finset O;  hC : (∀ ⦃x_1 : O⦄, x_1 ∈ C → x_1 ∈ V ∧ x < N.lo x_1) ∧ ∃ x ∈ C, x ∈ V → N.lo x < N.hi y
  --> ⊢ pr (N.unit ({y} ∪ C) (fun x => N.P x.2) i κ) (x + 1) N.L = 0
  · obtain ⟨a, w, b, c⟩ := hC
    --> a : ∀ ⦃x_1 : O⦄, x_1 ∈ C → x_1 ∈ V ∧ x < N.lo x_1;  w : O;  b : w ∈ C;  c : w ∈ V → N.lo w < N.hi y
    have a := a b; have lw := lt w
    --> a : w ∈ V ∧ x < N.lo w;  lw : N.lo w < N.hi w ∧ N.hi w ≤ N.L
    have v : 1 < #(N.cov ({y} ∪ C) (i,N.lo w)) := one_lt_card_iff.2 ⟨y, w, by grind [cov]⟩
    rw [pr_app a.2 (by omega), pr_cons (x := N.lo w) (by omega), unit, sel, if_neg v.ne', if_neg v.pos.ne']; /-> ⊢ pr … x.succ (N.lo w) * (0 * pr (N.unit ({y} ∪ C) (fun x => N.P x.2) i κ) (N.lo w + 1) N.L) = 0 -/ simp
  --> C : Finset O;  hC : ∀ ⦃x : O⦄, x ∈ C → x ∈ V ∧ N.hi y ≤ N.lo x
  --> ⊢ pr (N.unit C (fun x => N.P x.2) i κ) (N.hi y) N.L = pr (N.unit ({y} ∪ C) (fun x => N.P x.2) i κ) (x + 1) N.L
  · rw [pr_app (x := x+1) (by omega) ly.2, c2 _ _ (by simp), pr_congr (x := x+1) (N := fun _ => 1)]; /-> ⊢ … = pr (fun x => 1) (x + 1) (N.hi y) * pr (N.unit C (fun x => N.P x.2) i κ) (N.hi y) N.L -/ simp
    --> ⊢ ∀ (i_1 : ℕ), x + 1 ≤ i_1 → i_1 < N.hi y → N.unit ({y} ∪ C) (fun x => N.P x.2) i κ i_1 = 1
    intro t a b; rw [unit, show N.cov ({y} ∪ C) (i,t) = {y} by grind [cov]]; simp [sel, dft]; /-> t : ℕ;  a : x + 1 ≤ t;  b : t < N.hi y  ⊢ N.lo y = t → N.X y κ = 1 -/ omega
termination_by N.L - x
theorem Z_eq (cs) {V : Finset O} {z : I → _ → ℕ → _} (h : ∀ i κ, N.Sol {y ∈ V | N.row y = i} κ (z i κ)) :
    (N.gas cs).Z ∅ V = net N.up N.L (z · · 0) := by
  have this i κ := N.row_sum (i := i) (h i κ) (by simp) 0 (by simp)
  --> this : ∀ (i : I) (κ : ℕ → (S × K) × S × K), ∑ C ∈ {y ∈ {y ∈ V | N.row y = i} | 0 ≤ N.lo y}.powerset, pr (N.unit C (fun x => N.P x.2) i κ) 0 N.L = z i κ 0
  simp only [net, ← this, Gas.Z, gas, empty_union, ← N.val_eq _ (N.fits _), val, Matrix.sum_apply, zero_le, filter_true]
  --> ⊢ ∑ B_1 ∈ V.powerset, ∑ x ∈ Fintype.piFinset fun x => cyl (Ico 0 N.L) 0, ∏ x_1, ∑ x_2, pr (N.unit B_1 (fun x => N.P x.2) x_1 fun x_3 => (x x_1 x_3, x (N.up x_1) x_3)) 0 N.L x_2 0 = ∑ x ∈ Fintype.piFinset fun x => cyl (Ico 0 N.L) 0, ∏ x_1, ∑ x_2, ∑ c ∈ {y ∈ V | N.row y = x_1}.powerset, pr (N.unit c (fun x => N.P x.2) x_1 fun x_3 => (x x_1 x_3, x (N.up x_1) x_3)) 0 N.L x_2 0
  rw [sum_comm]; perm 0; simp only [sum_comm (t := powerset _), prod_univ_sum]; clear this h
  --> x✝¹ : I → ℕ → S × K;  x✝ : x✝¹ ∈ Fintype.piFinset fun x => cyl (Ico 0 N.L) 0
  --> ⊢ ∑ x ∈ V.powerset, ∑ x_1 ∈ Fintype.piFinset fun i => univ, ∏ i, pr (N.unit x (fun x => N.P x.2) i fun x => (x✝¹ i x, x✝¹ (N.up i) x)) 0 N.L (x_1 i) 0 = ∑ x ∈ Fintype.piFinset fun i => {y ∈ V | N.row y = i}.powerset, ∑ x_1 ∈ Fintype.piFinset fun i => univ, ∏ i, pr (N.unit (x i) (fun x => N.P x.2) i fun x => (x✝¹ i x, x✝¹ (N.up i) x)) 0 N.L (x_1 i) 0
  refine sum_nbij' (fun A i => {y ∈ A | N.row y = i}) (univ.biUnion ·) ?_ ?_ ?_ ?_ fun A _ => ?_
  --> ⊢ ∀ a ∈ V.powerset, (fun i => {y ∈ a | N.row y = i}) ∈ Fintype.piFinset fun i => {y ∈ V | N.row y = i}.powerset
  iterate 4 simp [subset_iff, funext_iff, Finset.ext_iff] <;> grind
  --> x✝¹ : x✝² ∈ Fintype.piFinset fun x => cyl (Ico 0 N.L) 0;  A : Finset O;  x✝ : A ∈ V.powerset
  --> ⊢ ∑ x ∈ Fintype.piFinset fun i => univ, ∏ i, pr (N.unit A (fun x => N.P x.2) i fun x => (x✝² i x, x✝² (N.up i) x)) 0 N.L (x i) 0 = ∑ x ∈ Fintype.piFinset fun i => univ, ∏ i, pr (N.unit ((fun i => {y ∈ A | N.row y = i}) i) (fun x => N.P x.2) i fun x => (x✝² i x, x✝² (N.up i) x)) 0 N.L (x i) 0
  congr! 3; ext1; unfold unit; congr 1; /-> x✝⁴ : x✝⁵ ∈ Fintype.piFinset fun x => cyl (Ico 0 N.L) 0;  x✝² : I → B × B;  a✝¹ : x✝² ∈ Fintype.piFinset fun i => univ;  x✝¹ : I;  a✝ : x✝¹ ∈ univ;  x✝ : ℕ  ⊢ N.cov A (x✝¹, x✝) = N.cov ((fun i => {y ∈ A | N.row y = i}) x✝¹) (x✝¹, x✝) -/ grind [cov]
end Net
end Tet

end
end

section -- T.Box

/-! Rows and boxes of a six-state vertex model. -/
noncomputable section
namespace Tet
open Finset
abbrev Le := Fin 6
abbrev Ten := Le → Le → Le → Le → ℝ
def pP : Le → Le := ![0,2,1,4,3,5]
def pI : Le → Le := ![5,3,4,1,2,0]
def qq : Le → ZMod 4 := ![0,1,1,2,2,3]
@[simp] theorem pPP : ∀ a, pP (pP a) = a := by decide
@[simp] theorem pII : ∀ a, pI (pI a) = a := by decide
@[simp] theorem pIP : ∀ a, pI (pP a) = pP (pI a) := by decide
@[simp] theorem qP : ∀ a, qq (pP a) = qq a := by decide
@[simp] theorem qI : ∀ a, qq (pI a) = 3 - qq a := by decide
def mir (w : List Le) := (w.map pP).reverse
def iv (w : List Le) := w.map pI
def fx (w : List Le) := (w.map qq).sum
variable {t : Ten} {a b : Le} {c d l r : List Le} {n m : ℕ} {M : Type*} [AddCommMonoid M]
@[simp] theorem mir_len : (mir c).length = c.length := by simp [mir]
@[simp] theorem iv_len : (iv c).length = c.length := by simp [iv]
@[simp] theorem mir_mir : mir (mir c) = c := by simp [mir, Function.comp_def]
@[simp] theorem iv_iv : iv (iv c) = c := by simp [iv, Function.comp_def]
@[simp] theorem iv_mir : iv (mir c) = mir (iv c) := by simp [iv, mir]
@[simp] theorem iv_nil : iv [] = [] := rfl
@[simp] theorem iv_cons : iv (a::c) = pI a :: iv c := rfl
@[simp] theorem mir_nil : mir [] = [] := rfl
@[simp] theorem mir_cons : mir (a::c) = mir c ++ [pP a] := by simp [mir]
@[simp] theorem mir_app : mir (c++d) = mir d ++ mir c := by simp [mir]
@[simp] theorem fx_nil : fx [] = 0 := rfl
@[simp] theorem fx_cons : fx (a::c) = qq a + fx c := rfl
@[simp] theorem fx_app : fx (c++d) = fx c + fx d := by simp [fx]
@[simp] theorem fx_mir : fx (mir c) = fx c := by induction c <;> simp [*, add_comm]
@[simp] theorem fx_iv : fx (iv c) = 3 * c.length - fx c := by induction c <;> simp [*]; /-> head✝ : Le;  tail_ih✝ : fx (iv tail✝) = 3 * ↑tail✝.length - fx tail✝  ⊢ 3 - qq head✝ + (3 * ↑tail✝.length - fx tail✝) = 3 * (↑tail✝.length + 1) - (qq head✝ + fx tail✝) -/ ring
theorem sumP (f : Le → M) : ∑ a, f a = ∑ a, f (pP a) := ((Function.Involutive.bijective pPP).sum_comp f).symm
theorem sumI (f : Le → M) : ∑ a, f a = ∑ a, f (pI a) := ((Function.Involutive.bijective pII).sum_comp f).symm
theorem sum_mir (f : List Le → M) : ∑ a ∈ words n, f a = ∑ a ∈ words n, f (mir a) := (sum_winv (by simp) (by simp) f).symm
theorem sum_iv (f : List Le → M) : ∑ a ∈ words n, f a = ∑ a ∈ words n, f (iv a) := (sum_winv (by simp) (by simp) f).symm
theorem sum_halves (f : List Le → M) : ∑ w ∈ words (n+m), f w = ∑ u ∈ words n, ∑ v ∈ words m, f (u ++ mir v) := by
  rw [sum_app]; perm 0; /-> x✝¹ : List Le;  x✝ : x✝¹ ∈ words n  ⊢ ∑ v ∈ words m, f (x✝¹ ++ v) = ∑ v ∈ words m, f (x✝¹ ++ mir v) -/ apply sum_mir

structure Good (t : Ten) : Prop where
  pos : ∀ a b c d, 0 ≤ t a b c d
  tr : ∀ a b c d, t a b c d = t c d a b
  rev : ∀ a b c d, t (pI b) (pI a) (pP c) (pP d) = t a b c d
  flux : ∀ a b c d, t a b c d ≠ 0 → qq b + qq d = qq a + (qq c + 2)
abbrev ch (t : Ten) := chain univ t
def box (t : Ten) (n : ℕ) := chain (words n) fun c d a b => ch t a b c d
def Zf (t : Ten) (n m : ℕ) := ∑ d ∈ words n, ∑ u ∈ words n, ∑ l ∈ words m, ∑ r ∈ words m, box t n d u l r
@[simp] theorem box_nil : box t n c d [] [] = if c = d then 1 else 0 := rfl
theorem box_cons : box t n c d (a::l) (b::r) = ∑ w ∈ words n, ch t a b c w * box t n w d l r := rfl
theorem chain_smul {A B : Type*} [DecidableEq A] {s : Finset A} {t t' : A → A → B → B → ℝ} {k : ℝ} {a b c d}
    (h : ∀ a ∈ s, ∀ b c d, t' a b c d = k * t a b c d) (ha : a ∈ s) : chain s t' a b c d = k ^ c.length * chain s t a b c d := by
  induction c generalizing a d with
  --> ⊢ chain s t' a b [] d = k ^ [].length * chain s t a b [] d
  | nil => cases d <;> simp [chain]
  --> x : B;  ih : ∀ {a : A} {d : List B}, a ∈ s → chain s t' a b c d = k ^ c.length * chain s t a b c d
  --> ⊢ chain s t' a b (x :: c) d = k ^ (x :: c).length * chain s t a b (x :: c) d
  | cons x c ih => cases d <;> simp +contextual [chain, ih, h _ ha, mul_sum]; perm 0; /-> x✝ : x✝¹ ∈ s  ⊢ k * t a x✝¹ x head✝ * (k ^ c.length * chain s t x✝¹ b c tail✝) = k ^ (c.length + 1) * (t a x✝¹ x head✝ * chain s t x✝¹ b c tail✝) -/ ring
theorem ch_smul (k : ℝ) : ch (k • t) a b c d = k ^ c.length * ch t a b c d := chain_smul (by simp) (by simp)
theorem box_smul (k : ℝ) (h : c.length = n) : box (k • t) n c d l r = (k^n) ^ l.length * box t n c d l r :=
  chain_smul (by simp +contextual [ch_smul]) (by simpa)
theorem Zf_smul (k : ℝ) : Zf (k • t) n m = (k^n)^m * Zf t n m := by simp only [Zf, mul_sum]; perm 0 0 0 0; /-> x✝⁷ : List Le;  x✝⁶ : x✝⁷ ∈ words n;  x✝⁵ : List Le;  x✝⁴ : x✝⁵ ∈ words n;  x✝³ : List Le;  x✝² : x✝³ ∈ words m;  x✝¹ : List Le;  x✝ : x✝¹ ∈ words m  ⊢ box (k • t) n x✝⁷ x✝⁵ x✝³ x✝¹ = (k ^ n) ^ m * box t n x✝⁷ x✝⁵ x✝³ x✝¹ -/ simp_all [box_smul]
namespace Good
variable (g : Good t)
include g
theorem smul {k : ℝ} (h : 0 ≤ k) : Good (k • t) :=
  ⟨fun _ _ _ _ => mul_nonneg h (g.pos ..), fun a b c d => by simp [g.tr a b], by simp [g.rev],
    fun _ _ _ _ h => g.flux _ _ _ _ (right_ne_zero_of_mul h)⟩
theorem ch_mir (h : c.length = d.length) : ch t a b (mir c) (mir d) = ch t (pI b) (pI a) c d := by
  simpa [mir] using chain_rev (s := univ) (a := pI b) (b := pI a) pII (by simp) g.rev (by simp) (by simp) h
theorem ch_iv : ch t (pP a) (pP b) (iv d) (iv c) = ch t a b c d := by
  induction c generalizing a d with
  --> ⊢ ch t (pP a) (pP b) (iv d) (iv []) = ch t a b [] d
  | nil => cases d <;> simp [chain, (Function.Involutive.injective pPP).eq_iff]
  --> x : Le;  ih : ∀ {a : Le} {d : List Le}, ch t (pP a) (pP b) (iv d) (iv c) = ch t a b c d
  --> ⊢ ch t (pP a) (pP b) (iv d) (iv (x :: c)) = ch t a b (x :: c) d
  | cons x c ih => cases d <;> simp [chain]; rw [sumP]; perm 0; rw [g.tr, g.rev, g.tr]; /-> x✝ : x✝¹ ∈ univ  ⊢ t a x✝¹ x head✝ * chain univ t (pP x✝¹) (pP b) (iv tail✝) (iv c) = t a x✝¹ x head✝ * chain univ t x✝¹ b c tail✝ -/ simp [ih]
theorem ch_split (h : c.length = d.length) (h' : l.length = r.length) :
    ch t a b (c ++ mir l) (d ++ mir r) = ∑ m, ch t a m c d * ch t (pI b) (pI m) l r := by
  simp [chain_app, h, g.ch_mir h']
theorem ch_flux (h : ch t a b c d ≠ 0) : qq b + fx d = qq a + fx c + 2 * c.length := by
  have := chain_flux qq (qq · + 2) qq (fun a b c d _ => g.flux a b c d) (by simp) h
  --> this : qq b + (List.map qq d).sum = qq a + (List.map (fun x => qq x + 2) c).sum
  simp [fx, this, List.sum_map_add]; /-> ⊢ qq a + ((List.map qq c).sum + ↑c.length * 2) = qq a + (List.map qq c).sum + 2 * ↑c.length -/ ring
theorem box_pos : 0 ≤ box t n c d l r := chain_nonneg fun _ _ _ _ => chain_nonneg g.pos
theorem box_flux (hc : c.length = 4) (h : box t 4 c d l r ≠ 0) : fx d + fx r = fx c + fx l :=
  chain_flux fx qq qq (fun a b c d ha h => by have := g.ch_flux h; simp at ha; rw [ha] at this; grind) (by simpa) h
omit g in theorem ch_len (h : c.length ≠ d.length) : ch t a b c d = 0 := by
  induction c generalizing a d <;> cases d <;> simp_all [chain]
theorem box_split {l' r'} (hc : c.length = n) (hd : d.length = n) (h : l.length = r.length) (h' : l'.length = r'.length) :
    box t n c d (l ++ mir l') (r ++ mir r') = ∑ w ∈ words n, box t n c w l r * box t n (iv d) (iv w) l' r' := by
  unfold box; rw [chain_app (by simpa) h]; refine sum_congr rfl fun w hw => ?_
  --> w : List Le;  hw : w ∈ words n
  --> ⊢ chain (words n) (fun c d a b => ch t a b c d) c w l r * chain (words n) (fun c d a b => ch t a b c d) w d (mir l') (mir r') = chain (words n) (fun c d a b => ch t a b c d) c w l r * chain (words n) (fun c d a b => ch t a b c d) (iv d) (iv w) l' r'
  rw [← chain_rev (f := iv) (g := pP) (a := iv d) (by simp) (by simp) (fun _ _ _ _ => g.ch_iv) (by simpa) (by simpa using hw) h']
  --> ⊢ … = … * chain (words n) (fun c d a b => ch t a b c d) (iv (iv w)) (iv (iv d)) (List.map pP l').reverse (List.map pP r').reverse
  simp [mir]
theorem box_col (hl : l.length = m) (hr : r.length = m) :
    box t (n+1) (a::c) (b::d) l r = ∑ x ∈ words m, ch t a b l x * box t n c d x r := by
  induction m generalizing a c l r with
  --> hl : l.length = 0;  hr : r.length = 0
  --> ⊢ box t (n + 1) (a :: c) (b :: d) l r = ∑ x ∈ words 0, ch t a b l x * box t n c d x r
  | zero => simp_all [chain]; /-> hl : l = [];  hr : r = []  ⊢ (if a = b ∧ c = d then 1 else 0) = if c = d then if a = b then 1 else 0 else 0 -/ grind
  | succ m ih =>
    --> ih : ∀ {a : Le} {c l r : List Le}, l.length = m → r.length = m → box t (n + 1) (a :: c) (b :: d) l r = ∑ x ∈ words m, ch t a b l x * box t n c d x r
    --> hl : l.length = m + 1;  hr : r.length = m + 1
    --> ⊢ box t (n + 1) (a :: c) (b :: d) l r = ∑ x ∈ words (m + 1), ch t a b l x * box t n c d x r
    cases l <;> cases r <;> simp at hl hr
    --> hl : tail✝¹.length = m;  hr : tail✝.length = m
    --> ⊢ box t (n + 1) (a :: c) (b :: d) (head✝¹ :: tail✝¹) (head✝ :: tail✝) = ∑ x ∈ words (m + 1), ch t a b (head✝¹ :: tail✝¹) x * box t n c d x (head✝ :: tail✝)
    simp only [box_cons, sum_wcons, ih hl hr, chain, sum_mul]; simp only [mul_sum]
    --> ⊢ ∑ x, ∑ x_1 ∈ words n, ∑ x_2, ∑ i ∈ words m, t head✝¹ x_2 a x * chain univ t x_2 head✝ c x_1 * (ch t x b tail✝¹ i * box t n x_1 d i tail✝) = ∑ x, ∑ x_1 ∈ words m, ∑ x_2, ∑ i ∈ words n, t a x_2 head✝¹ x * chain univ t x_2 b tail✝¹ x_1 * (ch t x head✝ c i * box t n i d x_1 tail✝)
    perm 2 2 0 0; rw [g.tr a]; /-> x✝⁶ : x✝⁷ ∈ univ;  x✝⁴ : x✝⁵ ∈ words n;  x✝² : x✝³ ∈ univ;  x✝ : x✝¹ ∈ words m  ⊢ t head✝¹ x✝³ a x✝⁷ * chain univ t x✝³ head✝ c x✝⁵ * (ch t x✝⁷ b tail✝¹ x✝¹ * box t n x✝⁵ d x✝¹ tail✝) = t head✝¹ x✝³ a x✝⁷ * chain univ t x✝⁷ b tail✝¹ x✝¹ * (ch t x✝³ head✝ c x✝⁵ * box t n x✝⁵ d x✝¹ tail✝) -/ ring
theorem box_tr (hc : c.length = n) (hd : d.length = n) (hl : l.length = m) (hr : r.length = m) :
    box t n c d l r = box t m l r c d := by
  induction n generalizing c d l with
  | zero =>
    --> hc : c.length = 0;  hd : d.length = 0  ⊢ box t 0 c d l r = box t m l r c d
    simp at hc hd; subst hc hd; clear hl hr
    --> ⊢ box t 0 [] [] l r = box t m l r [] []
    induction l generalizing r <;> cases r <;> simp_all [box, chain]; /-> head✝¹ head✝ : Le;  tail_ih✝ : ∀ {r : List Le}, chain {[]} (fun c d a b => ch t a b c d) [] [] tail✝¹ r = if tail✝¹ = r then 1 else 0  ⊢ (if tail✝¹ = tail✝ then if head✝¹ = head✝ then 1 else 0 else 0) = if head✝¹ = head✝ ∧ tail✝¹ = tail✝ then 1 else 0 -/ grind
  --> ih : ∀ {c d l : List Le}, c.length = n → d.length = n → l.length = m → box t n c d l r = box t m l r c d
  --> hc : c.length = n + 1;  hd : d.length = n + 1  ⊢ box t (n + 1) c d l r = box t m l r c d
  | succ n ih => cases c <;> cases d <;> simp at hc hd; rw [g.box_col hl hr, box_cons]; perm 0; /-> head✝¹ head✝ : Le;  hc : tail✝¹.length = n;  hd : tail✝.length = n;  x✝ : x✝¹ ∈ words m  ⊢ ch t head✝¹ head✝ l x✝¹ * box t n tail✝¹ tail✝ x✝¹ r = ch t head✝¹ head✝ l x✝¹ * box t m x✝¹ r tail✝¹ tail✝ -/ rw [ih hc hd (mem_words.1 ‹_›)]
theorem Zf_tr : Zf t n m = Zf t m n := by
  unfold Zf; perm 2 2 0 0; /-> x✝⁷ : List Le;  x✝⁶ : x✝⁷ ∈ words n;  x✝⁵ : List Le;  x✝⁴ : x✝⁵ ∈ words n;  x✝³ : List Le;  x✝² : x✝³ ∈ words m;  x✝¹ : List Le;  x✝ : x✝¹ ∈ words m  ⊢ box t n x✝⁷ x✝⁵ x✝³ x✝¹ = box t m x✝³ x✝¹ x✝⁷ x✝⁵ -/ apply g.box_tr <;> simp_all
end Good
end Tet

end
end

section -- T.Str


/-! Streams of letters with heights, and the tests on a strip. -/
noncomputable section
namespace Tet
open Finset Matrix Kronecker
section
variable {X A G R T : Type} [Fintype X] [Fintype A] [Fintype R] [Fintype T] [AddCommGroup G] (f : X → A) (m : X → X → ℝ) (W : A → A → ℝ) (k : ℕ → X) (x : ℕ)
def wd (n : ℕ) := (List.range' x n).map (f <| k ·)
def Om (n : ℕ) := ∏ i ∈ range n, m (k (x+i)) (k (x+i+1))
@[simp] def wn : List A → A → ℝ
  | [], _ => 1
  | a::w, s => W a (w.headD s) * wn w s
@[simp] theorem wd_zero : wd f k x 0 = [] := rfl
@[simp] theorem wd_len (n) : (wd f k x n).length = n := by simp [wd]
theorem wd_cons (n) : wd f k x (n+1) = f (k x) :: wd f k (x+1) n := rfl
theorem wd_add (n j) : wd f k x (n+j) = wd f k x n ++ wd f k (x+n) j := by simp only [wd, ← List.map_append, List.range'_append_1]
theorem wd_succ (n) : wd f k x (n+1) = wd f k x n ++ [f (k (x+n))] := wd_add ..
@[simp] theorem Om_zero : Om m k x 0 = 1 := rfl
theorem Om_succ (n) : Om m k x (n+1) = Om m k x n * m (k (x+n)) (k (x+n+1)) := prod_range_succ ..
theorem Om_add (n j) : Om m k x (n+j) = Om m k x n * Om m k (x+n) j := by simp [Om, prod_range_add, add_assoc]
theorem Om_cons (n) : Om m k x (n+1) = m (k x) (k (x+1)) * Om m k (x+1) n := by simp [add_comm n, Om_add, Om_succ]
theorem wn_app (w u s) : wn W (w++u) s = wn W w (u.headD s) * wn W u s := by induction w <;> simp [*, mul_assoc]
theorem wn_pos (h : ∀ a b, 0 ≤ W a b) (w s) : 0 ≤ wn W w s := by induction w <;> simp [*, mul_nonneg]
theorem sum_str (h : X → G) (q : A → G) (H : ∀ τ (F : A → G → ℝ), ∑ σ, m σ τ * F (f σ) (h σ) = ∑ a, W a (f τ) * F a (h τ - q a)) (n)
    (F : List A → A → G → ℝ) : ∑ κ ∈ cyl (Ico x (x+n)) k, Om m κ x n * F (wd f κ x n) (f (κ x)) (h (κ x)) =
    ∑ w ∈ words n, wn W w (f (k (x+n))) * F w (w.headD (f (k (x+n)))) (h (k (x+n)) - (w.map q).sum) := by
  induction n generalizing x F with
  --> ⊢ ∑ κ ∈ cyl (Ico x (x + 0)) k, Om m κ x 0 * F (wd f κ x 0) (f (κ x)) (h (κ x)) = ∑ w ∈ words 0, wn W w (f (k (x + 0))) * F w (w.headD (f (k (x + 0)))) (h (k (x + 0)) - (List.map q w).sum)
  | zero => simp
  | succ n ih =>
    --> ih : ∀ (x : ℕ) (F : List A → A → G → ℝ), ∑ κ ∈ cyl (Ico x (x + n)) k, Om m κ x n * F (wd f κ x n) (f (κ x)) (h (κ x)) = ∑ w ∈ words n, wn W w (f (k (x + n))) * F w (w.headD (f (k (x + n)))) (h (k (x + n)) - (List.map q w).sum)
    --> ⊢ ∑ κ ∈ cyl (Ico x (x + (n + 1))) k, Om m κ x (n + 1) * F (wd f κ x (n + 1)) (f (κ x)) (h (κ x)) = ∑ w ∈ words (n + 1), wn W w (f (k (x + (n + 1)))) * F w (w.headD (f (k (x + (n + 1))))) (h (k (x + (n + 1))) - (List.map q w).sum)
    rw [show x+(n+1) = x+1+n by ring, sum_cyl_Ico x.le_succ (by simp)]
    --> ⊢ ∑ ρ ∈ cyl (Ico x.succ (x + 1 + n)) k, ∑ τ ∈ cyl (Ico x x.succ) ρ, Om m τ x (n + 1) * F (wd f τ x (n + 1)) (f (τ x)) (h (τ x)) = ∑ w ∈ words (n + 1), wn W w (f (k (x + 1 + n))) * F w (w.headD (f (k (x + 1 + n)))) (h (k (x + 1 + n)) - (List.map q w).sum)
    refine Eq.trans (sum_congr rfl fun κ _ => ?_) ((ih (x+1) fun w s g => ∑ a, W a s * F (a::w) a (g - q a)).trans ?_)
    --> κ : ℕ → X;  x✝ : κ ∈ cyl (Ico x.succ (x + 1 + n)) k
    --> ⊢ ∑ τ ∈ cyl (Ico x x.succ) κ, … = Om m κ (x + 1) n * ∑ a, W a (f (κ (x + 1))) * F (a :: wd f κ (x + 1) n) a (h (κ (x + 1)) - q a)
    · rw [← H _ fun a => F (a::_) a, Nat.Ico_succ_singleton, sum_cyl_one, Finset.mul_sum]; perm 0
      --> x✝¹ : X;  x✝ : x✝¹ ∈ univ
      --> ⊢ Om m (Function.update κ x x✝¹) x (n + 1) * F (wd f (Function.update κ x x✝¹) x (n + 1)) (f (Function.update κ x x✝¹ x)) (h (Function.update κ x x✝¹ x)) = Om m κ (x + 1) n * (m x✝¹ (κ (x + 1)) * F (f x✝¹ :: wd f κ (x + 1) n) (f x✝¹) (h x✝¹))
      rw [Om_cons, wd_cons, mul_left_comm, mul_assoc]; simp; left; congr 1
      --> ⊢ Om m (Function.update κ x x✝¹) (x + 1) n = Om m κ (x + 1) n
      · exact prod_congr rfl (by grind)
      --> ⊢ F (f x✝¹ :: wd f (Function.update κ x x✝¹) (x + 1) n) (f x✝¹) (h x✝¹) = …
      · congr 2; /-> ⊢ wd f (Function.update κ x x✝¹) (x + 1) n = wd f κ (x + 1) n -/ exact List.map_congr_left (by grind)
    --> ⊢ ∑ w ∈ words n, wn W w (f (k (x + 1 + n))) * ∑ a, W a (w.headD (f (k (x + 1 + n)))) * F (a :: w) a (h (k (x + 1 + n)) - (List.map q w).sum - q a) = …
    · simp only [sum_wcons, Finset.mul_sum]; perm 1 0; simp [sub_sub, add_comm]; /-> x✝³ : List A;  x✝² : x✝³ ∈ words n;  x✝¹ : A;  x✝ : x✝¹ ∈ univ  ⊢ wn W x✝³ (f (k (n + (x + 1)))) * (W x✝¹ (x✝³.head?.getD (f (k (n + (x + 1))))) * F (x✝¹ :: x✝³) x✝¹ (h (k (n + (x + 1))) - (q x✝¹ + (List.map q x✝³).sum))) = W x✝¹ (x✝³.head?.getD (f (k (n + (x + 1))))) * wn W x✝³ (f (k (n + (x + 1)))) * F (x✝¹ :: x✝³) x✝¹ (h (k (n + (x + 1))) - (q x✝¹ + (List.map q x✝³).sum)) -/ ring
theorem sum_jump (n) (F : X → X → ℝ) : ∑ κ ∈ cyl (Ico x (x+1+n)) k, F (κ x) (κ (x+1+n)) = Fintype.card X ^ n * ∑ σ, F σ (k (x+1+n)) := by
  have := marg (s := {x}) (U := Ico x (x+1+n)) (by grind) k (fun κ => F (κ x) (κ (x+1+n))) (fun _ _ => 1) (by grind)
  --> this : ∑ a ∈ cyl (Ico x (x + 1 + n)) k, F (a x) (a (x + 1 + n)) * ∏ i ∈ Ico x (x + 1 + n) \ {x}, 1 = (∑ a ∈ cyl {x} k, F (a x) (a (x + 1 + n))) * ∏ i ∈ Ico x (x + 1 + n) \ {x}, ∑ x, 1
  simpa [sum_cyl_one, mul_comm, show Ico x (x+1+n) \ {x} = Ico (x+1) (x+1+n) by grind, show x+1+n ≠ x by omega] using this
variable (X) in def cp (n : ℕ) := (√(Fintype.card X ^ n))⁻¹
theorem cp_pos [Nonempty X] (n) : 0 < cp X n := by unfold cp; /-> ⊢ 0 < (√(↑(Fintype.card X) ^ n))⁻¹ -/ positivity
theorem cp_sq [Nonempty X] (n) : Fintype.card X ^ n * cp X n ^ 2 = 1 := by simp [cp]
theorem cp_two (n) : cp (X × X) n = cp X n * cp X n := by simp only [cp, ← mul_inv]; /-> ⊢ (√(↑(Fintype.card (X × X)) ^ n))⁻¹ = (√(↑(Fintype.card X) ^ n) * √(↑(Fintype.card X) ^ n))⁻¹ -/ simp [mul_pow]
theorem Bd.jump [Nonempty X] {g h b} (n) (M : X → X → Matrix R T ℝ) (e : 0 ≤ b) (H : ∀ τ v, ∑ σ, sq2 (g σ *ᵥ M σ τ *ᵥ v) ≤ b^2 * sq2 (h τ *ᵥ v)) :
    Bd id x (x+1+n) g h (fun k => cp X n • M (k x) (k (x+1+n))) b := by
  refine ⟨by omega, fun k k' a b => by grind, e, fun k v => ?_⟩
  --> k : ℕ → X;  v : T → ℝ
  --> ⊢ ∑ k ∈ cyl (Ico x (x + 1 + n)) k, sq2 (g (id (k x)) *ᵥ (cp X n • M (k x) (k (x + 1 + n))) *ᵥ v) ≤ b ^ 2 * sq2 (h (id (k (x + 1 + n))) *ᵥ v)
  simp only [smul_mulVec, mulVec_smul, sq2_smul, ← Finset.mul_sum, id]
  --> ⊢ cp X n ^ 2 * ∑ i ∈ cyl (Ico x (x + 1 + n)) k, sq2 (g (i x) *ᵥ M (i x) (i (x + 1 + n)) *ᵥ v) ≤ b ^ 2 * sq2 (h (k (x + 1 + n)) *ᵥ v)
  grw [sum_jump k x n fun σ τ => sq2 (g σ *ᵥ M σ τ *ᵥ v), mul_left_comm, ← mul_assoc, cp_sq, one_mul, H]
def cl (v : R → ℝ) : Matrix R T ℝ := of fun a _ => v a
@[simp] theorem cl_vec (v : R → ℝ) (u : T → ℝ) : cl v *ᵥ u = (∑ a, u a) • v := by ext; /-> x✝ : R  ⊢ (cl v *ᵥ u) x✝ = ((∑ a, u a) • v) x✝ -/ simp [cl, mulVec, dotProduct, Finset.mul_sum, mul_comm]
@[simp] theorem mul_cl (M : Matrix A R ℝ) (v : R → ℝ) : M * cl (T := T) v = cl (M *ᵥ v) := rfl
theorem Bd.fin [Nonempty X] {g h b} (n) (v : (ℕ → X) → R → ℝ) (d : Dep id x (x+n) v) (e : 0 ≤ b) (t : ∀ τ (u : T → ℝ), sq2 (h τ *ᵥ u) = (∑ a, u a)^2) (F : X → ℝ)
    (H : ∀ k, ∑ κ ∈ cyl (Ico x (x+n)) k, sq2 (g (κ x) *ᵥ v κ) = F (k (x+n))) (l : ∑ σ, F σ ≤ b^2) :
    Bd id x (x+n+1+27) g h (fun k => cp X 27 • cl (v k)) b := by
  refine ⟨by omega, fun k k' a b => by simp [d k k' (by grind) (by grind)], e, fun k u => ?_⟩
  --> k : ℕ → X;  u : T → ℝ
  --> ⊢ ∑ k ∈ cyl (Ico x (x + n + 1 + 27)) k, sq2 (g (id (k x)) *ᵥ (cp X 27 • cl (v k)) *ᵥ u) ≤ b ^ 2 * sq2 (h (id (k (x + n + 1 + 27))) *ᵥ u)
  simp only [smul_mulVec, mulVec_smul, sq2_smul, ← Finset.mul_sum, id, cl_vec, t]
  --> ⊢ cp X 27 ^ 2 * ((∑ a, u a) ^ 2 * ∑ i ∈ cyl (Ico x (x + n + 1 + 27)) k, sq2 (g (i x) *ᵥ v i)) ≤ b ^ 2 * (∑ a, u a) ^ 2
  rw [sum_cyl_Ico (x.le_add_right n) (by omega)]; simp only [H]; grw [sum_jump k _ _ fun σ _ => F σ, ← l]
  --> ⊢ cp X 27 ^ 2 * ((∑ a, u a) ^ 2 * (↑(Fintype.card X) ^ 27 * ∑ σ, F σ)) ≤ (∑ σ, F σ) * (∑ a, u a) ^ 2
  linear_combination (∑ σ, F σ) * (∑ a, u a)^2 * cp_sq (X := X) 27
theorem dep_wd {α : Type} (n) (F : ℝ → List A → X → α) : Dep id x (x+n) fun k => F (Om m k x n) (wd f k x n) (k (x+n)) := fun k k' a b => by
  --> ⊢ (fun k => F (Om m k x n) (wd f k x n) (k (x + n))) k = (fun k => F (Om m k x n) (wd f k x n) (k (x + n))) k'
  dsimp only; congr 1; /-> ⊢ Om m k x n = Om m k' x n -/ exacts [prod_congr rfl (by grind), List.map_congr_left (by grind)]
def lf (n) (Y : List A → Matrix R T ℝ) := Om m k x n • Y (wd f k x n)
def wp [DecidableEq R] (M : A → Matrix R R ℝ) (w : List A) := (w.map M).prod
theorem pr_lf [DecidableEq R] (M : A → Matrix R R ℝ) (n) : pr (fun i => m (k i) (k (i+1)) • M (f (k i))) x (x+n) = lf f m k x n (wp M) := by
  induction n <;> simp_all [lf, wp, ← add_assoc, pr_succ, Om_succ, wd_succ, smul_smul, mul_comm]
end

abbrev Z4 := ZMod 4
abbrev L2 := Le × Le
abbrev G2 := Z4 × Z4
abbrev St (V : Type) := Le × Z4 × Option (V × V)
abbrev Mat (V : Type) := Matrix V V ℝ
variable {V Φ R : Type} [Fintype V] [DecidableEq V] [Fintype Φ] [DecidableEq Φ] [Fintype R]
instance : Zero (Option (V × V)) := ⟨none⟩
def lk (w : Le → Le → ℝ) (σ τ : St V) := if σ.2.2 = none ∧ σ.2.1 = τ.2.1 - qq σ.1 then w σ.1 τ.1 else 0
def dbl {α : Type} (w : α → α → ℝ) (σ τ : α × α) := w σ.1 τ.1 * w σ.2 τ.2
def l2 (σ : St V × St V) : L2 := (σ.1.1, σ.2.1)
def h2 (σ : St V × St V) : G2 := (σ.1.2.1, σ.2.2.1)
def q2 (a : L2) : G2 := (qq a.1, qq a.2)
def fx2 (w : List L2) := (w.map q2).sum
theorem sum_lk (w) (τ : St V) (F : Le → Z4 → ℝ) : ∑ σ, lk w σ τ * F σ.1 σ.2.1 = ∑ a, w a τ.1 * F a (τ.2.1 - qq a) := by
  simp [lk, Fintype.sum_prod_type, ite_and]
theorem sum_lk2 (w) (τ : St V × St V) (F : L2 → G2 → ℝ) : ∑ σ, dbl (lk w) σ τ * F (l2 σ) (h2 σ) = ∑ a, dbl w a (l2 τ) * F a (h2 τ - q2 a) := by
  simp [lk, Fintype.sum_prod_type, ite_and, dbl, l2, h2, q2]
theorem lk_sq (w) (σ τ : St V) : lk w σ τ ^ 2 = lk (w^2) σ τ := by simp [lk]
theorem sum_str2 (w) (k : ℕ → St V × St V) (x n) (F : List L2 → L2 → G2 → ℝ) :
    ∑ κ ∈ cyl (Ico x (x+n)) k, Om (dbl (lk w)) κ x n ^ 2 * F (wd l2 κ x n) (l2 (κ x)) (h2 (κ x)) =
    ∑ u ∈ words n, wn (dbl (w^2)) u (l2 (k (x+n))) * F u (u.headD (l2 (k (x+n)))) (h2 (k (x+n)) - fx2 u) := by
  refine Eq.trans ?_ (sum_str _ _ _ k x _ _ (sum_lk2 _) n F); /-> ⊢ … = ∑ κ ∈ cyl (Ico x (x + n)) k, Om (dbl (lk (w ^ 2))) κ x n * F (wd l2 κ x n) (l2 (κ x)) (h2 (κ x)) -/ simp only [Om, ← Finset.prod_pow, dbl, mul_pow, lk_sq]
def Stp (W : Le → Le → ℝ) (g g' : Z4 → Le → Mat V) (M : Le → Mat V) (b : ℝ) :=
  0 ≤ b ∧ ∀ h s v, ∑ p, W p s * sq2 (g (h - qq p) p *ᵥ M p *ᵥ v) ≤ b^2 * sq2 (g' h s *ᵥ v)
def Leq (g : Z4 → Le → Mat V) (g' : Le → Mat V) (b : ℝ) := 0 ≤ b ∧ ∀ h s v, sq2 (g h s *ᵥ v) ≤ b^2 * sq2 (g' s *ᵥ v)
def gs (g : Z4 → Le → Mat V) (σ : St V) := g σ.2.1 σ.1
def site (w) (M : Le → Mat V) (k : ℕ → St V) (x) := lk w (k x) (k (x+1)) • M (k x).1
theorem Stp.bd {w g g' b} {M : Le → Mat V} (H : Stp (w^2) g g' M b) (x) : Bd id x (x+1) (gs g) (gs g') (site w M · x) b :=
  .step (M := fun σ τ => lk w σ τ • M σ.1) H.1 fun τ v => by
    --> ⊢ ∑ a, sq2 (gs g (id a) *ᵥ (lk w a τ • M a.1) *ᵥ v) ≤ b ^ 2 * sq2 (gs g' τ *ᵥ v)
    simp only [smul_mulVec, mulVec_smul, sq2_smul, lk_sq]; /-> ⊢ ∑ x, lk (w ^ 2) x τ * sq2 (gs g (id x) *ᵥ M x.1 *ᵥ v) ≤ b ^ 2 * sq2 (gs g' τ *ᵥ v) -/ exact (sum_lk _ _ fun p h => sq2 (g h p *ᵥ M p *ᵥ v)).trans_le (H.2 ..)
theorem Leq.bd {g b} {g' : Le → Mat V} (H : Leq g g' b) (x) : Bd id x x (gs g) (gs fun _ => g') (fun _ => 1) b := .one H.1 fun _ _ => H.2 ..
theorem stp_pr {w b} {g : ℕ → _} {M : Le → Mat V} (x n) (H : ∀ i < n, Stp (w^2) (g i) (g (i+1)) M b) :
    Bd id x (x+n) (gs (g 0)) (gs (g n)) (fun k => pr (site w M k) x (x+n)) (b^n) := by
  induction n with
  --> H : ∀ i < 0, Stp (w ^ 2) (g i) (g (i + 1)) M b
  --> ⊢ Bd id x (x + 0) (gs (g 0)) (gs (g 0)) (fun k => pr (site w M k) x (x + 0)) (b ^ 0)
  | zero => simpa using .one zero_le_one (by simp)
  --> ih : (∀ i < n, Stp (w ^ 2) (g i) (g (i + 1)) M b) → Bd id x (x + n) (gs (g 0)) (gs (g n)) (fun k => pr (site w M k) x (x + n)) (b ^ n)
  --> H : ∀ i < n + 1, Stp (w ^ 2) (g i) (g (i + 1)) M b
  --> ⊢ Bd id x (x + (n + 1)) (gs (g 0)) (gs (g (n + 1))) (fun k => pr (site w M k) x (x + (n + 1))) (b ^ (n + 1))
  | succ n ih => exact ((ih (by grind)).mul ((H n (by simp)).bd _)).wk (fun _ => pr_succ (by simp)) le_rfl
def pre (M : Le → Mat V) (Y : List L2 → Matrix (V × V) Φ ℝ) (w : List L2) := gk M M (w.headD 0) * Y w.tail
def post (Y : List L2 → Matrix R Φ ℝ) (C : L2 → Mat Φ) (w : List L2) := Y w.dropLast * C (w.getLastD 0)

variable (V Φ) in
structure Front where
  sw : Le → Le → ℝ
  sw0 : ∀ p s, 0 < sw p s
  swI : ∀ p s, sw (pI p) (pI s) * sw p s = 1
  Q : Φ → Z4
  (wL wR : L2 → Φ → ℝ)
  wLR : ∀ p s x, 0 ≤ wL p x ∧ 0 ≤ wR s x ∧ dbl (sw^2) p s ≤ wL p x * wR s x
  C : L2 → Mat Φ
  flux : ∀ a x y, C a x y ≠ 0 → Q y + (qq a.1 + qq a.2) = Q x + 3
  S : Le → Mat V
  Λ : Le → Mat V
  s : ℝ
  s1 : 1 ≤ s
  hS : Stp (sw^2) (fun _ => Λ) (fun _ => Λ) S s
  b : L2 → Φ → ℝ
  y : List Le → Le → V → ℝ
namespace Front
variable (F : Front V Φ)
abbrev W := dbl (F.sw^2)
def Pr (c : Z4) (h : G2) : Mat Φ := diagonal fun x => if F.Q x + (h.1 + h.2) = c then 1 else 0
def gF (c) (h0 h : G2) (s) := (if h = h0 then 1 else 0 : ℝ) • (diagonal (fun x => √(F.wR s x)) * F.Pr c h)
def ΛΛ (_ : G2) := gk F.Λ F.Λ
def pi (g : G2 → L2 → Mat R) (n) (X : List L2 → Matrix R Φ ℝ) (c) (h : G2) := ∑ w ∈ words n, ∑ p, wn F.W w p *
  ∑ x, (if F.Q x + (h.1 + h.2) = c then F.wL p x else 0) * sq2 (g (h - fx2 (w++[p])) (w.headD p) *ᵥ (X (w++[p]))ᵀ x)
def HS (g : Z4 → G2 → L2 → Mat R) (n X) (η : ℝ) := 0 ≤ η ∧ ∀ c, ∑ h, F.pi (g c) n X (c + 3*(n+1)) h ≤ η^2
def yy (w : List L2) (s : L2) (a : V × V) := F.y (w.map (·.1)) s.1 a.1 * F.y (w.map (·.2)) s.2 a.2
end Front
def gg (g : Z4 → Le → Mat V) (h0 h : G2) := gk (g (h.1-h0.1)) (g (h.2-h0.2))
def Rm (s f : ℝ) (B : ℕ → ℝ) (t d : ℕ) := ∑ i ∈ range t, (s*s)^i * (f * B (d-i-5))
structure Strip (F : Front V Φ) where
  (Y Ys : List L2 → Matrix (V × V) Φ ℝ)
  Yu : ℕ → List L2 → Matrix (V × V) Φ ℝ
  N : List L2 → Matrix Φ (V × V) ℝ
  (M0 M1 : Le → Mat V)
  gn : ℕ → Z4 → Le → Mat V
  (f fs fe η K : ℝ)
  (fu n kb B : ℕ → ℝ)
  hY : Yu 4 = pre M0 (pre M1 Ys)
  hF : F.HS (fun _ => F.ΛΛ) 4 (post Y F.C - pre F.S Y) f
  hD : F.HS (fun _ => F.ΛΛ) 3 (Ys - Y) fs
  hU : ∀ j < 4, ∀ h, F.HS (fun _ => gg (gn 0) h) (j+2) (post (Yu j) F.C - Yu (j+1)) (fu j)
  hO : ∀ h, F.HS (F.gF · h) 3 (fun w => wp F.C w - N (w.take 2) * Yu 0 (w.drop 2)) η
  hK : ∀ h, F.HS (F.gF · h) 3 (wp F.C) K
  hN : ∀ c h0 h s v, ∑ w ∈ words 2, wn F.W w s * sq2 (F.gF c h0 (h - fx2 w) (w.headD s) *ᵥ N w *ᵥ v) ≤ sq2 (gg (gn 0) h0 h s *ᵥ v)
  hM : ∀ i < 8, Stp (F.sw^2) (gn i) (gn (i+1)) (if i = 0 then M0 else if i = 1 then M1 else F.S) 1
  hn : ∀ t < 7, Leq (gn (t+2)) F.Λ (n t)
  hb : ∀ j < 4, 0 ≤ kb j ∧ ∀ c h, ∑ s, ∑ w ∈ words j, wn F.W w s * sq2 (F.gF c h h (w.headD s) *ᵥ wp F.C w *ᵥ F.b s) ≤ kb j^2
  hE : 0 ≤ fe ∧ ∀ c, ∑ s, ∑ h, ∑ w ∈ words 4, wn F.W w s * sq2 (gk F.Λ F.Λ (w.headD s) *ᵥ (Ys w *ᵥ F.Pr c h *ᵥ F.b s - F.yy w s)) ≤ fe^2
  B0 : ∀ d, 0 ≤ B d
  Bz : B 0 = 0
  Bb : ∀ j < 4, kb j ≤ B (28+j) ∧ K * kb j ≤ B (32+j)
  hB : ∀ d, η * B (d-4) + (∑ j ∈ range 4, fu j * B (d-2-(j+2+1)) + (n 0 * n 0 * (fs * B (d-2-2-4) + Rm F.s f B ((d-4)%32) (d-2-2)) +
    if 4 ≤ d ∧ d < 36 then (n (min (d-4) 6) * F.s^(d-10))^2 else 0)) ≤ B d
end Tet

end
end

section -- T.Mix

/-! Two facing chains forget their state and height over 24 sites. -/
noncomputable section
namespace Tet
open Finset Matrix Kronecker
open scoped Matrix.Norms.Frobenius MatrixOrder
section
variable {R : Type} [NormedRing R] {A P L : R} {e k η p : ℝ}
theorem nm {a b : ℝ} (h : ‖A‖ ≤ a) (k : ‖P‖ ≤ b) : ‖A*P‖ ≤ a*b := norm_mul_le_of_le h k
theorem fixL (h : ‖L*A-L‖ ≤ e) (a : ‖A‖ ≤ k) (n) : ‖L*A^n-L‖ ≤ e * ∑ i ∈ range n, k^i := by
  induction n with
  --> ⊢ ‖L * A ^ 0 - L‖ ≤ e * ∑ i ∈ range 0, k ^ i
  | zero => simp
  --> ih : ‖L * A ^ n - L‖ ≤ e * ∑ i ∈ range n, k ^ i
  --> ⊢ ‖L * A ^ (n + 1) - L‖ ≤ e * ∑ i ∈ range (n + 1), k ^ i
  | succ n ih => convert! norm_add_le_of_le (nm ih a) h using 1; congr 1; noncomm_ring [pow_succ]; rw [geom_sum_succ]; /-> ⊢ e * (k * ∑ i ∈ range n, k ^ i + 1) = e * ((∑ i ∈ range n, k ^ i) * k) + e -/ ring
theorem fixR (h : ‖A*L-L‖ ≤ e) (a : ‖A‖ ≤ k) (n) : ‖A^n*L-L‖ ≤ e * ∑ i ∈ range n, k^i := fixL (R := Rᵐᵒᵖ) (A := .op A) (L := .op L) h a n
theorem pow_near (h : ‖A-P‖ ≤ 0.045) (a : ‖A‖ ≤ 1.2) (l : ‖P*(A-P)‖ ≤ 1e-10) (r : ‖A*P-P‖ ≤ 1e-10) : ‖A^6-P‖ ≤ 0.97e-8 := by
  have s {n e} (k : ‖A^n-P‖ ≤ e) := (congrArg norm (by noncomm_ring [pow_succ] : A^(n+1)-P = (A^n-P)*(A-P) + P*(A-P) + (A^n*P-P))).trans_le
    (norm_add_le_of_le (norm_add_le_of_le (nm k h) l) (fixR r a n))
  --> s : ∀ {n : ℕ} {e : ℝ}, ‖A ^ n - P‖ ≤ e → ‖A ^ (n + 1) - P‖ ≤ e * 45e-3 + 1e-10 + 1e-10 * ∑ i ∈ range n, 1.2 ^ i
  exact (s (s (s (s (s (n := 1) (e := 0.045) (by rwa [pow_one])))))).trans (by norm_num [sum_range_succ])
end
variable {A V U : Type} [Fintype A] [Fintype V] [Fintype U] [DecidableEq V]
theorem norm_hs (M : Matrix V U ℝ) : ‖M‖ = √(hs M) := by simp [frobenius_norm_def, hs, Real.sqrt_eq_rpow]
theorem norm_le_hs {M : Matrix V U ℝ} {b} (h : hs M ≤ b^2) (p : 0 ≤ b := by norm_num) : ‖M‖ ≤ b := norm_hs M ▸ Real.sqrt_le_iff.2 ⟨p, h⟩
theorem hs_le_norm {M : Matrix V U ℝ} {b} (h : ‖M‖ ≤ b) : hs M ≤ b^2 := (Real.sqrt_le_iff.1 (norm_hs M ▸ h)).2
theorem sq2_le (M : Matrix A U ℝ) (v) : sq2 (M *ᵥ v) ≤ hs M * sq2 v := by
  rw [hs, Finset.sum_mul]; /-> ⊢ sq2 (M *ᵥ v) ≤ ∑ i, (∑ j, M i j ^ 2) * sq2 v -/ exact sum_le_sum fun _ _ => sum_mul_sq_le_sq_mul_sq ..
theorem sq2_gram (M : Matrix A U ℝ) (v) : sq2 (M *ᵥ v) = ∑ i, ∑ j, v i * (Mᵀ*M) i j * v j := by
  simp only [sq2, mulVec, dotProduct, sq, sum_mul_sum]; simp only [mul_apply, Finset.mul_sum, Finset.sum_mul]; perm 2 0 0; simp; /-> x✝⁵ : A;  x✝⁴ : x✝⁵ ∈ univ;  x✝³ : U;  x✝² : x✝³ ∈ univ;  x✝¹ : U;  x✝ : x✝¹ ∈ univ  ⊢ M x✝⁵ x✝³ * v x✝³ * (M x✝⁵ x✝¹ * v x✝¹) = v x✝³ * (M x✝⁵ x✝³ * M x✝⁵ x✝¹) * v x✝¹ -/ ring
theorem fac (M : Mat V) (s : ∀ i j, M i j = M j i) (p : ∀ v : V → ℝ, 0 ≤ ∑ i, ∑ j, v i * M i j * v j) : ∃ F : Mat V, Fᵀ*F = M := by
  have : M.PosSemidef := .of_dotProduct_mulVec_nonneg (by ext; apply s) (by simpa [dotProduct, mulVec, Finset.mul_sum, mul_assoc] using p)
  obtain ⟨F, h⟩ := CStarAlgebra.nonneg_iff_eq_star_mul_self.1 this.nonneg; /-> F : Matrix V V ℝ;  h : M = star F * F -/ exact ⟨F, h.symm⟩
theorem sum_wp {R : Type} [Ring R] (M : A → R) (n) : ∑ w ∈ words n, (w.map M).prod = (∑ a, M a)^n := by
  induction n <;> simp [sum_wcons, ← sum_mul_sum, pow_succ', *]
def cs4 (j : Z4) : ℤ := if j = 0 then 1 else if j = 2 then -1 else 0
def Tw (M : Le → Mat V) (n) (c : Z4 → ℝ) := ∑ w ∈ words n, c (fx w) • wp M w
def Gap (M : Le → Mat V) (j) := hs (Tw M 4 (cs4 <| j * ·)) + hs (Tw M 4 (cs4 <| j * · + 3)) ≤ (if j = 2 then 0.075 else 0.072)^2
theorem flux_mix {M : Le → Mat V} {P} (h0 : ‖(∑ a, M a)^24 - P‖ ≤ 2e-8) (H : ∀ j ≠ 0, Gap M j) (h) :
    hs ((4⁻¹ : ℝ) • P - Tw M 24 (if · = h then 1 else 0)) ≤ 12e-8^2 := by
  let c : Mat V →ₐ[ℝ] Matrix V V ℂ := (Algebra.ofId ℝ ℂ).mapMatrix
  have cn M : ‖c M‖ = ‖M‖ := frobenius_norm_map_eq _ _ (by simp)
  let g j : GaussianInt := ⟨cs4 j, cs4 (j+3)⟩
  have g1 : ∀ a b, g (a+b) = g a * g b ∧ g 0 = 1 := by decide +kernel
  have g2 : ∀ a b, ∑ j, g (-j*a) * g (j*b) = if b = a then 4 else 0 := by decide +kernel
  have g3 j : ‖(g j : ℂ)‖ = 1 := by rw [Complex.norm_def, ← GaussianInt.intCast_real_norm, (by decide +kernel : ∀ j, (g j).norm = 1)]; /-> ⊢ √↑1 = 1 -/ simp
  let E j := ∑ a, (g (j*qq a) : ℂ) • c (M a)
  have e j n : E j ^ n = ∑ w ∈ words n, (g (j*fx w) : ℂ) • c (wp M w) := by
    rw [← sum_wp]; congr 1; ext1 w; /-> w : List Le  ⊢ (List.map (fun a => GaussianInt.toComplex (g (j * qq a)) • c (M a)) w).prod = … -/ induction w <;> simp [wp, mul_add, smul_smul, g1 0 0, *, mul_comm (g (j*fx _) : ℂ)]
  have b j : ‖(if j = 0 then c P else 0) - E j^24‖ ≤ 14e-8 - (if j = 0 then 12e-8 else 0) + if j = 2 then 4e-8 else 0 := by
    by_cases z : j = 0; refine le_trans (b := 2e-8) ?_ (by rw [if_pos z]; split <;> norm_num); /-> z : j = 0  ⊢ ‖(if j = 0 then c P else 0) - E j ^ 24‖ ≤ 2e-8 -/ simpa [E, z, g1 0 0, ← cn, norm_sub_rev] using h0
    --> z : ¬j = 0
    have : ‖E j^4‖ ≤ if j = 2 then 0.075 else 0.072 := by
      rw [e, frobenius_norm_def, ← Real.sqrt_eq_rpow]; refine Real.sqrt_le_iff.2 ⟨by positivity, le_trans (le_of_eq ?_) (H j z)⟩
      --> ⊢ ∑ i, ∑ j_1, ‖(∑ w ∈ words 4, GaussianInt.toComplex (g (j * fx w)) • c (wp M w)) i j_1‖ ^ 2 = hs (Tw M 4 fun x => ↑(cs4 (j * x))) + hs (Tw M 4 fun x => ↑(cs4 (j * x + 3)))
      simp only [Real.rpow_two, Complex.sq_norm, Complex.normSq_apply]; /-> ⊢ ∑ x, ∑ j_1, ((… x j_1).re * ((∑ w ∈ words 4, GaussianInt.toComplex (g (j * fx w)) • c (wp M w)) x j_1).re + ((∑ w ∈ words 4, GaussianInt.toComplex (g (j * fx w)) • c (wp M w)) x j_1).im * ((∑ w ∈ words 4, GaussianInt.toComplex (g (j * fx w)) • c (wp M w)) x j_1).im) = … -/ simp [hs, sq, sum_add_distrib, Tw, Matrix.sum_apply, c, g]
    grw [if_neg z, if_neg z, zero_sub, norm_neg, pow_mul _ 4 6, norm_pow_le' _ (by simp), this]; /-> ⊢ (if j = 2 then 75e-3 else 72e-3) ^ 6 ≤ 14e-8 - 0 + if j = 2 then 4e-8 else 0 -/ split <;> norm_num
  have : (4:ℝ) • c ((4⁻¹ : ℝ) • P - Tw M 24 (if · = h then 1 else 0)) = ∑ j, (g (-j*h) : ℂ) • ((if j = 0 then c P else 0) - E j^24) := by
    simp only [smul_sub, e, sum_sub_distrib, smul_sum, map_sub, Tw, map_sum]; congr 1; /-> ⊢ 4 • c (4⁻¹ • P) = ∑ x, GaussianInt.toComplex (g (-x * h)) • if x = 0 then c P else 0 -/ simp [g1 0 0]
    --> ⊢ ∑ x ∈ words 24, 4 • c ((if fx x = h then 1 else 0) • wp M x) = ∑ x, ∑ x_1 ∈ words 24, GaussianInt.toComplex (g (-x * h)) • GaussianInt.toComplex (g (x * fx x_1)) • c (wp M x_1)
    rw [sum_comm]; perm 0; simp only [smul_smul, ← sum_smul, ← map_mul, ← map_sum, g2]; /-> x✝¹ : List Le;  x✝ : x✝¹ ∈ words 24  ⊢ 4 • c ((if fx x✝¹ = h then 1 else 0) • wp M x✝¹) = GaussianInt.toComplex (if fx x✝¹ = h then 4 else 0) • c (wp M x✝¹) -/ split <;> simp [map_ofNat, ofNat_smul_eq_nsmul]
  have k := (congrArg norm this).trans_le (norm_sum_le_of_le _ fun j _ => (b j).trans' (by rw [norm_smul, g3, one_mul]))
  --> k : ‖4 • c (4⁻¹ • P - Tw M 24 fun x => if x = h then 1 else 0)‖ ≤ ∑ b, ((14e-8 - if b = 0 then 12e-8 else 0) + if b = 2 then 4e-8 else 0)
  rw [norm_smul, cn] at k; /-> k : ‖4‖ * ‖4⁻¹ • P - …‖ ≤ … -/ exact hs_le_norm (by simp [sum_add_distrib, -map_sub] at k; /-> k : 4 * ‖4⁻¹ • P - Tw M 24 fun x => if x = h then 1 else 0‖ ≤ 4 * 14e-8 - 12e-8 + 4e-8  ⊢ ‖4⁻¹ • P - Tw M 24 fun x => if x = h then 1 else 0‖ ≤ 12e-8 -/ linarith)
structure Eig (M : Le → Mat V) (l r : V → ℝ) : Prop where
  E : hs (∑ a, M a) ≤ 18^2
  n : sq2 l ≤ 1.05^2 ∧ sq2 r ≤ 1.05^2 ∧ |l ⬝ᵥ r - 1| ≤ 1e-11
  e : sq2 (l ᵥ* (∑ a, M a) - l) ≤ 2e-15^2 ∧ sq2 ((∑ a, M a) *ᵥ r - r) ≤ 2e-15^2
  g0 : hs ((∑ a, M a)^4 - vecMulVec r l) ≤ 0.045^2
  g : ∀ j ≠ 0, Gap M j
theorem Eig.out [Zero V] {M : Le → Mat V} {l r} (H : Eig M l r) : let z := l ᵥ* (∑ a, M a)^8 ⬝ᵥ r
    |z-1| ≤ 1e-10 ∧ sq2 (l ᵥ* (∑ a, M a)^7 - l) ≤ 2e-11^2 ∧ ∀ h, hs ((4⁻¹ : ℝ) • z⁻¹ • vecMulVec r l - Tw M 24 (if · = h then 1 else 0)) ≤ 12e-8^2 := by
  obtain ⟨hE, ⟨nl, nr, lr⟩, ⟨el, er⟩, g0, g⟩ := H
  --> hE : hs (∑ a, M a) ≤ 18 ^ 2;  g0 : hs ((∑ a, M a) ^ 4 - vecMulVec r l) ≤ 45e-3 ^ 2
  --> g : ∀ (j : Z4), j ≠ 0 → Gap M j;  nl : sq2 l ≤ 1.05 ^ 2;  nr : sq2 r ≤ 1.05 ^ 2
  --> lr : |l ⬝ᵥ r - 1| ≤ 1e-11;  el : sq2 (l ᵥ* ∑ a, M a - l) ≤ 2e-15 ^ 2
  --> er : sq2 ((∑ a, M a) *ᵥ r - r) ≤ 2e-15 ^ 2
  set E := ∑ a, M a; intro z
  --> z : ℝ  ⊢ |z - 1| ≤ 1e-10 ∧ sq2 (l ᵥ* E ^ 7 - l) ≤ 2e-11 ^ 2 ∧ …
  have nv (a b : V → ℝ) : hs (vecMulVec a b) = sq2 a * sq2 b := by simp [hs, sq2, vecMulVec, sum_mul_sum, mul_pow]
  have v {a b : V → ℝ} {x y} (h : sq2 a ≤ x^2) (k : sq2 b ≤ y^2) : ‖vecMulVec a b‖ ≤ |x*y| := norm_le_hs (by grw [nv, h, k, sq_abs, mul_pow]; simp) (abs_nonneg _)
  have nE := norm_le_hs hE; have nD := norm_le_hs g0
  --> nE : ‖E‖ ≤ 18;  nD : ‖E ^ 4 - vecMulVec r l‖ ≤ 45e-3
  have nA : ‖E^4‖ ≤ 1.2 := by grw [norm_le_insert' _ (vecMulVec r l), nD, v nr nl]; /-> ⊢ |1.05 * 1.05| + 45e-3 ≤ 1.2 -/ norm_num
  have o : sq2 (Pi.single (0:V) 1) = 1^2 := by simp [sq2, Pi.single_apply]
  have e1 := v o.le el; have e2 := v nr el; have e3 := v er nl
  --> e1 : ‖vecMulVec (Pi.single 0 1) (l ᵥ* E - l)‖ ≤ |1 * 2e-15|
  --> e2 : ‖vecMulVec r (l ᵥ* E - l)‖ ≤ |1.05 * 2e-15|;  e3 : ‖vecMulVec (E *ᵥ r - r) l‖ ≤ |2e-15 * 1.05|
  rw [vecMulVec_sub, ← vecMulVec_mul] at e1 e2; rw [sub_vecMulVec, ← mul_vecMulVec] at e3
  --> e1 : ‖vecMulVec (Pi.single 0 1) l * E - vecMulVec (Pi.single 0 1) l‖ ≤ |1 * 2e-15|
  --> e2 : ‖vecMulVec r l * E - vecMulVec r l‖ ≤ |1.05 * 2e-15|
  --> e3 : ‖E * vecMulVec r l - vecMulVec r l‖ ≤ |2e-15 * 1.05|
  have e n := hs_le_norm (norm_add_le_of_le (nm (fixL e1 nE n) nA) (fixL e1 nE 4))
  --> e : ∀ (n : ℕ), hs ((vecMulVec (Pi.single 0 1) l * E ^ n - vecMulVec (Pi.single 0 1) l) * E ^ 4 + (vecMulVec (Pi.single 0 1) l * E ^ 4 - vecMulVec (Pi.single 0 1) l)) ≤ ((|1 * 2e-15| * ∑ i ∈ range n, 18 ^ i) * 1.2 + |1 * 2e-15| * ∑ i ∈ range 4, 18 ^ i) ^ 2
  simp only [sub_mul, sub_add_sub_cancel, mul_assoc, ← pow_add] at e; simp only [vecMulVec_mul, ← vecMulVec_sub, nv, o, one_pow, one_mul] at e
  --> e : ∀ (n : ℕ), sq2 (l ᵥ* E ^ (n + 4) - l) ≤ (|2e-15| * ((∑ i ∈ range n, 18 ^ i) * 1.2) + |2e-15| * ∑ i ∈ range 4, 18 ^ i) ^ 2
  have hz : |z-1| ≤ 1e-10 := by
    have : |(l ᵥ* E^8 - l) ⬝ᵥ r| ≤ 5e-11*1.05 := cs_le (by norm_num) (by norm_num) ((e 4).trans (by norm_num [sum_range_succ])) nr
    rw [sub_dotProduct] at this; grw [abs_sub_le _ (l ⬝ᵥ r), lr, this]; /-> this : |l ᵥ* E ^ 8 ⬝ᵥ r - l ⬝ᵥ r| ≤ 5e-11 * 1.05  ⊢ 5e-11 * 1.05 + 1e-11 ≤ 1e-10 -/ norm_num
  refine ⟨hz, (e 3).trans (by norm_num [sum_range_succ]), flux_mix ?_ g⟩
  --> ⊢ ‖(∑ a, M a) ^ 24 - z⁻¹ • vecMulVec r l‖ ≤ 2e-8
  have z1 : 0.5 ≤ z := by linarith [abs_le.1 hz]
  have := pow_near nD nA (by
    --> ⊢ ‖vecMulVec r l * (E ^ 4 - vecMulVec r l)‖ ≤ 1e-10
    grw [mul_sub, norm_sub_le_norm_sub_add_norm_sub _ (vecMulVec r l), fixL e2 nE, norm_sub_rev, vecMulVec_mul_vecMulVec, vecMulVec_smul,
      show ∀ (c : ℝ) (P : Mat V), c • P - P = (c-1) • P by simp [sub_smul], norm_smul, Real.norm_eq_abs, lr, v nr nl]; /-> ⊢ |1.05 * 2e-15| * ∑ i ∈ range 4, 18 ^ i + 1e-11 * |1.05 * 1.05| ≤ 1e-10 -/ norm_num [sum_range_succ])
    ((fixR e3 nE 4).trans (by norm_num [sum_range_succ]))
  --> this : ‖(E ^ 4) ^ 6 - vecMulVec r l‖ ≤ 97e-10
  grw [norm_sub_le_norm_sub_add_norm_sub _ (vecMulVec r l), pow_mul _ 4 6, this, show ∀ P : Mat V, P - z⁻¹ • P = ((z-1)/z) • P by intro; match_scalars; /-> ⊢ 1 - z⁻¹ * 1 = (z - 1) / z * 1 -/ grind,
    norm_smul, Real.norm_eq_abs, abs_div, hz, ← le_abs_self z, ← z1, v nr nl]; /-> ⊢ 97e-10 + 1e-10 / 0.5 * |1.05 * 1.05| ≤ 2e-8 -/ norm_num

theorem bond_ex {S : Type} [Fintype S] (g : Bool → S → Mat V) (l : V × V → ℝ) (ρ : Bool → S → Matrix A V ℝ) {k} (hk : 1 ≤ k)
    (hl : ∀ s u v, 0 ≤ sq2 (g false s *ᵥ u) + sq2 (g true s *ᵥ v) + 2 * ∑ a, u a.1 * l a * v a.2) (hr : ∀ d, ∑ s, ∑ j, sq2 (g d s *ᵥ ρ d s j) ≤ k^2)
    (o : ∑ b : S × V × V, (∑ j, ρ false b.1 j b.2.1 * ρ true b.1 j b.2.2) * l b.2 = 1) :
    ∃ B : Bond S V, B.g = g ∧ B.k = k ∧ ∀ b, pair B.l b = l b.2 ∧ pair B.r b = ∑ j, ρ false b.1 j b.2.1 * ρ true b.1 j b.2.2 := by
  let i (d : Bool) (a : V) : V ⊕ V := if d then .inr a else .inl a
  have e (F : Mat (V ⊕ V)) d c : (F.submatrix id (i d))ᵀ * F.submatrix id (i c) = (Fᵀ*F).submatrix (i d) (i c) := rfl
  choose L hL using fun s => fac (fromBlocks ((g false s)ᵀ * g false s) (of l.curry) (of l.curry)ᵀ ((g true s)ᵀ * g true s)) (by simp [mul_apply, mul_comm]) fun v => by
    --> s : S;  v : V ⊕ V → ℝ
    --> ⊢ 0 ≤ ∑ i, ∑ j, v i * fromBlocks ((g false s)ᵀ * g false s) (of (Function.curry l)) (of (Function.curry l))ᵀ ((g true s)ᵀ * g true s) i j * v j
    have := hl s (v <| .inl ·) (v <| .inr ·); simp [sq2_gram, sum_add_distrib, Fintype.sum_prod_type] at this ⊢
    --> this : 0 ≤ ∑ i, ∑ j, v (Sum.inl i) * ((g false s)ᵀ * g false s) i j * v (Sum.inl j) + ∑ i, ∑ j, v (Sum.inr i) * ((g true s)ᵀ * g true s) i j * v (Sum.inr j) + 2 * ∑ x, ∑ x_1, v (Sum.inl x) * l (x, x_1) * v (Sum.inr x_1)
    --> ⊢ 0 ≤ ∑ a₁, ∑ a₁_1, v (Sum.inl a₁) * ((g false s)ᵀ * g false s) a₁ a₁_1 * v (Sum.inl a₁_1) + ∑ a₂, ∑ a₁, v (Sum.inr a₂) * l (a₁, a₂) * v (Sum.inl a₁) + (∑ a₁, ∑ a₂, v (Sum.inl a₁) * l (a₁, a₂) * v (Sum.inr a₂) + ∑ a₂, ∑ a₂_1, v (Sum.inr a₂) * ((g true s)ᵀ * g true s) a₂ a₂_1 * v (Sum.inr a₂_1))
    linarith [show ∑ a, ∑ b, v (.inr a) * l (b,a) * v (.inl b) = ∑ a, ∑ b, v (.inl a) * l (a,b) * v (.inr b) by perm 1 0; /-> x✝³ : V;  x✝² : x✝³ ∈ univ;  x✝¹ : V;  x✝ : x✝¹ ∈ univ  ⊢ v (Sum.inr x✝³) * l (x✝¹, x✝³) * v (Sum.inl x✝¹) = v (Sum.inl x✝¹) * l (x✝¹, x✝³) * v (Sum.inr x✝³) -/ ring]
  --> L : S → Mat (V ⊕ V)
  --> hL : ∀ (s : S), (L s)ᵀ * L s = fromBlocks ((g false s)ᵀ * g false s) (of (Function.curry l)) (of (Function.curry l))ᵀ ((g true s)ᵀ * g true s)
  choose R hR using fun s => fac ((fromCols (ρ false s) (ρ true s))ᵀ * fromCols (ρ false s) (ρ true s)) (by simp [mul_apply, mul_comm]) fun v => by rw [← sq2_gram]; /-> s : S;  v : V ⊕ V → ℝ  ⊢ 0 ≤ sq2 ((ρ false s).fromCols (ρ true s) *ᵥ v) -/ simp
  --> R : S → Mat (V ⊕ V)
  --> hR : ∀ (s : S), (R s)ᵀ * R s = ((ρ false s).fromCols (ρ true s))ᵀ * (ρ false s).fromCols (ρ true s)
  have p (F : S → Mat (V ⊕ V)) b : pair (fun d s => (F s).submatrix id (i d)) b = ((F b.1)ᵀ * F b.1) (.inl b.2.1) (.inr b.2.2) := rfl
  refine ⟨⟨g, fun d s => (L s).submatrix id (i d), fun d s => (R s).submatrix id (i d), k, hk, fun d s v => ?_, fun d => le_trans ?_ (hr d), ?_⟩, rfl, rfl, fun b => ?_⟩
  --> d : Bool;  s : S;  v : V → ℝ  ⊢ sq2 (submatrix (L s) id (i d) *ᵥ v) ≤ sq2 (g d s *ᵥ v)
  · rw [sq2_gram, sq2_gram, e, hL]; /-> ⊢ ∑ i_1, ∑ j, v i_1 * (fromBlocks ((g false s)ᵀ * g false s) (of (Function.curry l)) (of (Function.curry l))ᵀ ((g true s)ᵀ * g true s)).submatrix (i d) (i d) i_1 j * v j ≤ ∑ i, ∑ j, v i * ((g d s)ᵀ * g d s) i j * v j -/ cases d <;> rfl
  --> d : Bool  ⊢ ∑ s, ∑ j, sq2 (g d s *ᵥ submatrix (R s) id (i d) j) ≤ ∑ s, ∑ j, sq2 (g d s *ᵥ ρ d s j)
  · gcongr 1; rw [← hs_mul', ← hs_mul', hs_mul, hs_mul]; simp only [sq2_gram, e, hR]; /-> s : S;  a✝ : s ∈ univ  ⊢ ∑ x, ∑ x_1, ∑ x_2, (g d s)ᵀᵀ x x_1 * (((ρ false s).fromCols (ρ true s))ᵀ * (ρ false s).fromCols (ρ true s)).submatrix (i d) (i d) x_1 x_2 * (g d s)ᵀᵀ x x_2 ≤ ∑ x, ∑ i, ∑ j, (g d s)ᵀᵀ x i * ((ρ d s)ᵀ * ρ d s) i j * (g d s)ᵀᵀ x j -/ cases d <;> rfl
  --> ⊢ ∑ b, pair (fun d s => submatrix (R s) id (i d)) b * pair (fun d s => submatrix (L s) id (i d)) b = 1
  all_goals simp only [p, hL, hR]
  --> ⊢ ∑ x, (((ρ false x.1).fromCols (ρ true x.1))ᵀ * (ρ false x.1).fromCols (ρ true x.1)) (Sum.inl x.2.1) (Sum.inr x.2.2) * fromBlocks ((g false x.1)ᵀ * g false x.1) (of (Function.curry l)) (of (Function.curry l))ᵀ ((g true x.1)ᵀ * g true x.1) (Sum.inl x.2.1) (Sum.inr x.2.2) = 1
  exacts [o, ⟨rfl, rfl⟩]
end Tet

end
end

section -- T.Renew

/-! The renewal expansion of a strip. -/
noncomputable section
namespace Tet
open Finset Matrix Kronecker
variable {V Φ R T ι : Type} [Fintype V] [DecidableEq V] [Zero V] [Fintype Φ] [DecidableEq Φ] [Fintype R] [Fintype T]
abbrev S2 (V : Type) := ℕ → St V × St V
def g2 (g : G2 → L2 → Mat R) (σ : St V × St V) := g (h2 σ) (l2 σ)
def rg (σ : St V) : ℝ := if σ.2.2 = none then 1 else 0
theorem sum_rg2 (f : L2 → G2 → ℝ) : ∑ σ : St V × St V, (rg σ.1 * rg σ.2)^2 * f (l2 σ) (h2 σ) = ∑ s, ∑ h, f s h := by
  simp [Fintype.sum_prod_type, rg, l2, h2]; /-> ⊢ ∑ x, ∑ x_1, ∑ x_2, ∑ x_3, f (x, x_2) (x_1, x_3) = ∑ x, ∑ y, ∑ x_1, ∑ y_1, f (x, y) (x_1, y_1) -/ perm 0 1
namespace Front
variable (F : Front V Φ) (M : ℕ) {x n r r' : ℕ} {k : S2 V}
def L (n x : ℕ) (Y : List L2 → Matrix R T ℝ) (k : S2 V) := lf l2 (dbl (lk F.sw)) k x n Y
def P (x : ℕ) (k : S2 V) := F.Pr (3*x) (h2 (k x))
def en (n x : ℕ) (v : List L2 → L2 → G2 → R → ℝ) (k : S2 V) : Matrix R (V × V) ℝ := cp (St V × St V) 27 •
  cl (Om (dbl (lk F.sw)) k x n • (rg (k (x+n)).1 * rg (k (x+n)).2) • v (wd l2 k x n) (l2 (k (x+n))) (h2 (k (x+n))))
def U (x k) := F.en (32*M+4-x) x (fun w s h => wp F.C w *ᵥ F.Pr 0 h *ᵥ F.b s) k
theorem L_en (Y : List L2 → Matrix R T ℝ) (j v) : F.L n x Y k * F.en j (x+n) v k = F.en (n+j) x (fun w s h => Y (w.take n) *ᵥ v (w.drop n) s h) k := by
  simp only [en, L, Matrix.mul_smul, mul_cl]; simp [lf, wd_add, Om_add, add_assoc, mulVec_smul, smul_mulVec, smul_smul]; ring_nf
theorem U_eq (n) (h : x+n ≤ 32*M+4) : F.U M x k = F.L n x (wp F.C) k * F.U M (x+n) k := by
  rw [U, U, L_en]; congr 1; omega; /-> ⊢ (fun w s h => wp F.C w *ᵥ F.Pr 0 h *ᵥ F.b s) = fun w s h => wp F.C (List.take n w) *ᵥ wp F.C (List.drop n w) *ᵥ F.Pr 0 h *ᵥ F.b s -/ simp [wp, ← mul_assoc]
theorem Pr_wp (w c h) : F.Pr c h * wp F.C w = wp F.C w * F.Pr (c + 3*w.length) (h + fx2 w) := by
  induction w generalizing c h with
  --> ⊢ F.Pr c h * wp F.C [] = wp F.C [] * F.Pr (c + 3 * ↑[].length) (h + fx2 [])
  | nil => simp [wp, fx2]
  | cons a w ih =>
    --> a : L2
    --> ih : ∀ (c : Z4) (h : G2), F.Pr c h * wp F.C w = wp F.C w * F.Pr (c + 3 * ↑w.length) (h + fx2 w)
    --> ⊢ F.Pr c h * wp F.C (a :: w) = wp F.C (a :: w) * F.Pr (c + 3 * ↑(a :: w).length) (h + fx2 (a :: w))
    have : F.Pr c h * F.C a = F.C a * F.Pr (c+3) (h + q2 a) := by ext x y; have := F.flux a x y; simp [Pr, q2]; clear ih; /-> x y : Φ;  this : F.C a x y ≠ 0 → F.Q y + (qq a.1 + qq a.2) = F.Q x + 3  ⊢ (if F.Q x + (h.1 + h.2) = c then F.C a x y else 0) = F.C a x y * if F.Q y + (h.1 + qq a.1 + (h.2 + qq a.2)) = c + 3 then 1 else 0 -/ grind
    simp only [wp, List.map_cons, List.prod_cons] at ih ⊢
    --> ih : ∀ (c : Z4) (h : G2), F.Pr c h * (List.map F.C w).prod = (List.map F.C w).prod * …
    --> ⊢ F.Pr c h * (F.C a * (List.map F.C w).prod) = F.C a * (List.map F.C w).prod * …
    rw [← mul_assoc, this, mul_assoc, ih, mul_assoc]; /-> ⊢ F.C a * ((List.map F.C w).prod * F.Pr (c + 3 + 3 * ↑w.length) (h + q2 a + fx2 w)) = F.C a * ((List.map F.C w).prod * …) -/ congr 3 <;> simp [fx2] <;> ring
theorem Om_ht (h : Om (dbl (lk F.sw)) k x n ≠ 0) : h2 (k x) + fx2 (wd l2 k x n) = h2 (k (x+n)) := by
  induction n with
  --> h : Om (dbl (lk F.sw)) k x 0 ≠ 0  ⊢ h2 (k x) + fx2 (wd l2 k x 0) = h2 (k (x + 0))
  | zero => simp [fx2]
  --> ih : Om (dbl (lk F.sw)) k x n ≠ 0 → h2 (k x) + fx2 (wd l2 k x n) = h2 (k (x + n))
  --> h : Om (dbl (lk F.sw)) k x (n + 1) ≠ 0  ⊢ h2 (k x) + fx2 (wd l2 k x (n + 1)) = h2 (k (x + (n + 1)))
  | succ n ih => simp [Om_succ, dbl, lk] at h; have := ih (by tauto); simp [wd_succ, fx2, ← add_assoc] at this ⊢; rw [this]; simp [h2, l2, q2, h]
theorem end0 (h : x+n = 32*M+4) : (3*x + 3*n : Z4) = 0 := by have := congrArg (Nat.cast (R := Z4)) h; push_cast at this; /-> this : ↑x + ↑n = 32 * ↑M + 4 -/ grind
theorem P_U (h : x ≤ 32*M+4) : F.P x k * F.U M x k = F.U M x k := by
  simp only [U, en, Matrix.mul_smul, mul_cl, mulVec_smul, mulVec_mulVec]
  by_cases e : Om (dbl (lk F.sw)) k x (32*M+4-x) = 0; /-> e : Om (dbl (lk F.sw)) k x (32 * M + 4 - x) = 0  ⊢ (long) -/ simp [e]
  --> e : ¬Om (dbl (lk F.sw)) k x (32 * M + 4 - x) = 0  ⊢ (long)
  rw [P, ← mul_assoc, Pr_wp, F.Om_ht e, end0 M (by simp [h]), mul_assoc]; simp +contextual [Pr]
def tG (e : ℕ) : St V × St V → Mat (V × V) := if e ≤ M then g2 F.ΛΛ else fun _ => tg ⊗ₖ tg
theorem en_bd {g b} (v : List L2 → L2 → G2 → R → ℝ) (e : x+n = 32*M+4) (b0 : 0 ≤ b)
    (H : ∑ s, ∑ h, ∑ w ∈ words n, wn F.W w s * sq2 (g (h - fx2 w) (w.headD s) *ᵥ v w s h) ≤ b^2) : Bd id x (32*(M+1)) (g2 g) (F.tG M (M+1)) (F.en n x v) b := by
  rw [show 32*(M+1) = x+n+1+27 by omega]; rw [← sum_rg2 (V := V)] at H
  --> H : ∑ σ, (rg σ.1 * rg σ.2) ^ 2 * ∑ w ∈ words n, wn F.W w (l2 σ) * sq2 (g (h2 σ - fx2 w) (w.headD (l2 σ)) *ᵥ v w (l2 σ) (h2 σ)) ≤ b ^ 2
  --> ⊢ Bd id x (x + n + 1 + 27) (g2 g) (F.tG M (M + 1)) (F.en n x v) b
  refine .fin x n _ (dep_wd _ _ x n fun a w σ => a • (rg σ.1 * rg σ.2) • v w (l2 σ) (h2 σ)) b0
    (by simp [tG, sq2, tg, mulVec, dotProduct, Fintype.sum_prod_type]) _ (fun k => ?_) H
  --> k : ℕ → St V × St V
  --> ⊢ ∑ κ ∈ cyl (Ico x (x + n)) k, sq2 (g2 g (κ x) *ᵥ Om (dbl (lk F.sw)) κ x n • (rg (κ (x + n)).1 * rg (κ (x + n)).2) • v (wd l2 κ x n) (l2 (κ (x + n))) (h2 (κ (x + n)))) = (rg (k (x + n)).1 * rg (k (x + n)).2) ^ 2 * ∑ w ∈ words n, wn F.W w (l2 (k (x + n))) * sq2 (g (h2 (k (x + n)) - fx2 w) (w.headD (l2 (k (x + n)))) *ᵥ v w (l2 (k (x + n))) (h2 (k (x + n))))
  rw [← sum_str2 _ k x n fun w s h => sq2 (g h s *ᵥ v w _ _), Finset.mul_sum]
  --> ⊢ … = ∑ i ∈ cyl (Ico x (x + n)) k, … * (Om (dbl (lk F.sw)) i x n ^ 2 * sq2 (g (h2 (i x)) (l2 (i x)) *ᵥ v (wd l2 i x n) (l2 (k (x + n))) (h2 (k (x + n)))))
  exact sum_congr rfl fun κ h => by simp [mem_cyl.1 h (x+n), mulVec_smul, g2]; /-> κ : ℕ → St V × St V;  h : κ ∈ cyl (Ico x (x + n)) k  ⊢ Om (dbl (lk F.sw)) κ x n ^ 2 * (… * sq2 (g (h2 (κ x)) (l2 (κ x)) *ᵥ v (wd l2 κ x n) (l2 (k (x + n))) (h2 (k (x + n))))) = (rg (k (x + n)).1 * rg (k (x + n)).2) ^ 2 * (Om (dbl (lk F.sw)) κ x n ^ 2 * sq2 (g (h2 (κ x)) (l2 (κ x)) *ᵥ v (wd l2 κ x n) (l2 (k (x + n))) (h2 (k (x + n))))) -/ ring
theorem L_bd {g g' b} {Y : List L2 → Matrix R T ℝ} (b0 : 0 ≤ b)
    (H : ∀ h s v, ∑ w ∈ words n, wn F.W w s * sq2 (g (h - fx2 w) (w.headD s) *ᵥ Y w *ᵥ v) ≤ b^2 * sq2 (g' h s *ᵥ v)) : Bd id x (x+n) (g2 g) (g2 g') (F.L n x Y) b :=
  ⟨by simp, dep_wd _ _ x n fun a w _ => a • Y w, b0, fun k v => by
    --> ⊢ ∑ k ∈ cyl (Ico x (x + n)) k, sq2 (g2 g (id (k x)) *ᵥ F.L n x Y k *ᵥ v) ≤ b ^ 2 * sq2 (g2 g' (id (k (x + n))) *ᵥ v)
    simp only [L, lf, smul_mulVec, mulVec_smul, sq2_smul]; /-> ⊢ ∑ x_1 ∈ cyl (Ico x (x + n)) k, Om (dbl (lk F.sw)) x_1 x n ^ 2 * sq2 (g2 g (id (x_1 x)) *ᵥ Y (wd l2 x_1 x n) *ᵥ v) ≤ … -/ exact (sum_str2 _ k x n fun w s h => sq2 (g h s *ᵥ Y w *ᵥ v)).trans_le (H ..)⟩
theorem sq2_gF (c h0 h s v) : sq2 (F.gF c h0 h s *ᵥ v) = if h = h0 then ∑ x, (if F.Q x + (h.1+h.2) = c then F.wR s x else 0) * v x^2 else 0 := by
  by_cases e : h = h0 <;> simp [gF, e, sq2, Pr, mulVec_diagonal, mul_pow, (F.wLR 0 s _).2.1]
theorem wn0 (w s) : 0 ≤ wn F.W w s := wn_pos _ (fun _ _ => mul_nonneg (sq_nonneg _) (sq_nonneg _)) ..
theorem key {g : Z4 → G2 → L2 → Mat R} {X η e g' b} {Z : S2 V → Matrix Φ T ℝ} (H : F.HS g n X η) (K : ∀ h, Bd id (x+(n+1)) e (g2 (F.gF (3*↑(x+(n+1))) h)) g' Z b) :
    Bd id x e (g2 (g (3*x))) g' (fun k => F.L (n+1) x X k * F.P (x+(n+1)) k * Z k) (η*b) := by
  let c : Z4 := 3*↑(x+(n+1))
  have p0 h : 0 ≤ F.pi (g (3*x)) n X c h := sum_nonneg fun _ _ => sum_nonneg fun p _ => mul_nonneg (F.wn0 ..)
    (sum_nonneg fun x _ => mul_nonneg (ite_nonneg (F.wLR p 0 x).1 le_rfl) (by simp))
  have a : Bd id x (x+(n+1)) (g2 (g (3*x))) (g2 fun h s => √(F.pi (g (3*x)) n X c h) • F.gF c h h s) (fun k => F.L (n+1) x X k * F.P (x+(n+1)) k) 1 := by
    refine ⟨by simp, dep_wd _ _ x _ fun a w σ => a • X w * F.Pr c (h2 σ), zero_le_one, fun k v => ?_⟩
    --> k : ℕ → St V × St V;  v : Φ → ℝ
    --> ⊢ ∑ k ∈ cyl (Ico x (x + (n + 1))) k, sq2 (g2 (g (3 * ↑x)) (id (k x)) *ᵥ (F.L (n + 1) x X k * F.P (x + (n + 1)) k) *ᵥ v) ≤ 1 ^ 2 * sq2 (g2 (fun h s => …) (id (k (x + (n + 1)))) *ᵥ v)
    trans ∑ κ ∈ cyl (Ico x (x+(n+1))) k, Om (dbl (lk F.sw)) κ x (n+1)^2 * sq2 (g (3*x) (h2 (κ x)) (l2 (κ x)) *ᵥ X (wd l2 κ x (n+1)) *ᵥ F.Pr c (h2 (k (x+(n+1)))) *ᵥ v)
    --> ⊢ … ≤ ∑ κ ∈ cyl (Ico x (x + (n + 1))) k, Om (dbl (lk F.sw)) κ x (n + 1) ^ 2 * sq2 (g (3 * ↑x) (h2 (κ x)) (l2 (κ x)) *ᵥ X (wd l2 κ x (n + 1)) *ᵥ F.Pr c (h2 (k (x + (n + 1)))) *ᵥ v)
    · exact sum_le_sum fun κ h => by simp [P, L, lf, mem_cyl.1 h (x+(n+1)), mulVec_smul, smul_mulVec, g2, c]
    --> ⊢ ∑ κ ∈ cyl (Ico x (x + (n + 1))) k, Om (dbl (lk F.sw)) κ x (n + 1) ^ 2 * sq2 (g (3 * ↑x) (h2 (κ x)) (l2 (κ x)) *ᵥ X (wd l2 κ x (n + 1)) *ᵥ F.Pr c (h2 (k (x + (n + 1)))) *ᵥ v) ≤ …
    rw [sum_str2 _ k x _ fun w s h => sq2 (g _ h s *ᵥ X w *ᵥ _), sum_snoc]
    --> ⊢ ∑ v_1 ∈ words n, ∑ a, wn (dbl (F.sw ^ 2)) (v_1 ++ [a]) (l2 (k (x + (n + 1)))) * sq2 (g (3 * ↑x) (h2 (k (x + (n + 1))) - fx2 (v_1 ++ [a])) ((v_1 ++ [a]).headD (l2 (k (x + (n + 1))))) *ᵥ X (v_1 ++ [a]) *ᵥ F.Pr c (h2 (k (x + (n + 1)))) *ᵥ v) ≤ …
    simp only [g2, id, smul_mulVec, sq2_smul, Real.sq_sqrt (p0 _), one_pow, one_mul]
    --> ⊢ … ≤ F.pi (g (3 * ↑x)) n X c (h2 (k (x + (n + 1)))) * sq2 (F.gF c (h2 (k (x + (n + 1)))) (h2 (k (x + (n + 1)))) (l2 (k (x + (n + 1)))) *ᵥ v)
    generalize h2 (k _) = h, l2 (k _) = s
    --> h : G2;  s : L2
    --> ⊢ ∑ v_1 ∈ words n, ∑ a, wn (dbl (F.sw ^ 2)) (v_1 ++ [a]) s * sq2 (g (3 * ↑x) (h - fx2 (v_1 ++ [a])) ((v_1 ++ [a]).headD s) *ᵥ X (v_1 ++ [a]) *ᵥ F.Pr c h *ᵥ v) ≤ F.pi (g (3 * ↑x)) n X c h * sq2 (F.gF c h h s *ᵥ v)
    rw [pi, Finset.sum_mul]; gcongr with w; rw [Finset.sum_mul]; refine sum_le_sum fun p _ => ?_
    --> w : List (Le × Le);  a✝ : w ∈ words n;  p : Le × Le;  x✝ : p ∈ univ
    --> ⊢ wn (dbl (F.sw ^ 2)) (w ++ [p]) s * sq2 (g (3 * ↑x) (h - fx2 (w ++ [p])) ((w ++ [p]).headD s) *ᵥ X (w ++ [p]) *ᵥ F.Pr c h *ᵥ v) ≤ (wn F.W w p * ∑ x_1, (if F.Q x_1 + (h.1 + h.2) = c then F.wL p x_1 else 0) * sq2 (g (3 * ↑x) (h - fx2 (w ++ [p])) (w.headD p) *ᵥ (X (w ++ [p]))ᵀ x_1)) * sq2 (F.gF c h h s *ᵥ v)
    rw [wn_app, mul_assoc, mul_assoc, sq2_gF, if_pos rfl, show (w++[p]).headD s = w.headD p by simp, mulVec_mulVec]
    --> ⊢ wn (dbl (F.sw ^ 2)) w ([p].headD s) * (wn (dbl (F.sw ^ 2)) [p] s * sq2 ((… * X (w ++ [p])) *ᵥ F.Pr c h *ᵥ v)) ≤ wn F.W w p * ((∑ x_1, (if F.Q x_1 + (h.1 + h.2) = c then F.wL p x_1 else 0) * sq2 (g (3 * ↑x) (h - fx2 (w ++ [p])) (w.headD p) *ᵥ (X (w ++ [p]))ᵀ x_1)) * ∑ x, (if F.Q x + (h.1 + h.2) = c then F.wR s x else 0) * v x ^ 2)
    refine mul_le_mul_of_nonneg_left ?_ (F.wn0 ..)
    --> ⊢ wn (dbl (F.sw ^ 2)) [p] s * … ≤ … * …
    conv_rhs => enter [1]; simp only [sq2, Finset.mul_sum]; rw [sum_comm]
    --> ⊢ … ≤ (∑ y, ∑ x_1, … * … y ^ 2) * …
    rw [sq2, Finset.mul_sum, Finset.sum_mul]; refine sum_le_sum fun a _ => ?_
    --> a : R;  x✝ : a ∈ univ  ⊢ wn (dbl (F.sw ^ 2)) [p] s * … a ^ 2 ≤ (∑ x_1, … * … a ^ 2) * …
    rw [← Real.sq_sqrt (F.wn0 ..), ← mul_pow, mulVec, dotProduct, Finset.mul_sum]
    --> ⊢ (∑ i, √(wn F.W [p] s) * (… a i * (F.Pr c h *ᵥ v) i)) ^ 2 ≤ …
    refine sum_sq_le_sum_mul_sum_of_sq_le_mul _ ?_ ?_ ?_ <;> intro y _ <;> obtain ⟨w1, w2, w3⟩ := F.wLR p s y
    --> y : Φ;  a✝ : y ∈ univ;  w1 : 0 ≤ F.wL p y;  w2 : 0 ≤ F.wR s y
    --> w3 : dbl (F.sw ^ 2) p s ≤ F.wL p y * F.wR s y
    --> ⊢ 0 ≤ (if F.Q y + (h.1 + h.2) = c then F.wL p y else 0) * (… *ᵥ (X (w ++ [p]))ᵀ y) a ^ 2
    positivity; /-> y : Φ;  a✝ : y ∈ univ;  w1 : 0 ≤ F.wL p y;  w2 : 0 ≤ F.wR s y;  w3 : dbl (F.sw ^ 2) p s ≤ F.wL p y * F.wR s y  ⊢ 0 ≤ (if F.Q y + (h.1 + h.2) = c then F.wR s y else 0) * v y ^ 2 -/ positivity
    --> y : Φ;  a✝ : y ∈ univ;  w1 : 0 ≤ F.wL p y;  w2 : 0 ≤ F.wR s y
    --> w3 : dbl (F.sw ^ 2) p s ≤ F.wL p y * F.wR s y
    --> ⊢ (√(wn F.W [p] s) * (… a y * (F.Pr c h *ᵥ v) y)) ^ 2 ≤ (if F.Q y + (h.1 + h.2) = c then F.wL p y else 0) * (… *ᵥ (X (w ++ [p]))ᵀ y) a ^ 2 * ((if F.Q y + (h.1 + h.2) = c then F.wR s y else 0) * v y ^ 2)
    rw [mul_pow, Real.sq_sqrt (F.wn0 ..)]; simp only [Pr, mulVec_diagonal, wn, List.headD_nil, W]; grw [w3]
    --> ⊢ F.wL p y * F.wR s y * 1 * (… * ((if F.Q y + (h.1 + h.2) = c then 1 else 0) * v y)) ^ 2 ≤ …
    split <;> simp [mul_apply, mulVec, dotProduct]; /-> h✝ : F.Q y + (h.1 + h.2) = c  ⊢ F.wL p y * F.wR s y * ((∑ j, g (3 * ↑x) (h - fx2 (w ++ [p])) (w.head?.getD p) a j * X (w ++ [p]) j y) * v y) ^ 2 ≤ F.wL p y * (∑ i, g (3 * ↑x) (h - fx2 (w ++ [p])) (w.head?.getD p) a i * X (w ++ [p]) i y) ^ 2 * (F.wR s y * v y ^ 2) -/ linarith
  refine (a.mul ⟨(K 0).1, (K 0).2, mul_nonneg H.1 (K 0).3, fun k v => ?_⟩).wk (fun _ => rfl) (by simp)
  --> k : ℕ → St V × St V;  v : T → ℝ
  --> ⊢ ∑ k ∈ cyl (Ico (x + (n + 1)) e) k, sq2 (g2 (fun h s => √(F.pi (g (3 * ↑x)) n X c h) • F.gF c h h s) (id (k (x + (n + 1)))) *ᵥ Z k *ᵥ v) ≤ (η * b) ^ 2 * sq2 (g' (id (k e)) *ᵥ v)
  grw [mul_pow, mul_assoc, ← H.2 (3*x), show (3*x + 3*(n+1) : Z4) = c by simp [c]; ring, Finset.sum_mul]; swap; /-> ⊢ 0 ≤ b ^ 2 * sq2 (g' (id (k e)) *ᵥ v) -/ simp [mul_nonneg, sq_nonneg]
  --> ⊢ … ≤ ∑ i, F.pi (g (3 * ↑x)) n X c i * (b ^ 2 * sq2 (g' (id (k e)) *ᵥ v))
  refine le_trans ?_ (sum_le_sum fun h _ => mul_le_mul_of_nonneg_left ((K h).4 k v) (p0 h))
  --> ⊢ … ≤ ∑ i, F.pi (g (3 * ↑x)) n X c i * ∑ k ∈ cyl (Ico (x + (n + 1)) e) k, sq2 (g2 (F.gF (3 * ↑(x + (n + 1))) i) (id (k (x + (n + 1)))) *ᵥ Z k *ᵥ v)
  simp only [g2, id, smul_mulVec, sq2_smul, Real.sq_sqrt (p0 _), Finset.mul_sum]; rw [sum_comm]; simp only [sq2_gF]; simp [c]

variable (tg : ℕ → S2 V → Mat (V × V))
def Ex (r x : ℕ) (g : G2 → G2 → L2 → Mat R) (Z : S2 V → Matrix R (V × V) ℝ) (B : ℕ → ℝ) := ∃ X : ℕ → S2 V → Matrix R (V × V) ℝ,
  (∀ k, Z k = ∑ e ∈ range (M+2), X e k * tg e k) ∧ ∀ e, 0 ≤ B e ∧ (x ≤ 32*e → ∀ h, Bd id x (32*e) (g2 (g h)) (F.tG M e) (X e) (B e)) ∧
    ∀ k, 32*e < x+r ∨ Om (dbl (lk F.sw)) k x r = 0 → X e k = 0
variable {F M tg} {g : G2 → G2 → L2 → Mat R} {g' : G2 → G2 → L2 → Mat T} {Z Z' : S2 V → Matrix R (V × V) ℝ} {B B' : ℕ → ℝ}
theorem Ex.wk (H : F.Ex M tg r x g Z B) (e : ∀ k, Z' k = Z k) (l : ∀ e, B e ≤ B' e) : F.Ex M tg r x g Z' B' :=
  let ⟨X, a, b⟩ := H; ⟨X, by simp [e, a], fun e => ⟨(b e).1.trans (l e), fun c h => ((b e).2.1 c h).wk (by simp) (l e), (b e).2.2⟩⟩
theorem Ex.zero : F.Ex M tg r x g (fun _ => 0) fun _ => 0 := ⟨0, by simp, fun e => ⟨le_rfl, fun c _ => .zero c le_rfl, by simp⟩⟩
theorem Ex.add (H : F.Ex M tg r x g Z B) (K : F.Ex M tg r x g Z' B') : F.Ex M tg r x g (fun k => Z k + Z' k) fun e => B e + B' e :=
  let ⟨X, a, b⟩ := H; let ⟨Y, c, d⟩ := K; ⟨X+Y, by simp [a, c, Matrix.add_mul, sum_add_distrib], fun e =>
    ⟨add_nonneg (b e).1 (d e).1, fun c h => ((b e).2.1 c h).add ((d e).2.1 c h), fun k h => by simp [(b e).2.2 k h, (d e).2.2 k h]⟩⟩
theorem Ex.neg (H : F.Ex M tg r x g Z B) : F.Ex M tg r x g (-Z ·) B :=
  let ⟨X, a, b⟩ := H; ⟨-X, by simp [a], fun e => ⟨(b e).1, fun c h => (((b e).2.1 c h).smul (-1)).wk (by simp) (by simp), by simpa using (b e).2.2⟩⟩
theorem Ex.one {X b} (e) (l : e < M+2) (H : ∀ h, Bd id x (32*e) (g2 (g h)) (F.tG M e) X b) (z : ∀ k, 32*e < x+r ∨ Om (dbl (lk F.sw)) k x r = 0 → X k = 0) :
    F.Ex M tg r x g (fun k => X k * tg e k) fun j => if j = e then b else 0 := by
  refine ⟨fun j k => if j = e then X k else 0, fun k => by rw [sum_eq_single e] <;> simp +contextual [l], fun j => ?_⟩
  --> j : ℕ
  --> ⊢ 0 ≤ (fun j => if j = e then b else 0) j ∧ (x ≤ 32 * j → ∀ (h : G2), Bd id x (32 * j) (g2 (g h)) (F.tG M j) ((fun j k => if j = e then X k else 0) j) ((fun j => if j = e then b else 0) j)) ∧ ∀ (k : ℕ → St V × St V), 32 * j < x + r ∨ Om (dbl (lk F.sw)) k x r = 0 → (fun j k => if j = e then X k else 0) j k = 0
  by_cases c : j = e <;> simp [c]; /-> c : j = e  ⊢ 0 ≤ b ∧ (x ≤ 32 * e → ∀ (a b_1 : Z4), Bd id x (32 * e) (g2 (g (a, b_1))) (F.tG M e) (fun k => X k) b) ∧ ∀ (k : ℕ → St V × St V), 32 * e < x + r ∨ Om (dbl (lk F.sw)) k x r = 0 → X k = 0 -/ exacts [⟨(H 0).3, by simp [H], z⟩, fun c _ _ => .zero c le_rfl]
theorem Ex.mul {A : S2 V → Matrix T R ℝ} {a} (H : F.Ex M tg r (x+n) g Z B) (a0 : 0 ≤ a) (l : r' ≤ n+r) (z : ∀ k, Om (dbl (lk F.sw)) k x n = 0 → A k = 0)
    (K : ∀ e G (X : S2 V → Matrix R (V × V) ℝ) b, (∀ h, Bd id (x+n) e (g2 (g h)) G X b) → ∀ h, Bd id x e (g2 (g' h)) G (fun k => A k * X k) (a*b)) :
    F.Ex M tg r' x g' (fun k => A k * Z k) (a * B ·) := by
  obtain ⟨X, c, d⟩ := H
  --> X : ℕ → S2 V → Matrix R (V × V) ℝ;  c : ∀ (k : S2 V), Z k = ∑ e ∈ range (M + 2), X e k * tg e k
  --> d : ∀ (e : ℕ), 0 ≤ B e ∧ (x + n ≤ 32 * e → ∀ (h : G2), Bd id (x + n) (32 * e) (g2 (g h)) (F.tG M e) (X e) (B e)) ∧ ∀ (k : ℕ → St V × St V), 32 * e < x + n + r ∨ Om (dbl (lk F.sw)) k (x + n) r = 0 → X e k = 0
  refine ⟨fun e k => A k * X e k, by simp [c, Matrix.mul_sum, Matrix.mul_assoc], fun e => ?_⟩
  --> e : ℕ
  --> ⊢ 0 ≤ (fun x => a * B x) e ∧ (x ≤ 32 * e → ∀ (h : G2), Bd id x (32 * e) (g2 (g' h)) (F.tG M e) ((fun e k => A k * X e k) e) ((fun x => a * B x) e)) ∧ ∀ (k : ℕ → St V × St V), 32 * e < x + r' ∨ Om (dbl (lk F.sw)) k x r' = 0 → (fun e k => A k * X e k) e k = 0
  obtain ⟨p, b, d⟩ := d e
  --> p : 0 ≤ B e
  --> b : x + n ≤ 32 * e → ∀ (h : G2), Bd id (x + n) (32 * e) (g2 (g h)) (F.tG M e) (X e) (B e)
  --> d : ∀ (k : ℕ → St V × St V), 32 * e < x + n + r ∨ Om (dbl (lk F.sw)) k (x + n) r = 0 → X e k = 0
  refine ⟨by positivity, fun c h => ?_, fun k h => ?_⟩
  --> c : x ≤ 32 * e;  h : G2
  --> ⊢ Bd id x (32 * e) (g2 (g' h)) (F.tG M e) ((fun e k => A k * X e k) e) ((fun x => a * B x) e)
  · by_cases! u : x+n ≤ 32*e
    --> u : x + n ≤ 32 * e
    exacts [K _ _ _ _ (b u) h, (Bd.zero c le_rfl).wk (fun k => by simp [d k (by omega)]) (by positivity)]
  --> k : ℕ → St V × St V;  h : 32 * e < x + r' ∨ Om (dbl (lk F.sw)) k x r' = 0
  obtain h | h := h; /-> h : 32 * e < x + r' -/ simp [d k (by omega)]
  --> h : Om (dbl (lk F.sw)) k x r' = 0
  have : Om (dbl (lk F.sw)) k x (n+r) = 0 := by rw [← Nat.add_sub_of_le l, Om_add, h, zero_mul]
  rw [Om_add, mul_eq_zero] at this; /-> this : Om (dbl (lk F.sw)) k x n = 0 ∨ Om (dbl (lk F.sw)) k (x + n) r = 0 -/ obtain h | h := this <;> simp [z, d, h]
theorem Ex.L {Y : List L2 → Matrix T R ℝ} {a} (H : F.Ex M tg r (x+n) g Z B) (K : ∀ h, Bd id x (x+n) (g2 (g' h)) (g2 (g h)) (F.L n x Y) a) (r') (l : r' ≤ n+r := by omega) :
    F.Ex M tg r' x g' (fun k => F.L n x Y k * Z k) (a * B ·) := H.mul (K 0).3 l (by simp +contextual [Front.L, lf]) fun _ _ _ _ b h => (K h).mul (b h)
theorem Ex.key {X η} {g : G2 → Z4 → G2 → L2 → Mat R} (H : F.Ex M tg 0 (x+(n+1)) (F.gF (3*↑(x+(n+1)))) (F.U M (x+(n+1))) B) (K : ∀ h, F.HS (g h) n X η) (r)
    (l : r ≤ n+1 ∧ x+(n+1) ≤ 32*M+4 := by omega) : F.Ex M tg r x (g · (3*x)) (fun k => F.L (n+1) x X k * F.U M (x+(n+1)) k) (η * B ·) :=
  (H.mul (K 0).1 l.1 (by simp +contextual [Front.L, lf]) fun _ _ _ _ b h => F.key (K h) b).wk (by simp [Matrix.mul_assoc, F.P_U M l.2]) (by simp)
theorem L_sub (X Y : List L2 → Matrix R T ℝ) : F.L n x (X-Y) k = F.L n x X k - F.L n x Y k := smul_sub ..
theorem L_post (Y : List L2 → Matrix R Φ ℝ) (h : x+n+1 ≤ 32*M+4) : F.L (n+1) x (post Y F.C) k * F.U M (x+(n+1)) k = F.L n x Y k * F.U M (x+n) k := by
  rw [F.U_eq M 1 h, ← Matrix.mul_assoc]; congr 1; /-> ⊢ F.L (n + 1) x (post Y F.C) k = F.L n x Y k * F.L 1 (x + n) (wp F.C) k -/ simp [L, lf, post, wd_succ, Om_succ, wp, smul_smul, mul_comm]
theorem L_pre (A : Le → Mat V) (Y : List L2 → Matrix _ Φ ℝ) : F.L (n+1) x (pre A Y) k = F.L 1 x (wp (gk A A)) k * F.L n (x+1) Y k := by
  simp [L, lf, pre, wd_cons, Om_cons, wp, smul_smul, mul_comm]
theorem L_kron (A : Le → Mat V) : F.L n x (wp (gk A A)) k = pr (site F.sw A (k · |>.1)) x (x+n) ⊗ₖ pr (site F.sw A (k · |>.2)) x (x+n) := by
  rw [L, ← pr_lf]; induction n with
  --> ⊢ pr (fun i => dbl (lk F.sw) (k i) (k (i + 1)) • gk A A (l2 (k i))) x (x + 0) = kroneckerMap (fun x1 x2 => x1 * x2) (pr (site F.sw A fun x => (k x).1) x (x + 0)) (pr (site F.sw A fun x => (k x).2) x (x + 0))
  | zero => simp
  --> ih : pr (fun i => dbl (lk F.sw) (k i) (k (i + 1)) • gk A A (l2 (k i))) x (x + n) = kroneckerMap (fun x1 x2 => x1 * x2) (pr (site F.sw A fun x => (k x).1) x (x + n)) (pr (site F.sw A fun x => (k x).2) x (x + n))
  --> ⊢ pr (fun i => dbl (lk F.sw) (k i) (k (i + 1)) • gk A A (l2 (k i))) x (x + (n + 1)) = kroneckerMap (fun x1 x2 => x1 * x2) (pr (site F.sw A fun x => (k x).1) x (x + (n + 1))) (pr (site F.sw A fun x => (k x).2) x (x + (n + 1)))
  | succ n ih => simp only [← add_assoc, pr_succ (x.le_add_right n), ih, mul_kronecker_mul]; congr 1; ext; simp [site, gk, dbl, l2]; /-> i✝ j✝ : V × V  ⊢ lk F.sw (k (x + n)).1 (k (x + n + 1)).1 * lk F.sw (k (x + n)).2 (k (x + n + 1)).2 * (A (k (x + n)).1.1 i✝.1 j✝.1 * A (k (x + n)).2.1 i✝.2 j✝.2) = lk F.sw (k (x + n)).1 (k (x + n + 1)).1 * A (k (x + n)).1.1 i✝.1 j✝.1 * (lk F.sw (k (x + n)).2 (k (x + n + 1)).2 * A (k (x + n)).2.1 i✝.2 j✝.2) -/ ring
end Front

namespace Strip
open Front
variable {F : Front V Φ} (Z : Strip F) (M : ℕ)
def c (x k) := F.L 4 x Z.Y k * F.U M (x+4) k
def tgt (e k) := if e ≤ M then Z.c M (32*e) k else 1
def Op (x : ℕ) (B : ℕ → ℝ) := F.Ex M (Z.tgt M) 0 x (F.gF (3*x)) (F.U M x) B
theorem rem (t x) (l : x+t ≤ 32*M) (H : ∀ y, x < y → y ≤ 32*M+4 → Z.Op M y fun e => Z.B (32*e-y)) :
    F.Ex M (Z.tgt M) 2 x (fun _ => F.ΛΛ) (fun k => Z.c M x k - F.L t x (wp (gk F.S F.S)) k * Z.c M (x+t) k) fun e => Rm F.s Z.f Z.B t (32*e-x) := by
  induction t generalizing x with
  --> l : x + 0 ≤ 32 * M
  --> ⊢ F.Ex M (Z.tgt M) 2 x (fun x => F.ΛΛ) (fun k => Z.c M x k - F.L 0 x (wp (gk F.S F.S)) k * Z.c M (x + 0) k) fun e => Rm F.s Z.f Z.B 0 (32 * e - x)
  | zero => exact Ex.zero.wk (by simp [L_kron]) (by simp [Rm])
  | succ t ih =>
    --> ih : ∀ (x : ℕ), x + t ≤ 32 * M → (∀ (y : ℕ), x < y → y ≤ 32 * M + 4 → Z.Op M y fun e => Z.B (32 * e - y)) → F.Ex M (Z.tgt M) 2 x (fun x => F.ΛΛ) (fun k => Z.c M x k - F.L t x (wp (gk F.S F.S)) k * Z.c M (x + t) k) fun e => Rm F.s Z.f Z.B t (32 * e - x)
    --> l : x + (t + 1) ≤ 32 * M
    --> ⊢ F.Ex M (Z.tgt M) 2 x (fun x => F.ΛΛ) (fun k => Z.c M x k - F.L (t + 1) x (wp (gk F.S F.S)) k * Z.c M (x + (t + 1)) k) fun e => Rm F.s Z.f Z.B (t + 1) (32 * e - x)
    refine (((ih (x+1) (by omega) (by grind)).L (Y := wp (gk F.S F.S)) (g' := fun _ => F.ΛΛ) (a := F.s*F.s) (fun _ => by exact ((F.hS.bd x).kron (F.hS.bd x)).wk (by simp [L_kron, pr_succ]) le_rfl) 2).add
      (Ex.key (H (x+(4+1)) (by omega) (by omega)) (fun _ => Z.hF) 2)).wk (fun k => ?_) fun e => ?_
    --> k : S2 V
    --> ⊢ … = F.L 1 x (wp (gk F.S F.S)) k * (Z.c M (x + 1) k - F.L t (x + 1) (wp (gk F.S F.S)) k * Z.c M (x + 1 + t) k) + F.L (4 + 1) x (post Z.Y F.C - pre F.S Z.Y) k * F.U M (x + (4 + 1)) k
    · rw [L_sub, Matrix.sub_mul, L_post _ (by omega), L_pre, show F.L (t+1) x (wp (gk F.S F.S)) k = F.L 1 x (wp (gk F.S F.S)) k * F.L t (x+1) (wp (gk F.S F.S)) k by
        simp [L, lf, wd_cons, Om_cons, wp, smul_smul, mul_comm], show x+(t+1) = x+1+t by ring]
      --> ⊢ Z.c M x k - F.L 1 x (wp (gk F.S F.S)) k * F.L t (x + 1) (wp (gk F.S F.S)) k * Z.c M (x + 1 + t) k = … + (F.L 4 x Z.Y k * F.U M (x + 4) k - F.L 1 x (wp (gk F.S F.S)) k * F.L 4 (x + 1) Z.Y k * F.U M (x + (4 + 1)) k)
      simp [c, Matrix.mul_sub, Matrix.mul_assoc]
    --> e : ℕ
    --> ⊢ F.s * F.s * Rm F.s Z.f Z.B t (32 * e - (x + 1)) + Z.f * Z.B (32 * e - (x + (4 + 1))) ≤ Rm F.s Z.f Z.B (t + 1) (32 * e - x)
    · simp only [Rm, sum_range_succ', Finset.mul_sum, Nat.sub_sub, add_right_comm x 1, ← add_assoc]; ring_nf; /-> ⊢ Z.f * Z.B (e * 32 - (5 + x)) + ∑ x_1 ∈ range t, F.s ^ 2 * F.s ^ (x_1 * 2) * Z.f * Z.B (e * 32 - (6 + x_1 + x)) ≤ Z.f * Z.B (e * 32 - (5 + x)) + ∑ x_1 ∈ range t, F.s ^ 2 * F.s ^ (x_1 * 2) * Z.f * Z.B (e * 32 - (6 + x + x_1)) -/ simp only [add_right_comm 6 x, le_rfl]
theorem op_end {x j} (hj : j < 4) (e : x+j = 32*M+4) : Z.Op M x fun e => if e = M+1 then Z.kb j else 0 := by
  refine (Ex.one (M+1) (by simp) (fun h0 => F.en_bd M (fun w s h => wp F.C w *ᵥ F.Pr 0 h *ᵥ F.b s) e (Z.hb j hj).1
    (le_trans (le_of_eq ?_) ((Z.hb j hj).2 (3*x) h0))) (by simp; omega)).wk (by simp [tgt, U, ← e]) fun _ => le_rfl
  --> h0 : G2
  --> ⊢ ∑ s, ∑ h, ∑ w ∈ words j, wn F.W w s * sq2 (F.gF (3 * ↑x) h0 (h - fx2 w) (w.headD s) *ᵥ wp F.C w *ᵥ F.Pr 0 h *ᵥ F.b s) = ∑ s, ∑ w ∈ words j, wn F.W w s * sq2 (F.gF (3 * ↑x) h0 h0 (w.headD s) *ᵥ wp F.C w *ᵥ F.b s)
  perm 0; rw [sum_comm]; refine sum_congr rfl fun w hw => ?_
  --> x✝¹ : Le × Le;  x✝ : x✝¹ ∈ univ;  w : List (Le × Le);  hw : w ∈ words j
  --> ⊢ ∑ x_1, wn F.W w x✝¹ * sq2 (F.gF (3 * ↑x) h0 (x_1 - fx2 w) (w.headD x✝¹) *ᵥ wp F.C w *ᵥ F.Pr 0 x_1 *ᵥ F.b x✝¹) = wn F.W w x✝¹ * sq2 (F.gF (3 * ↑x) h0 h0 (w.headD x✝¹) *ᵥ wp F.C w *ᵥ F.b x✝¹)
  have := F.Pr_wp w (3*x) h0; rw [mem_words.1 hw, end0 M e] at this
  --> this : F.Pr (3 * ↑x) h0 * wp F.C w = wp F.C w * F.Pr 0 (h0 + fx2 w)
  rw [Fintype.sum_eq_single (h0 + fx2 w) fun h e => by simp [gF, sub_eq_iff_eq_add, e]]
  --> ⊢ wn F.W w x✝¹ * sq2 (F.gF (3 * ↑x) h0 (h0 + fx2 w - fx2 w) (w.headD x✝¹) *ᵥ wp F.C w *ᵥ F.Pr 0 (h0 + fx2 w) *ᵥ F.b x✝¹) = …
  simp only [mulVec_mulVec, ← this]; /-> ⊢ wn F.W w x✝¹ * sq2 ((… * (F.Pr (3 * ↑x) h0 * wp F.C w)) *ᵥ F.b x✝¹) = wn F.W w x✝¹ * sq2 ((F.gF (3 * ↑x) h0 h0 (w.headD x✝¹) * wp F.C w) *ᵥ F.b x✝¹) -/ simp +contextual [gF, Pr, ← mul_assoc]
theorem op (x) (l : x ≤ 32*M+4) : Z.Op M x fun e => Z.B (32*e-x) := by
  have ih y (h : x < y) (l : y ≤ 32*M+4) := op y l
  --> ih : ∀ (y : ℕ), x < y → y ≤ 32 * M + 4 → Z.Op M y fun e => Z.B (32 * e - y)
  by_cases! a : 32*M < x
  --> a : 32 * M < x
  · refine Ex.wk (Z.op_end M (j := 32*M+4-x) (by omega) (by omega)) (fun _ => rfl) fun e => ?_
    --> e : ℕ  ⊢ (if e = M + 1 then Z.kb (32 * M + 4 - x) else 0) ≤ Z.B (32 * e - x)
    split; convert (Z.Bb _ _).1 using 2 <;> omega; /-> h✝ : ¬e = M + 1  ⊢ 0 ≤ Z.B (32 * e - x) -/ apply Z.B0
  --> a : x ≤ 32 * M
  by_cases! b : 32*M < x+4
  --> b : 32 * M < x + 4
  · refine (Ex.key (Z.op_end M (j := 32*M-x) (by omega) (by omega)) Z.hK 0).wk (fun _ => F.U_eq M 4 (by omega)) fun e => ?_
    --> e : ℕ  ⊢ (Z.K * if e = M + 1 then Z.kb (32 * M - x) else 0) ≤ Z.B (32 * e - x)
    split; convert (Z.Bb _ _).2 using 2 <;> omega; /-> h✝ : ¬e = M + 1  ⊢ Z.K * 0 ≤ Z.B (32 * e - x) -/ simp [Z.B0]
  --> b : x + 4 ≤ 32 * M
  have st (h : Z4) i (hi : i < 8) : Stp (F.sw^2) (fun g => Z.gn i (g-h)) (fun g => Z.gn (i+1) (g-h)) (if i = 0 then Z.M0 else if i = 1 then Z.M1 else F.S) 1 :=
    ⟨zero_le_one, fun g => by simpa only [sub_right_comm g h] using (Z.hM i hi).2 (g-h)⟩
  have nt t (h : Z4) : Bd id (x+4) (x+4+t) (gs fun g => Z.gn 2 (g-h)) (gs fun _ => F.Λ) (fun k => pr (site F.sw F.S k) (x+4) (x+4+t)) (Z.n (min t 6) * F.s^(t-6)) := by
    have := Z.hn (min t 6) (by omega)
    --> this : Leq (Z.gn (min t 6 + 2)) F.Λ (Z.n (min t 6))
    rw [show x+4+t = x+4+min t 6+(t-6) by omega]
    --> ⊢ Bd id (x + 4) (x + 4 + min t 6 + (t - 6)) (gs fun g => Z.gn 2 (g - h)) (gs fun x => F.Λ) (fun k => pr (site F.sw F.S k) (x + 4) (x + 4 + min t 6 + (t - 6))) (Z.n (min t 6) * F.s ^ (t - 6))
    exact (((stp_pr (g := fun i g => Z.gn (i+2) (g-h)) (M := F.S) _ (min t 6) fun i _ => st h (i+2) (by omega)).mul (Leq.bd ⟨this.1, fun _ => this.2 _⟩ _)).mul
      (stp_pr (g := fun _ _ => F.Λ) _ _ fun _ _ => F.hS)).wk (fun _ => by rw [mul_one, ← pr_app] <;> omega) (by simp)
  --> nt : ∀ (t : ℕ) (h : Z4), Bd id (x + 4) (x + 4 + t) (gs fun g => Z.gn 2 (g - h)) (gs fun x => F.Λ) (fun k => pr (site F.sw F.S k) (x + 4) (x + 4 + t)) (Z.n (min t 6) * F.s ^ (t - 6))
  have n2 t h : Bd id (x+4) (x+4+t) (g2 (gg (Z.gn 2) h)) (g2 F.ΛΛ) (F.L t (x+4) (wp (gk F.S F.S))) _ := ((nt t h.1).kron (nt t h.2)).wk (fun _ => L_kron _) le_rfl
  --> n2 : ∀ (t : ℕ) (h : G2), Bd id (x + 4) (x + 4 + t) (g2 (gg (Z.gn 2) h)) (g2 F.ΛΛ) (F.L t (x + 4) (wp (gk F.S F.S))) (Z.n (min t 6) * F.s ^ (t - 6) * (Z.n (min t 6) * F.s ^ (t - 6)))
  have m2 i hi y h : Bd id y (y+1) (g2 (gg (Z.gn i) h)) (g2 (gg (Z.gn (i+1)) h)) (F.L 1 y (wp (gk (if i = 0 then Z.M0 else if i = 1 then Z.M1 else F.S)
    (if i = 0 then Z.M0 else if i = 1 then Z.M1 else F.S)))) 1 := (((st h.1 i hi).bd y).kron ((st h.2 i hi).bd y)).wk (by simp [L_kron, pr_succ]) (by simp)
  obtain ⟨e, t, ht, he⟩ : ∃ e t, t < 32 ∧ x+4+t = 32*e := ⟨(x+35)/32, 31-(x+35)%32, by omega⟩
  have e1 := ((Ex.L (x := x+4) (n := 0) ((Ex.key (ih (x+4+(3+1)) (by omega) (by omega)) (fun _ => Z.hD) 2).add (Z.rem M t (x+4) (by omega) fun y _ => ih y (by omega))) (n2 0) 0).add
    (Ex.one e (by omega) (fun h => by rw [tG, if_pos (by omega), ← he]; exact n2 t h) (by simp; /-> ⊢ ∀ (k : ℕ → St V × St V), 32 * e < x + 4 → F.L t (x + 4) (wp (gk F.S F.S)) k = 0 -/ omega)))
  replace e1 := Ex.L (x := x+2) (n := 1) (Ex.L (x := x+3) (n := 1) e1 (m2 1 (by simp) _) 0) (m2 0 (by simp) _) 0
  have e2 j (hj : j ≤ 4) : F.Ex M (Z.tgt M) 0 (x+2) (gg (Z.gn 0)) (fun k => F.L 2 (x+2) (Z.Yu 0) k * F.U M (x+4) k - F.L (j+2) (x+2) (Z.Yu j) k * F.U M (x+2+(j+2)) k)
      fun e => ∑ j ∈ range j, Z.fu j * Z.B (32*e-(x+2+(j+2+1))) := by
    induction j with
    --> hj : 0 ≤ 4
    --> ⊢ F.Ex M (Z.tgt M) 0 (x + 2) (gg (Z.gn 0)) (fun k => … - F.L (0 + 2) (x + 2) (Z.Yu 0) k * F.U M (x + 2 + (0 + 2)) k) fun e => ∑ j ∈ range 0, …
    | zero => simpa using Ex.zero
    | succ j h =>
      --> h : j ≤ 4 → F.Ex M (Z.tgt M) 0 (x + 2) (gg (Z.gn 0)) (fun k => F.L 2 (x + 2) (Z.Yu 0) k * F.U M (x + 4) k - F.L (j + 2) (x + 2) (Z.Yu j) k * F.U M (x + 2 + (j + 2)) k) fun e => ∑ j ∈ range j, Z.fu j * Z.B (32 * e - (x + 2 + (j + 2 + 1)))
      --> hj : j + 1 ≤ 4
      --> ⊢ F.Ex M (Z.tgt M) 0 (x + 2) (gg (Z.gn 0)) (fun k => … - F.L (j + 1 + 2) (x + 2) (Z.Yu (j + 1)) k * F.U M (x + 2 + (j + 1 + 2)) k) fun e => ∑ j ∈ range (j + 1), …
      refine ((h (by omega)).add (Ex.key (ih _ (by omega) (by omega)) (Z.hU j hj) 0)).wk (fun k => ?_) (by simp [sum_range_succ])
      --> k : S2 V
      --> ⊢ … = F.L 2 (x + 2) (Z.Yu 0) k * F.U M (x + 4) k - F.L (j + 2) (x + 2) (Z.Yu j) k * F.U M (x + 2 + (j + 2)) k + F.L (j + 2 + 1) (x + 2) (post (Z.Yu j) F.C - Z.Yu (j + 1)) k * F.U M (x + 2 + (j + 2 + 1)) k
      rw [L_sub, Matrix.sub_mul, L_post _ (by omega)]; /-> ⊢ … = … + (F.L (j + 2) (x + 2) (Z.Yu j) k * F.U M (x + 2 + (j + 2)) k - F.L (j + 2 + 1) (x + 2) (Z.Yu (j + 1)) k * F.U M (x + 2 + (j + 2 + 1)) k) -/ simp
  refine ((Ex.key (ih (x+(3+1)) (by omega) (by omega)) Z.hO 0).add (((e2 4 le_rfl).add e1).L (fun h => F.L_bd (Y := Z.N) zero_le_one (by simpa only [one_pow, one_mul] using Z.hN _ h)) 0)).wk
    (fun k => ?_) fun j => le_trans ?_ (Z.hB _) <;> clear e1 e2 m2 n2 nt st ih
  --> k : S2 V  ⊢ (long)
  · have : F.L 4 x (fun w => wp F.C w - Z.N (w.take 2) * Z.Yu 0 (w.drop 2)) k = F.L 4 x (wp F.C) k - F.L 2 x Z.N k * F.L 2 (x+2) (Z.Yu 0) k := by
      simp [L, lf, wd_cons, Om_add _ _ _ 2 2, smul_sub, smul_smul, mul_comm]
    rw [F.U_eq M 4 (by omega), this, Z.hY, L_pre, L_pre, L_kron (n := 0)]
    simp [tgt, show e ≤ M by omega, he, L_sub, Matrix.sub_mul, Matrix.mul_assoc, c]
  --> j : ℕ  ⊢ (long)
  · simp only [Nat.sub_sub, one_mul, Nat.zero_min, Nat.zero_sub, pow_zero, mul_one]
    refine add_le_add le_rfl (add_le_add le_rfl (add_le_add (mul_le_mul_of_nonneg_left (add_le_add le_rfl ?_) (mul_self_nonneg _)) ?_))
    --> ⊢ Rm F.s Z.f Z.B t (32 * j - (x + 4)) ≤ Rm F.s Z.f Z.B ((32 * j - (x + 4)) % 32) (32 * j - (x + 2 + 2))
    · by_cases u : x+4 ≤ 32*j
      --> u : x + 4 ≤ 32 * j
      rw [show (32*j-(x+4))%32 = t by omega]; /-> u : ¬x + 4 ≤ 32 * j -/ simp [Rm, show 32*j-(x+4) = 0 by omega, Z.Bz]
    --> ⊢ (if j = e then Z.n (min t 6) * F.s ^ (t - 6) * (Z.n (min t 6) * F.s ^ (t - 6)) else 0) ≤ if 4 ≤ 32 * j - x ∧ 32 * j - x < 36 then (Z.n (min (32 * j - (x + 4)) 6) * F.s ^ (32 * j - (x + 10))) ^ 2 else 0
    · split; swap; /-> h✝ : ¬j = e  ⊢ 0 ≤ if 4 ≤ 32 * j - x ∧ 32 * j - x < 36 then (Z.n (min (32 * j - (x + 4)) 6) * F.s ^ (32 * j - (x + 10))) ^ 2 else 0 -/ positivity
      --> h✝ : j = e
      --> ⊢ Z.n (min t 6) * F.s ^ (t - 6) * (Z.n (min t 6) * F.s ^ (t - 6)) ≤ if 4 ≤ 32 * j - x ∧ 32 * j - x < 36 then (Z.n (min (32 * j - (x + 4)) 6) * F.s ^ (32 * j - (x + 10))) ^ 2 else 0
      rw [if_pos (by omega), show 32*j-(x+4) = t by omega, show 32*j-(x+10) = t-6 by omega, sq]
termination_by 32*M+4-x
def βF (j : ℕ) := max (Rm F.s Z.f Z.B 32 (32*j)) (if j = 1 then Z.fs * Z.kb 0 + Z.fe else 0)
def _root_.Tet.Front.clean (F : Front V Φ) (M e : ℕ) := if e < M then F.L 32 (32*e) (wp (gk F.S F.S)) else F.en 4 (32*e) fun w s _ => F.yy w s
theorem unit_ex {e} (l : e ≤ M) : F.Ex M (Z.tgt M) 2 (32*e) (fun _ => F.ΛΛ) (fun k => Z.tgt M e k - F.clean M e k * Z.tgt M (e+1) k) fun j => Z.βF (j-e) := by
  obtain l | rfl := l.lt_or_eq
  --> l : e < M
  · exact (Z.rem M 32 (32*e) (by omega) fun y _ => Z.op M y).wk (by simp [tgt, clean, l, l.le, mul_add]) (by simp [βF, Nat.mul_sub])
  --> l : e ≤ e
  --> ⊢ F.Ex e (Z.tgt e) 2 (32 * e) (fun x => F.ΛΛ) (fun k => Z.tgt e e k - F.clean e e k * Z.tgt e (e + 1) k) fun j => Z.βF (j - e)
  refine ((Ex.key (Z.op_end e (j := 0) (by simp) rfl) (fun _ => Z.hD) 2).neg.add (Ex.one (e+1) (by simp)
    (fun _ => F.en_bd e (g := F.ΛΛ) _ rfl Z.hE.1 (Z.hE.2 0)) fun k h => ?_)).wk (fun k => ?_) fun j => le_max_of_le_right (by
      --> j : ℕ
      --> ⊢ ((Z.fs * if j = e + 1 then Z.kb 0 else 0) + if j = e + 1 then Z.fe else 0) ≤ if j - e = 1 then Z.fs * Z.kb 0 + Z.fe else 0
      simp only [show j-e = 1 ↔ j = e+1 by omega]; /-> ⊢ … ≤ if j = e + 1 then Z.fs * Z.kb 0 + Z.fe else 0 -/ split <;> simp)
  --> k : ℕ → St V × St V;  h : 32 * (e + 1) < 32 * e + 2 ∨ Om (dbl (lk F.sw)) k (32 * e) 2 = 0
  --> ⊢ F.en 4 (32 * e) (fun w s h => Z.Ys w *ᵥ F.Pr 0 h *ᵥ F.b s - F.yy w s) k = 0
  · ext; /-> i✝ j✝ : V × V  ⊢ F.en 4 (32 * e) (fun w s h => Z.Ys w *ᵥ F.Pr 0 h *ᵥ F.b s - F.yy w s) k i✝ j✝ = 0 i✝ j✝ -/ simp [en, Om_add _ _ _ 2 2, h.resolve_left (by omega), cl]
  --> k : S2 V
  --> ⊢ … = -(F.L (3 + 1) (32 * e) (Z.Ys - Z.Y) k * F.U e (32 * e + (3 + 1)) k) + F.en 4 (32 * e) (fun w s h => Z.Ys w *ᵥ F.Pr 0 h *ᵥ F.b s - F.yy w s) k * Z.tgt e (e + 1) k
  simp only [tgt, le_rfl, if_true, c, U, L_en]; ext; simp [clean, en, cl, sub_mulVec, wp, List.take_of_length_le, List.drop_of_length_le, -mulVec_mulVec]; /-> i✝ j✝ : V × V  ⊢ (long) -/ ring
end Strip
end Tet

end
end

section -- T.Cut


/-! Extra labels make the cut exact; 32 sites make a cell. -/
noncomputable section
namespace Tet
open Finset Matrix Kronecker
variable {V Φ R T X X' S' : Type} [Fintype V] [DecidableEq V] [Zero V] [Fintype Φ] [DecidableEq Φ] [Fintype R] [Fintype T] [Fintype X] [Fintype X'] {x y z : ℕ}
abbrev Un (X : Type) := X × (Fin 31 → X)
def bl (k : ℕ → X) (j : ℕ) : Un X := (k (32*j), fun i => k (32*j+1+i))
theorem bl_iff (k k' : ℕ → X) (j) : bl k j = bl k' j ↔ ∀ i, i/32 = j → k i = k' i := by
  simp only [bl, Prod.mk.injEq, funext_iff, Fin.forall_iff]
  --> ⊢ (k (32 * j) = k' (32 * j) ∧ ∀ i < 31, k (32 * j + 1 + i) = k' (32 * j + 1 + i)) ↔ ∀ (i : ℕ), i / 32 = j → k i = k' i
  exact ⟨fun h i e => by have := h.2 (i%32-1) (by omega); grind, fun h => ⟨h _ (by omega), fun _ _ => h _ (by omega)⟩⟩
def ub : (ℕ → Un X) ≃ (ℕ → X) := .symm <| .ofBijective bl ⟨fun a b h => funext fun i => (bl_iff ..).1 (congrFun h _) i rfl,
  fun κ => ⟨fun i => if i%32 = 0 then (κ (i/32)).1 else (κ (i/32)).2 ⟨i%32-1, by omega⟩, by
    --> ⊢ (bl fun i => if i % 32 = 0 then (κ (i / 32)).1 else (κ (i / 32)).2 ⟨i % 32 - 1, ⋯⟩) = κ
    ext j i; simp [bl]; simp only [bl]; split; omega; /-> j : ℕ;  i : Fin 31;  h✝ : ¬(32 * j + 1 + ↑i) % 32 = 0  ⊢ (κ ((32 * j + 1 + ↑i) / 32)).2 ⟨(32 * j + 1 + ↑i) % 32 - 1, ⋯⟩ = (κ j).2 i -/ congr 2 <;> grind⟩⟩
def Blk (p : X' → S') (e : (ℕ → X') → ℕ → X) (c : S' → X) := (∀ κ j, e κ (32*j) = c (p (κ j))) ∧ ∀ κ κ' j, κ j = κ' j ↔ ∀ i, i/32 = j → e κ i = e κ' i
theorem blk_ub : Blk Prod.fst (ub (X := X)) id := by
  constructor <;> simp only [← ub.symm.forall_congr_right, Equiv.apply_symm_apply]; /-> ⊢ ∀ (a : ℕ → X) (j : ℕ), a (32 * j) = id (ub.symm a j).1 -/ exacts [fun _ _ => rfl, bl_iff]
theorem Blk.mem {p : X' → S'} {e} {c : S' → X} (B : Blk p e c) (κ k) : κ ∈ cyl (Ico x y) k ↔ e κ ∈ cyl (Ico (32*x) (32*y)) (e k) := by
  simp only [mem_cyl, B.2, mem_Ico]; /-> ⊢ (∀ (i : ℕ), ¬(x ≤ i ∧ i < y) → ∀ (i_1 : ℕ), i_1 / 32 = i → e κ i_1 = e k i_1) ↔ ∀ (i : ℕ), ¬(32 * x ≤ i ∧ i < 32 * y) → e κ i = e k i -/ exact ⟨fun h i a => h _ (by omega) i rfl, fun h j a i b => h i (by omega)⟩
theorem Blk.bd {p : X' → S'} {e} {c : S' → X} (B : Blk p e c) {g h b} {M : _ → Matrix R T ℝ} (H : Bd id (32*x) (32*y) g h M b) : Bd p x y (g ∘ c) (h ∘ c) (M ∘ e) b :=
  H.comap e (by have := H.1; omega) (fun a b h => funext fun j => (B.2 ..).2 (by simp [h]))
    (fun κ k a b => H.2 _ _ (fun i _ _ => (B.2 ..).1 (a (i/32) (by omega) (by omega)) i rfl) (by simp [B.1, b])) (fun _ _ => (B.mem ..).1) (by simp [B.1])
def fl (i : ℕ) (σ : St V) : St V := (pI σ.1, 3*i - σ.2.1, σ.2.2)
def fs (d : Bool) (k : ℕ → St V) (i) := bif d then k i else fl i (k i)
@[simp] theorem fl_fl (σ : St V) : fl x (fl x σ) = σ := by simp [fl]
@[simp] theorem fl_inj (σ τ : St V) : fl x σ = fl x τ ↔ σ = τ := (Function.Involutive.injective fl_fl).eq_iff
@[simp] theorem fl_32 (σ : St V) : fl (32*x) σ = fl 0 σ := by simp [fl]; /-> ⊢ 3 * (32 * ↑x) = 0 -/ grind
def sd (κ : ℕ → Un (St V) × Un (St V)) : S2 V := fun i => (fl i (ub (κ · |>.1) i), ub (κ · |>.2) i)
theorem blk_fs (d) : Blk Prod.fst (fs (V := V) d ∘ ub) fun σ => bif d then σ else fl 0 σ :=
  ⟨by simp [fs, blk_ub.1], fun a b j => by rw [blk_ub.2]; /-> ⊢ (∀ (i : ℕ), i / 32 = j → ub a i = ub b i) ↔ ∀ (i : ℕ), i / 32 = j → (fs d ∘ ⇑ub) a i = (fs d ∘ ⇑ub) b i -/ cases d <;> simp [fs]⟩
theorem blk_sd : Blk (Prod.map Prod.fst Prod.fst) (sd (V := V)) (Prod.map (fl 0) id) :=
  ⟨by simp [sd, blk_ub.1, Prod.map], fun a b j => by rw [Prod.ext_iff, blk_ub.2 (a · |>.1) (b · |>.1), blk_ub.2 (a · |>.2) (b · |>.2)]; /-> ⊢ ((∀ (i : ℕ), i / 32 = j → ub (fun x => (a x).1) i = ub (fun x => (b x).1) i) ∧ ∀ (i : ℕ), i / 32 = j → ub (fun x => (a x).2) i = ub (fun x => (b x).2) i) ↔ ∀ (i : ℕ), i / 32 = j → sd a i = sd b i -/ simp [sd, forall_and]⟩
def loc (e) (a : Un X) (τ : X) (j : ℕ) := if j = e then a else (τ, fun _ => τ)
theorem sum_loc (e) (τ : X) (f : _ → ℝ) : ∑ a, f (ub (loc e a τ)) = ∑ k ∈ cyl (Ico (32*e) (32*(e+1))) (ub fun _ => (τ, fun _ => τ)), f k := by
  rw [← sum_equiv ub (blk_ub.mem · _) fun _ _ => rfl]; simp [sum_cyl_one]; congr! 3; /-> x✝ : Un X;  a✝ : x✝ ∈ univ  ⊢ loc e x✝ τ = Function.update (fun x => (τ, fun x => τ)) e x✝ -/ grind [loc]
theorem loc_bd {g h b d} {M : _ → Mat V} (H : Bd id (32*x) (32*(x+1)) g h M b) (τ : St V) (v) :
    ∑ a : Un _, sq2 (g (bif d then a.1 else fl 0 a.1) *ᵥ M (fs d (ub (loc x a τ))) *ᵥ v) ≤ b^2 * sq2 (h (bif d then τ else fl 0 τ) *ᵥ v) := by
  simpa [sum_cyl_one, show ∀ a, Function.update (fun _ => (τ, fun _ => τ)) x a = loc x a τ by grind [loc]] using ((blk_fs d).bd H).4 (fun _ => (τ, fun _ => τ)) v
theorem loc_eq (κ : ℕ → Un X) (τ) (i) (h : i/32 = x) : ub (loc x (κ x) τ) i = ub κ i := (blk_ub.2 ..).1 (by simp [loc]) i h
theorem sum_fac {M N : (ℕ → X) → Mat R} {f : X → Mat R} (h : x ≤ y) (l : y ≤ z) (H : ∀ k0, ∑ k ∈ cyl (Ico x y) k0, M k = f (k0 y)) (d : Dep id y z N) (k0) :
    ∑ k ∈ cyl (Ico x z) k0, M k * N k = ∑ k ∈ cyl (Ico y z) k0, f (k y) * N k := by
  ext; simp only [← H, Finset.sum_mul, Matrix.sum_apply, sum_cyl_Ico h l]; perm 0
  --> i✝ j✝ : R;  x✝ : x✝¹ ∈ cyl (Ico y z) k0
  --> ⊢ ∑ c ∈ cyl (Ico x y) x✝¹, (M c * N c) i✝ j✝ = ∑ c ∈ cyl (Ico x y) x✝¹, (M c * N x✝¹) i✝ j✝
  refine sum_congr rfl fun k e => ?_; rw [mem_cyl] at e; /-> k : ℕ → X;  e : ∀ i ∉ Ico x y, k i = x✝¹ i  ⊢ (M k * N k) i✝ j✝ = (M k * N x✝¹) i✝ j✝ -/ rw [d k] <;> grind
theorem Bd.orth {g h a b} {M N : _ → Matrix R T ℝ} {p : X → S'} (H : Bd p x y g h M a) (K : Bd p x y g h N b) (o : ∀ k, M k = 0 ∨ N k = 0) :
    Bd p x y g h (fun k => M k + N k) √(a^2+b^2) := ⟨H.1, (H.add K).2, by simp, fun k v => by
  --> ⊢ ∑ k ∈ cyl (Ico x y) k, sq2 (g (p (k x)) *ᵥ (M k + N k) *ᵥ v) ≤ √(a ^ 2 + b ^ 2) ^ 2 * sq2 (h (p (k y)) *ᵥ v)
  grw [Real.sq_sqrt (by positivity), add_mul, ← H.4, ← K.4, ← sum_add_distrib]; gcongr with k; /-> a✝ : k ∈ cyl (Ico x y) k✝  ⊢ sq2 (g (p (k x)) *ᵥ (M k + N k) *ᵥ v) ≤ sq2 (g (p (k x)) *ᵥ M k *ᵥ v) + sq2 (g (p (k x)) *ᵥ N k *ᵥ v) -/ obtain h | h := o k <;> simp [h]⟩
def cj (c : V → ℝ) (M : Mat V) : Mat V := of fun a b => Real.exp (c a) * M a b / Real.exp (c b)
@[simp] theorem cj_zero (c : V → ℝ) : cj c 0 = 0 := by ext; /-> i✝ j✝ : V  ⊢ cj c 0 i✝ j✝ = 0 i✝ j✝ -/ simp [cj]
theorem cj_mul (c) (M N : Mat V) : cj c (M*N) = cj c M * cj c N := by ext; simp [cj, mul_apply, Finset.mul_sum, sum_div]; perm 0; /-> i✝ j✝ x✝¹ : V;  x✝ : x✝¹ ∈ univ  ⊢ Real.exp (c i✝) * (M i✝ x✝¹ * N x✝¹ j✝) / Real.exp (c j✝) = Real.exp (c i✝) * M i✝ x✝¹ / Real.exp (c x✝¹) * (Real.exp (c x✝¹) * N x✝¹ j✝ / Real.exp (c j✝)) -/ field_simp
theorem cj_wp {A : Type} (c) (M : A → Mat V) (w) : wp (cj c <| M ·) w = cj c (wp M w) := by
  induction w <;> simp_all [wp, cj_mul]; ext a b; /-> a b : V  ⊢ 1 a b = cj c 1 a b -/ by_cases h : a = b <;> simp [cj, h, one_apply]
def SS (S : Le → Mat V) (a) := S (pI a) ⊗ₖ S a
structure Cut (F : Front V Φ) where
  c : V → ℝ
  S : Le → Mat V
  (l r : V × V → ℝ)
  ρ : Bool → Le → Mat V
  gh : ℕ → Z4 → Le → Mat V
  (H a k u : ℝ)
  hS : F.S = (cj c <| S ·)
  eig : Eig (SS S) l r
  hg : ∀ i < 7, Stp (F.sw^2) (gh i) (gh (i+1)) F.S 1
  hH : Leq (gh 7) F.Λ H
  ha : 0 ≤ a ∧ ∀ d h s v, 48e-8 * hs (F.Λ (bif d then 0 else 5) * diagonal (c · |>.exp)) * sq2 (fun i => v i / (c i).exp) ≤ a^2 * sq2 (gh 0 h s *ᵥ v)
  hl : ∀ s u v, 2e-11 * (sq2 u + sq2 v) ≤ sq2 (F.Λ (pI s) *ᵥ fun i => (c i).exp * u i) + sq2 (F.Λ s *ᵥ fun i => (c i).exp * v i) + 2 * ∑ a, u a.1 * l a * v a.2
  hρ : ∀ s a, ∑ j, ρ false (pI s) j a.1 * ρ true s j a.2 = (c a.1).exp * (c a.2).exp * (SS S s *ᵥ r) a
  hk : ∀ d, 1.0001 * ∑ s, ∑ j, sq2 (F.Λ s *ᵥ ρ d s j) ≤ k^2
  k1 : 1 ≤ k ∧ k ≤ F.s^32 ∧ 0 ≤ u
  hy : 4 * ∑ s, ∑ w ∈ words 4, wn (F.sw^2) w s * sq2 (F.Λ (w.headD s) *ᵥ F.y w s) ≤ k^2
  ry : V × V → ℝ
  hry : ∀ a, ry a = 4 * (∑ s, ∑ w ∈ words 4, F.y (iv w) (pI s) a.1 * F.y w s a.2) / ((c a.1).exp * (c a.2).exp)
  hz : sq2 ry ≤ u^2 ∧ 1 + 2e-11*u ≤ l ⬝ᵥ ry
namespace Front
variable (F : Front V Φ)
theorem lk_fl (σ τ : St V) : lk F.sw (fl x σ) (fl (x+1) τ) * lk F.sw σ τ = lk 1 σ τ := by have := F.swI σ.1 τ.1; simp [lk, fl]; /-> this : F.sw (pI σ.1) (pI τ.1) * F.sw σ.1 τ.1 = 1  ⊢ (if σ.2.2 = none ∧ σ.2.1 = τ.2.1 - qq σ.1 then if σ.2.2 = none ∧ 3 * ↑x - σ.2.1 = 3 * (↑x + 1) - τ.2.1 - (3 - qq σ.1) then F.sw (pI σ.1) (pI τ.1) * F.sw σ.1 τ.1 else 0 else 0) = if σ.2.2 = none ∧ σ.2.1 = τ.2.1 - qq σ.1 then 1 else 0 -/ grind
theorem Om_fl (k : ℕ → St V) (n) : Om (lk F.sw) (fs false k) x n * Om (lk F.sw) k x n = Om (lk 1) k x n := by
  simp [Om, ← prod_mul_distrib, fs, lk_fl]
omit F in theorem sum_one (k : ℕ → St V) (x n) (f : List Le → Z4 → ℝ) :
    ∑ κ ∈ cyl (Ico x (x+n)) k, Om (lk 1) κ x n * f (wd Prod.fst κ x n) (κ x).2.1 = ∑ w ∈ words n, f w ((k (x+n)).2.1 - fx w) := by
  rw [sum_str _ _ _ k x _ _ (sum_lk 1) n fun w _ h => f w h]; congr 1; ext w
  --> w : List Le
  --> ⊢ wn 1 w (k (x + n)).1 * f w ((k (x + n)).2.1 - (List.map qq w).sum) = f w ((k (x + n)).2.1 - fx w)
  rw [show wn 1 w _ = 1 by induction w <;> simp [*], one_mul, fx]
def Y (x : ℕ) (k : ℕ → St V) : Mat V := cp (St V) 27 • cl (Om (lk F.sw) k x 4 • rg (k (x+4)) • F.y (wd Prod.fst k x 4) (k (x+4)).1)
omit F in theorem sum_end (k : ℕ → St V) (x n) (f : List Le → St V → ℝ) : ∑ κ ∈ cyl (Ico x (x+n+1+27)) k,
    cp (St V) 27^2 * (Om (lk 1) κ x n * f (wd Prod.fst κ x n) (κ (x+n))) = ∑ σ, ∑ w ∈ words n, f w σ := by
  rw [← one_mul (∑ σ, _), ← cp_sq (X := St V) 27, mul_assoc, mul_left_comm, ← sum_jump k (x+n) 27 fun σ _ => ∑ w ∈ _, f w σ, ← Finset.mul_sum,
    sum_cyl_Ico (x.le_add_right n) (by omega)]; congr! 2 with k
  --> a✝ : k ∈ cyl (Ico (x + n) (x + n + 1 + 27)) k✝
  --> ⊢ ∑ τ ∈ cyl (Ico x (x + n)) k, Om (lk 1) τ x n * f (wd Prod.fst τ x n) (τ (x + n)) = ∑ w ∈ words n, f w (k (x + n))
  rw [← sum_one k x n fun w _ => f w _]; /-> ⊢ … = ∑ κ ∈ cyl (Ico x (x + n)) k, Om (lk 1) κ x n * f (wd Prod.fst κ x n) (k (x + n)) -/ exact sum_congr rfl fun κ h => by simp [mem_cyl.1 h (x+n)]
end Front
namespace Cut
variable {F : Front V Φ} (C : Cut F)
def z8 := C.l ᵥ* (∑ a, SS C.S a)^8 ⬝ᵥ C.r
def δ (h : Z4) := (4⁻¹ : ℝ) • C.z8⁻¹ • vecMulVec C.r C.l - Tw (SS C.S) 24 (if · = h then 1 else 0)
def A (d : Bool) (σ τ : St V) : Mat V := if σ.1 = bif d then 0 else 5 then σ.2.2.elim 0 fun e =>
  bif d then (√12e-8)⁻¹ • of fun a b => C.δ (τ.2.1-σ.2.1) (e.1,a) (e.2,b) else √12e-8 • single e.1 e.2 1 else 0
def J (d : Bool) (x : ℕ) (k : ℕ → St V) := cp (St V) 23 • C.A d (k x) (k (x+1+23))
def D (d x k) := site F.sw F.S k x * cj C.c (C.J d (x+1) k) * pr (site F.sw F.S k) (x+25) (x+32)
def U (d x k) := pr (site F.sw F.S k) x (x+32) + C.D d x k
def ε := F.s * C.a * C.H
theorem D_bd (d x) : Bd id x (x+32) (gs fun _ => F.Λ) (gs fun _ => F.Λ) (C.D d x) C.ε := by
  refine ((((F.hS.bd x).mul (.jump _ 23 (cj C.c <| C.A d · ·) C.ha.1 fun τ v => le_trans ?_ (C.ha.2 d τ.2.1 τ.1 v))).mul (stp_pr _ 7 C.hg)).mul (C.hH.bd _)).wk
    (fun k => by rw [mul_one, D]; congr 2; ext; simp [cj, J]; ring) (by simp [ε])
  --> τ : St V;  v : V → ℝ
  --> ⊢ ∑ σ, sq2 (gs (fun x => F.Λ) σ *ᵥ cj C.c (C.A d σ τ) *ᵥ v) ≤ 48e-8 * hs (F.Λ (bif d then 0 else 5) * diagonal fun x => Real.exp (C.c x)) * sq2 fun i => v i / Real.exp (C.c i)
  generalize hG : F.Λ _ * diagonal _ = G, hu : (fun i => v i / _) = u
  --> G : Mat V;  u : V → ℝ;  hG : (F.Λ (bif d then 0 else 5) * diagonal fun x => Real.exp (C.c x)) = G
  --> hu : (fun i => v i / Real.exp (C.c i)) = u
  --> ⊢ ∑ σ, sq2 (gs (fun x => F.Λ) σ *ᵥ cj C.c (C.A d σ τ) *ᵥ v) ≤ 48e-8 * hs G * sq2 u
  rw [Fintype.sum_prod_type, Fintype.sum_eq_single (bif d then 0 else 5) (by simp +contextual [A]), Fintype.sum_prod_type]
  --> ⊢ ∑ x, ∑ y, sq2 (gs (fun x => F.Λ) (bif d then 0 else 5, x, y) *ᵥ cj C.c (C.A d (bif d then 0 else 5, x, y) τ) *ᵥ v) ≤ 48e-8 * hs G * sq2 u
  trans ∑ h : Z4, 12e-8 * (hs G * sq2 u); swap; simp; /-> ⊢ 4 * (12e-8 * (hs G * sq2 u)) ≤ 48e-8 * hs G * sq2 u -/ linarith
  --> ⊢ … ≤ ∑ h, 12e-8 * (hs G * sq2 u)
  have e M : F.Λ (bif d then 0 else 5) *ᵥ cj C.c M *ᵥ v = G *ᵥ M *ᵥ u := by
    rw [← hG, ← hu, ← mulVec_mulVec]; congr 1; ext; rw [mulVec_diagonal]; simp only [mulVec, dotProduct, Finset.mul_sum]; perm 0; simp [cj]; /-> x✝² x✝¹ : V;  x✝ : x✝¹ ∈ univ  ⊢ Real.exp (C.c x✝²) * M x✝² x✝¹ / Real.exp (C.c x✝¹) * v x✝¹ = Real.exp (C.c x✝²) * (M x✝² x✝¹ * (v x✝¹ / Real.exp (C.c x✝¹))) -/ ring
  gcongr with h; simp only [gs, e]; cases d <;> simp [A, -mulVec_mulVec, -smul_single, -smul_of, smul_mulVec, mulVec_smul, ← Finset.mul_sum] <;> rw [Real.sq_sqrt (by norm_num)]
  --> h : Z4;  a✝ : h ∈ univ;  hG : (F.Λ (bif false then 0 else 5) * diagonal fun x => Real.exp (C.c x)) = G
  --> e : ∀ (M : Mat V), F.Λ (bif false then 0 else 5) *ᵥ cj C.c M *ᵥ v = G *ᵥ M *ᵥ u
  --> ⊢ 12e-8 * ∑ i, sq2 (G *ᵥ single i.1 i.2 1 *ᵥ u) ≤ 12e-8 * (hs G * sq2 u)
  · simp [single_mulVec_eq, mulVec_smul, Fintype.sum_prod_type, -mulVec_mulVec, ← Finset.sum_mul, ← Finset.mul_sum]; rw [mul_comm (hs G), ← hs_tr]; /-> ⊢ 12e-8 * ((∑ i, u i ^ 2) * ∑ i, sq2 (col G i)) ≤ 12e-8 * (sq2 u * hs Gᵀ) -/ rfl
  --> h : Z4;  a✝ : h ∈ univ;  hG : (F.Λ (bif true then 0 else 5) * diagonal fun x => Real.exp (C.c x)) = G
  --> e : ∀ (M : Mat V), F.Λ (bif true then 0 else 5) *ᵥ cj C.c M *ᵥ v = G *ᵥ M *ᵥ u
  --> ⊢ 12e-8⁻¹ * ∑ i, sq2 (G *ᵥ (of fun a b => C.δ (τ.2.1 - h) (i.1, a) (i.2, b)) *ᵥ u) ≤ 12e-8 * (hs G * sq2 u)
  · grw [sq2_le, sq2_le, ← Finset.mul_sum, ← Finset.sum_mul, show ∑ e : V × V, hs (of fun a b => C.δ (τ.2.1-h) (e.1,a) (e.2,b)) ≤ 12e-8^2 from
      le_trans (le_of_eq (by simp only [hs, Fintype.sum_prod_type]; perm 0 1 0; rfl)) (C.eig.out.2.2 (τ.2.1-h))]
    --> ⊢ 12e-8⁻¹ * (hs G * (12e-8 ^ 2 * sq2 u)) ≤ 12e-8 * (hs G * sq2 u)
    linarith; /-> ⊢ 0 ≤ sq2 u -/ all_goals simp
theorem D_zero {d} {k : ℕ → St V} (h : (k (x+1)).2.2 = none) : C.D d x k = 0 := by simp [D, J, A, h]
theorem pr_zero {k : ℕ → St V} {M} (h : (k y).2.2 ≠ none) (l : x ≤ y ∧ y < z) : pr (site F.sw M k) x z = 0 := by
  simp [pr_app l.1 l.2.le, pr_cons l.2, site, lk, h]
theorem S_bd (x) : Bd id x (x+32) (gs fun _ => F.Λ) (gs fun _ => F.Λ) (fun k => pr (site F.sw F.S k) x (x+32)) (F.s^32) := stp_pr (g := fun _ _ => F.Λ) _ _ fun _ _ => F.hS
def su := F.s^32 + C.ε
theorem su_ge : F.s^32 ≤ C.su := le_add_of_nonneg_right (C.D_bd true 0).3
theorem U_bd (d x) : Bd id x (x+32) (gs fun _ => F.Λ) (gs fun _ => F.Λ) (C.U d x) C.su := (S_bd x).add (C.D_bd d x)
def c2 (a : V × V) := C.c a.1 + C.c a.2
theorem cj_kron (M N) : cj C.c M ⊗ₖ cj C.c N = cj C.c2 (M ⊗ₖ N) := by ext; simp [cj, c2, Real.exp_add]; /-> i✝ j✝ : V × V  ⊢ Real.exp (C.c i✝.1) * M i✝.1 j✝.1 / Real.exp (C.c j✝.1) * (Real.exp (C.c i✝.2) * N i✝.2 j✝.2 / Real.exp (C.c j✝.2)) = Real.exp (C.c i✝.1) * Real.exp (C.c i✝.2) * (M i✝.1 j✝.1 * N i✝.2 j✝.2) / (Real.exp (C.c j✝.1) * Real.exp (C.c j✝.2)) -/ ring
theorem pr_kron (k x n) : pr (site F.sw F.S (fs false k)) x (x+n) ⊗ₖ pr (site F.sw F.S k) x (x+n) = cj C.c2 (lf Prod.fst (lk 1) k x n (wp (SS C.S))) := by
  trans lf Prod.fst (lk 1) k x n (wp (cj C.c2 <| SS C.S ·)); swap; simp only [lf, cj_wp]; ext; simp [cj]; /-> i✝ j✝ : V × V  ⊢ Om (lk 1) k x n * (Real.exp (C.c2 i✝) * wp (SS C.S) (wd Prod.fst k x n) i✝ j✝ / Real.exp (C.c2 j✝)) = Real.exp (C.c2 i✝) * (Om (lk 1) k x n * wp (SS C.S) (wd Prod.fst k x n) i✝ j✝) / Real.exp (C.c2 j✝) -/ ring
  --> ⊢ … = lf Prod.fst (lk 1) k x n (wp fun x => cj C.c2 (SS C.S x))
  rw [← pr_lf]; induction n with
  --> ⊢ kroneckerMap (fun x1 x2 => x1 * x2) (pr (site F.sw F.S (fs false k)) x (x + 0)) (pr (site F.sw F.S k) x (x + 0)) = pr (fun i => lk 1 (k i) (k (i + 1)) • cj C.c2 (SS C.S (k i).1)) x (x + 0)
  | zero => simp
  --> ih : kroneckerMap (fun x1 x2 => x1 * x2) (pr (site F.sw F.S (fs false k)) x (x + n)) (pr (site F.sw F.S k) x (x + n)) = pr (fun i => lk 1 (k i) (k (i + 1)) • cj C.c2 (SS C.S (k i).1)) x (x + n)
  --> ⊢ kroneckerMap (fun x1 x2 => x1 * x2) (pr (site F.sw F.S (fs false k)) x (x + (n + 1))) (pr (site F.sw F.S k) x (x + (n + 1))) = pr (fun i => lk 1 (k i) (k (i + 1)) • cj C.c2 (SS C.S (k i).1)) x (x + (n + 1))
  | succ n ih => simp only [← add_assoc, pr_succ (x.le_add_right n), ih, mul_kronecker_mul]; congr 1; ext; simp [site, SS, ← cj_kron, C.hS, ← F.lk_fl (x := x+n), fs, fl]; ring
theorem U_sum (σ : St V) (k0) : ∑ k ∈ cyl (Ico x (x+32)) k0, (if k x = σ then 1 else 0 : ℝ) • (C.U false x (fs false k) ⊗ₖ C.U true x k) =
    cj C.c2 (rg σ • SS C.S σ.1 * ((4⁻¹ : ℝ) • C.z8⁻¹ • vecMulVec C.r C.l) * (∑ a, SS C.S a)^7) := by
  let L x n (k : ℕ → St V) := lf Prod.fst (lk 1) k x n (wp (SS C.S))
  have dL x n : Dep id x (x+n) (L x n) := dep_wd _ _ _ _ fun a w _ => a • wp _ w
  have sL x n k0 (c : Z4 → ℝ) : ∑ k ∈ cyl (Ico x (x+n)) k0, c (k x).2.1 • L x n k = Tw (SS C.S) n (c <| (k0 (x+n)).2.1 - ·) := by
    ext a b; /-> a b : V × V  ⊢ (∑ k ∈ cyl (Ico x (x + n)) k0, c (k x).2.1 • L x n k) a b = Tw (SS C.S) n (fun x_1 => c ((k0 (x + n)).2.1 - x_1)) a b -/ simpa [Matrix.sum_apply, L, lf, Tw, mul_left_comm] using Front.sum_one k0 x n fun w h => c h * wp (SS C.S) w a b
  trans cj C.c2 (∑ k ∈ cyl (Ico x (x+25+7)) k0, (if k x = σ then 1 else 0 : ℝ) • L x 1 k * (L (x+1) 24 k + C.J false (x+1) (fs false k) ⊗ₖ C.J true (x+1) k) * L (x+25) 7 k)
  --> ⊢ … = cj C.c2 (∑ k ∈ cyl (Ico x (x + 25 + 7)) k0, (if k x = σ then 1 else 0) • L x 1 k * (L (x + 1) 24 k + kroneckerMap (fun x1 x2 => x1 * x2) (C.J false (x + 1) (fs false k)) (C.J true (x + 1) k)) * L (x + 25) 7 k)
  · have e k : C.U false x (fs false k) ⊗ₖ C.U true x k = cj C.c2 (L x 1 k * (L (x+1) 24 k + C.J false (x+1) (fs false k) ⊗ₖ C.J true (x+1) k) * L (x+25) 7 k) := by
      by_cases h : (k (x+1)).2.2 = none
      --> h : (k (x + 1)).2.2 = none
      · rw [U, U, C.D_zero h, C.D_zero (by exact h)]; /-> ⊢ kroneckerMap (fun x1 x2 => x1 * x2) (pr (site F.sw F.S (fs false k)) x (x + 32) + 0) (pr (site F.sw F.S k) x (x + 32) + 0) = … -/ simp [C.pr_kron, J, A, h, L, ← pr_lf, ← pr_app, add_assoc]
      --> h : ¬(k (x + 1)).2.2 = none
      · simp only [U, pr_zero h (x := x) (z := x+32) (by omega), pr_zero (k := fs false k) h (x := x) (z := x+32) (by omega), zero_add, D, mul_kronecker_mul,
          show L (x+1) 24 k = 0 by simp [L, lf, Om_cons _ _ _ 23, lk, h], cj_mul, cj_kron]
        simp only [L, ← pr_kron, pr_succ le_rfl, pr_self, one_mul]
    ext; simp only [e, cj, Matrix.sum_apply, of_apply, Finset.mul_sum, sum_div]; perm 0; /-> i✝ j✝ : V × V;  x✝ : x✝¹ ∈ cyl (Ico x (x + 25 + 7)) k0  ⊢ (long) -/ split <;> simp
  --> ⊢ cj C.c2 (∑ k ∈ cyl (Ico x (x + 25 + 7)) k0, (if k x = σ then 1 else 0) • L x 1 k * (L (x + 1) 24 k + kroneckerMap (fun x1 x2 => x1 * x2) (C.J false (x + 1) (fs false k)) (C.J true (x + 1) k)) * L (x + 25) 7 k) = …
  congr 1
  --> ⊢ ∑ k ∈ cyl (Ico x (x + 25 + 7)) k0, … = … * (∑ a, SS C.S a) ^ 7
  rw [sum_fac (f := fun _ => rg σ • SS C.S σ.1 * ((4⁻¹ : ℝ) • C.z8⁻¹ • vecMulVec C.r C.l)) (by simp) (by simp) _ (dL _ _), ← Finset.mul_sum]
  --> ⊢ … * ∑ i ∈ cyl (Ico (x + 25) (x + 25 + 7)) k0, L (x + 25) 7 i = rg σ • SS C.S σ.1 * 4⁻¹ • C.z8⁻¹ • vecMulVec C.r C.l * (∑ a, SS C.S a) ^ 7
  · congr 1; /-> ⊢ ∑ i ∈ cyl (Ico (x + 25) (x + 25 + 7)) k0, L (x + 25) 7 i = (∑ a, SS C.S a) ^ 7 -/ simpa [Tw, wp, sum_wp] using sL (x+25) 7 k0 1
  --> ⊢ ∀ (k0 : ℕ → St V), ∑ k ∈ cyl (Ico x (x + 25)) k0, … = …
  intro k0
  rw [sum_fac (y := x+1) (f := fun τ => (if τ.2.1 = σ.2.1 + qq σ.1 then 1 else 0 : ℝ) • rg σ • SS C.S σ.1) (by simp) (by simp)]; rotate_left
  --> ⊢ ∀ (k0 : ℕ → St V), ∑ k ∈ cyl (Ico x (x + 1)) k0, … = (if (k0 (x + 1)).2.1 = σ.2.1 + qq σ.1 then 1 else 0) • rg σ • SS C.S σ.1
  · intro k; ext; simp only [Matrix.sum_apply, Matrix.smul_apply]; simp [sum_cyl_one, L, lf, Om_succ, wd_cons, wp, lk, rg, eq_sub_iff_add_eq, eq_comm, ← ite_and, and_comm]; /-> k : ℕ → St V;  i✝ j✝ : V × V  ⊢ (if σ.2.2 = none ∧ (k (x + 1)).2.1 = σ.2.1 + qq σ.1 then SS C.S σ.1 i✝ j✝ else 0) = ∑ x_1, if σ = x_1 ∧ x_1.2.2 = none ∧ (k (x + 1)).2.1 = x_1.2.1 + qq x_1.1 then SS C.S x_1.1 i✝ j✝ else 0 -/ simp [ite_and]
  --> ⊢ Dep id (x + 1) (x + 25) fun k => L (x + 1) 24 k + …
  · intro k k' a b; /-> k k' : ℕ → St V;  a : ∀ (i : ℕ), x + 1 ≤ i → i < x + 25 → k i = k' i;  b : id (k (x + 25)) = id (k' (x + 25))  ⊢ (fun k => …) k = (fun k => L (x + 1) 24 k + kroneckerMap (fun x1 x2 => x1 * x2) (C.J false (x + 1) (fs false k)) (C.J true (x + 1) k)) k' -/ simp only [dL (x+1) 24 k k' a b, J, fs, a (x+1) le_rfl (by simp), show k (x+1+1+23) = k' (x+1+1+23) from b]
  --> ⊢ ∑ k ∈ cyl (Ico (x + 1) (x + 25)) k0, (if (k (x + 1)).2.1 = σ.2.1 + qq σ.1 then 1 else 0) • rg σ • SS C.S σ.1 * … = …
  simp only [smul_mul_assoc (ite ..), ← mul_smul_comm (ite ..), ← Finset.mul_sum, smul_add, sum_add_distrib]; congr 1
  --> ⊢ ∑ x_1 ∈ cyl (Ico (x + 1) (x + 25)) k0, (if (x_1 (x + 1)).2.1 = σ.2.1 + qq σ.1 then 1 else 0) • L (x + 1) 24 x_1 + ∑ x_1 ∈ cyl (Ico (x + 1) (x + 25)) k0, (if (x_1 (x + 1)).2.1 = σ.2.1 + qq σ.1 then 1 else 0) • kroneckerMap (fun x1 x2 => x1 * x2) (C.J false (x + 1) (fs false x_1)) (C.J true (x + 1) x_1) = 4⁻¹ • C.z8⁻¹ • vecMulVec C.r C.l
  rw [sL (x+1) 24 k0 (if · = _ then 1 else 0), ← eq_sub_iff_add_eq']
  --> ⊢ … = 4⁻¹ • C.z8⁻¹ • vecMulVec C.r C.l - Tw (SS C.S) 24 fun x_1 => if (k0 (x + 1 + 24)).2.1 - x_1 = σ.2.1 + qq σ.1 then 1 else 0
  trans C.δ ((k0 (x+25)).2.1 - (σ.2.1 + qq σ.1)); swap; unfold δ; congr! 4; /-> x✝ : Z4  ⊢ x✝ = (k0 (x + 25)).2.1 - (σ.2.1 + qq σ.1) ↔ (k0 (x + 1 + 24)).2.1 - x✝ = σ.2.1 + qq σ.1 -/ grind
  --> ⊢ … = C.δ ((k0 (x + 25)).2.1 - (σ.2.1 + qq σ.1))
  ext a b; have := sum_jump k0 (x+1) 23 fun ρ τ => cp (St V) 23^2 * if ρ.2.1 = σ.2.1 + qq σ.1 then C.A false (fl (x+1) ρ) (fl (x+25) τ) a.1 b.1 * C.A true ρ τ a.2 b.2 else 0
  --> a b : V × V  ⊢ (∑ x_1 ∈ cyl (Ico (x + 1) (x + 25)) k0, …) a b = C.δ … a b
  rw [← Finset.mul_sum univ, ← mul_assoc, cp_sq, one_mul] at this; rw [Matrix.sum_apply]
  --> this : (∑ κ ∈ cyl (Ico (x + 1) (x + 1 + 1 + 23)) k0, cp (St V) 23 ^ 2 * if (κ (x + 1)).2.1 = σ.2.1 + qq σ.1 then C.A false (fl (x + 1) (κ (x + 1))) (fl (x + 25) (κ (x + 1 + 1 + 23))) a.1 b.1 * C.A true (κ (x + 1)) (κ (x + 1 + 1 + 23)) a.2 b.2 else 0) = ∑ i, if i.2.1 = σ.2.1 + qq σ.1 then C.A false (fl (x + 1) i) (fl (x + 25) (k0 (x + 1 + 1 + 23))) a.1 b.1 * C.A true i (k0 (x + 1 + 1 + 23)) a.2 b.2 else 0
  --> ⊢ ∑ c ∈ cyl (Ico (x + 1) (x + 25)) k0, ((if (c (x + 1)).2.1 = σ.2.1 + qq σ.1 then 1 else 0) • kroneckerMap (fun x1 x2 => x1 * x2) (C.J false (x + 1) (fs false c)) (C.J true (x + 1) c)) a b = …
  refine Eq.trans (by perm 0; split <;> simp [J, fs]; ring) (this.trans ?_)
  --> ⊢ (∑ i, if i.2.1 = σ.2.1 + qq σ.1 then C.A false (fl (x + 1) i) (fl (x + 25) (k0 (x + 1 + 1 + 23))) a.1 b.1 * C.A true i (k0 (x + 1 + 1 + 23)) a.2 b.2 else 0) = …
  rw [Fintype.sum_prod_type, Fintype.sum_eq_single 0 (by simp +contextual [A])]
  --> ⊢ (∑ y, if (0, y).2.1 = σ.2.1 + qq σ.1 then C.A false (fl (x + 1) (0, y)) (fl (x + 25) (k0 (x + 1 + 1 + 23))) a.1 b.1 * C.A true (0, y) (k0 (x + 1 + 1 + 23)) a.2 b.2 else 0) = …
  simp [Fintype.sum_prod_type, A, fl, pI, single, ite_and]; /-> ⊢ √12e-8 * ((√12e-8)⁻¹ * C.δ ((k0 (x + 1 + 1 + 23)).2.1 - (σ.2.1 + qq σ.1)) a b) = … -/ field_simp
def l7 (a) := (C.l ᵥ* (∑ a, SS C.S a)^7) a / (C.c2 a).exp
def gΛ (F : Front V Φ) (d) (σ : St V) := F.Λ (bif d then σ else fl 0 σ).1
theorem l7_le (s u v) : 0 ≤ sq2 (gΛ F false s *ᵥ u) + sq2 (gΛ F true s *ᵥ v) + 2 * ∑ a, u a.1 * C.l7 a * v a.2 := by
  have e (u : V → ℝ) : ∃ w : V → ℝ, u = fun i => (C.c i).exp * w i := ⟨fun i => u i / (C.c i).exp, by ext; /-> x✝ : V  ⊢ u x✝ = Real.exp (C.c x✝) * (fun i => u i / Real.exp (C.c i)) x✝ -/ field_simp⟩
  obtain ⟨u, rfl⟩ := e u; obtain ⟨v, rfl⟩ := e v
  --> ⊢ 0 ≤ sq2 (gΛ F false s *ᵥ fun i => Real.exp (C.c i) * u i) + sq2 (gΛ F true s *ᵥ fun i => Real.exp (C.c i) * v i) + 2 * ∑ a, (fun i => Real.exp (C.c i) * u i) a.1 * C.l7 a * (fun i => Real.exp (C.c i) * v i) a.2
  have := neg_le_of_abs_le (cs_le (g := fun a : V × V => u a.1 * v a.2) (b := (sq2 u + sq2 v)/2) (by norm_num) (by unfold sq2; positivity) C.eig.out.2.1 (by
    --> ⊢ ∑ i, (u i.1 * v i.2) ^ 2 ≤ ((sq2 u + sq2 v) / 2) ^ 2
    simp only [Fintype.sum_prod_type, mul_pow, ← sum_mul_sum, ← sq2.eq_1]; /-> ⊢ sq2 u * sq2 v ≤ ((sq2 u + sq2 v) / 2) ^ 2 -/ linarith [sq_nonneg (sq2 u - sq2 v)]))
  --> this : -(2e-11 * ((sq2 u + sq2 v) / 2)) ≤ ∑ i, (C.l ᵥ* (∑ a, SS C.S a) ^ 7 - C.l) i * (u i.1 * v i.2)
  have k : ∑ a, (C.c a.1).exp * u a.1 * C.l7 a * ((C.c a.2).exp * v a.2) = ∑ a, (C.l ᵥ* (∑ a, SS C.S a)^7) a * (u a.1 * v a.2) := by
    perm 0; simp [l7, c2, Real.exp_add]; /-> x✝¹ : V × V;  x✝ : x✝¹ ∈ univ  ⊢ Real.exp (C.c x✝¹.1) * u x✝¹.1 * ((C.l ᵥ* (∑ a, SS C.S a) ^ 7) x✝¹ / (Real.exp (C.c x✝¹.1) * Real.exp (C.c x✝¹.2))) * (Real.exp (C.c x✝¹.2) * v x✝¹.2) = (C.l ᵥ* (∑ a, SS C.S a) ^ 7) x✝¹ * (u x✝¹.1 * v x✝¹.2) -/ field_simp
  simp only [Pi.sub_apply, sub_mul, sum_sub_distrib, mul_left_comm (C.l _), ← mul_assoc (u _)] at this
  --> this : -(2e-11 * ((sq2 u + sq2 v) / 2)) ≤ ∑ x, (C.l ᵥ* (∑ a, SS C.S a) ^ 7) x * (u x.1 * v x.2) - ∑ x, u x.1 * C.l x * v x.2
  simp only [k, gΛ, cond, fl]; /-> ⊢ 0 ≤ sq2 (F.Λ (pI s.1) *ᵥ fun i => Real.exp (C.c i) * u i) + sq2 (F.Λ s.1 *ᵥ fun i => Real.exp (C.c i) * v i) + 2 * ∑ a, (C.l ᵥ* (∑ a, SS C.S a) ^ 7) a * (u a.1 * v a.2) -/ linarith [C.hl s.1 u v]
def PU (e d) (a : Un (St V)) (τ) := C.U d (32*e) (fs d (ub (loc e a τ)))
set_option maxHeartbeats 400000
attribute [local irreducible] cyl words ub
theorem bulk : ∃ B : Bond (St V) V, B.g = gΛ F ∧ B.k = C.k ∧ (∀ b, pair B.l b = C.l7 b.2) ∧
    ∀ e (B' : Bond (St V) V), B'.g = gΛ F → (∀ b, pair B'.l b = C.l7 b.2) → Cell B B' (C.PU e) C.su := by
  have z1 : 0.99999 ≤ C.z8 := by unfold z8; /-> ⊢ 0.99999 ≤ C.l ᵥ* (∑ a, SS C.S a) ^ 8 ⬝ᵥ C.r -/ linarith [abs_le.1 C.eig.out.1]
  have z0 : √(4*C.z8)⁻¹ ^ 2 = (4*C.z8)⁻¹ := Real.sq_sqrt (by positivity)
  let ρ d (σ : St V) := (rg σ * √(4*C.z8)⁻¹) • C.ρ d (bif d then σ else fl 0 σ).1
  have e (b : St V × V × V) : ∑ j, ρ false b.1 j b.2.1 * ρ true b.1 j b.2.2 = rg b.1 * (4*C.z8)⁻¹ * ((C.c2 b.2).exp * (SS C.S b.1.1 *ᵥ C.r) b.2) := by
    rw [c2, Real.exp_add, ← C.hρ, Finset.mul_sum, ← z0]; perm 0; simp only [ρ, rg, Matrix.smul_apply, smul_eq_mul, cond, fl]; /-> x✝¹ : V;  x✝ : x✝¹ ∈ univ  ⊢ (if b.1.2.2 = none then 1 else 0) * √(4 * C.z8)⁻¹ * C.ρ false (pI b.1.1) x✝¹ b.2.1 * ((if b.1.2.2 = none then 1 else 0) * √(4 * C.z8)⁻¹ * C.ρ true b.1.1 x✝¹ b.2.2) = (if b.1.2.2 = none then 1 else 0) * √(4 * C.z8)⁻¹ ^ 2 * (C.ρ false (pI b.1.1) x✝¹ b.2.1 * C.ρ true b.1.1 x✝¹ b.2.2) -/ split <;> ring
  obtain ⟨B, a, b, c⟩ := bond_ex (gΛ F) C.l7 ρ C.k1.1 C.l7_le (fun d => by
    --> d : Bool  ⊢ ∑ s, ∑ j, sq2 (gΛ F d s *ᵥ ρ d s j) ≤ C.k ^ 2
    simp only [← hs_mul', ρ, smul_mul_assoc, hs_smul, mul_pow, z0]; grw [← C.hk d, ← show C.z8⁻¹ ≤ 1.0001 by grw [← z1]; norm_num, Finset.mul_sum]
    swap; /-> ⊢ 0 ≤ ∑ s, ∑ j, sq2 (F.Λ s *ᵥ C.ρ d s j) -/ simp [sum_nonneg]
    --> ⊢ ∑ x, rg x ^ 2 * (4 * C.z8)⁻¹ * hs (C.ρ d (bif d then x else fl 0 x).1 * (gΛ F d x)ᵀ) ≤ ∑ i, C.z8⁻¹ * ∑ j, sq2 (F.Λ i *ᵥ C.ρ d i j)
    cases d <;> simp [Fintype.sum_prod_type, rg, gΛ, fl, hs_mul'] <;> [rw [sumI]; skip] <;> gcongr 1 <;> (try rw [pII]) <;> linarith) (by
    --> ⊢ ∑ b, (∑ j, ρ false b.1 j b.2.1 * ρ true b.1 j b.2.2) * C.l7 b.2 = 1
    simp only [e]; rw [← div_self (a := C.z8) (by positivity)]; nth_rw 2 [z8]
    --> ⊢ ∑ x, rg x.1 * (4 * C.z8)⁻¹ * (Real.exp (C.c2 x.2) * (SS C.S x.1.1 *ᵥ C.r) x.2) * C.l7 x.2 = C.l ᵥ* (∑ a, SS C.S a) ^ 8 ⬝ᵥ C.r / C.z8
    rw [pow_succ, ← vecMul_vecMul, ← dotProduct_mulVec, sum_mulVec, Fintype.sum_prod_type_right, dotProduct, sum_div]; perm 0
    --> x✝¹ : V × V;  x✝ : x✝¹ ∈ univ
    --> ⊢ ∑ x, rg (x, x✝¹).1 * (4 * C.z8)⁻¹ * (Real.exp (C.c2 (x, x✝¹).2) * (SS C.S (x, x✝¹).1.1 *ᵥ C.r) (x, x✝¹).2) * C.l7 (x, x✝¹).2 = (C.l ᵥ* (∑ a, SS C.S a) ^ 7) x✝¹ * (∑ i, SS C.S i *ᵥ C.r) x✝¹ / C.z8
    simp [Fintype.sum_prod_type, rg, l7, Finset.mul_sum, sum_div]; perm 0; /-> x✝² : x✝³ ∈ univ;  x✝¹ : Le  ⊢ 4 * (C.z8⁻¹ * 4⁻¹ * (Real.exp (C.c2 x✝³) * (SS C.S x✝¹ *ᵥ C.r) x✝³) * ((C.l ᵥ* (∑ a, SS C.S a) ^ 7) x✝³ / Real.exp (C.c2 x✝³))) = (C.l ᵥ* (∑ a, SS C.S a) ^ 7) x✝³ * (SS C.S x✝¹ *ᵥ C.r) x✝³ / C.z8 -/ field_simp)
  --> B : Bond (St V) V;  a : B.g = gΛ F;  b : B.k = C.k
  --> c : ∀ (b : St V × V × V), pair B.l b = C.l7 b.2 ∧ pair B.r b = ∑ j, ρ false b.1 j b.2.1 * ρ true b.1 j b.2.2
  refine ⟨B, a, b, by simp [c], fun x B' g l => ⟨fun d τ v => by rw [a, g]; have := loc_bd (x := x) (d := d) (C.U_bd d (32*x)) τ v; exact this, fun u v => ?_⟩⟩
  --> x : ℕ;  B' : Bond (St V) V;  g : B'.g = gΛ F;  l : ∀ (b : St V × V × V), pair B'.l b = C.l7 b.2
  --> u v : St V × V × V
  --> ⊢ ∑ k, C.PU x false (u.1, k) v.1 u.2.1 v.2.1 * C.PU x true (u.1, k) v.1 u.2.2 v.2.2 = pair B.r u * pair B'.l v
  have := congrFun₂ (C.U_sum (x := 32*x) u.1 (ub fun _ => (v.1, fun _ => v.1))) u.2 v.2
  --> this : (∑ k ∈ cyl (Ico (32 * x) (32 * x + 32)) (ub fun x => (v.1, fun x => v.1)), (if k (32 * x) = u.1 then 1 else 0) • kroneckerMap (fun x1 x2 => x1 * x2) (C.U false (32 * x) (fs false k)) (C.U true (32 * x) k)) u.2 v.2 = cj C.c2 (rg u.1 • SS C.S u.1.1 * 4⁻¹ • C.z8⁻¹ • vecMulVec C.r C.l * (∑ a, SS C.S a) ^ 7) u.2 v.2
  rw [Matrix.sum_apply, ← mul_add_one, ← sum_loc, Fintype.sum_prod_type] at this
  --> this : ∑ x_1, ∑ y, ((if ub (loc x (x_1, y) v.1) (32 * x) = u.1 then 1 else 0) • kroneckerMap (fun x1 x2 => x1 * x2) (C.U false (32 * x) (fs false (ub (loc x (x_1, y) v.1)))) (C.U true (32 * x) (ub (loc x (x_1, y) v.1)))) u.2 v.2 = …
  refine Eq.trans ?_ (this.trans ?_) <;> clear this
  --> ⊢ … = ∑ x_1, ∑ y, ((if ub (loc x (x_1, y) v.1) (32 * x) = u.1 then 1 else 0) • kroneckerMap (fun x1 x2 => x1 * x2) (C.U false (32 * x) (fs false (ub (loc x (x_1, y) v.1)))) (C.U true (32 * x) (ub (loc x (x_1, y) v.1)))) u.2 v.2
  · simp only [Matrix.smul_apply]; simp [blk_ub.1, loc]; /-> ⊢ … = ∑ x_1, C.U false (32 * x) (fs false (ub (loc x (u.1, x_1) v.1))) u.2.1 v.2.1 * C.U true (32 * x) (ub (loc x (u.1, x_1) v.1)) u.2.2 v.2.2 -/ rfl
  --> ⊢ cj C.c2 (rg u.1 • SS C.S u.1.1 * 4⁻¹ • C.z8⁻¹ • vecMulVec C.r C.l * (∑ a, SS C.S a) ^ 7) u.2 v.2 = pair B.r u * pair B'.l v
  · simp [c, e, l, l7, cj, mul_vecMulVec, vecMulVec_mul, vecMulVec_apply]; /-> ⊢ Real.exp (C.c2 u.2) * (4⁻¹ * (C.z8⁻¹ * (rg u.1 * ((SS C.S u.1.1 *ᵥ C.r) u.2 * (C.l ᵥ* (∑ a, SS C.S a) ^ 7) v.2)))) / Real.exp (C.c2 v.2) = rg u.1 * (C.z8⁻¹ * 4⁻¹) * (Real.exp (C.c2 u.2) * (SS C.S u.1.1 *ᵥ C.r) u.2) * ((C.l ᵥ* (∑ a, SS C.S a) ^ 7) v.2 / Real.exp (C.c2 v.2)) -/ ring
def zE := C.l ᵥ* (∑ a, SS C.S a)^7 ⬝ᵥ C.ry
theorem zE_ge : 1 ≤ C.zE := by
  have := neg_le_of_abs_le (cs_le (by norm_num) C.k1.2.2 C.eig.out.2.1 C.hz.1)
  --> this : -(2e-11 * C.u) ≤ ∑ i, (C.l ᵥ* (∑ a, SS C.S a) ^ 7 - C.l) i * C.ry i
  rw [← dotProduct, sub_dotProduct] at this; unfold zE; /-> this : -(2e-11 * C.u) ≤ C.l ᵥ* (∑ a, SS C.S a) ^ 7 ⬝ᵥ C.ry - C.l ⬝ᵥ C.ry  ⊢ 1 ≤ C.l ᵥ* (∑ a, SS C.S a) ^ 7 ⬝ᵥ C.ry -/ linarith [C.hz]
def PY (e d) (a : Un (St V)) (_ : St V) := √C.zE⁻¹ • F.Y (32*e) (fs d (ub (loc e a 0)))
theorem last (e) : ∃ B : Bond (St V) V, B.g = gΛ F ∧ B.k = C.k ∧ (∀ b, pair B.l b = C.l7 b.2) ∧ Cell B triv (C.PY e) C.su := by
  have z1 := C.zE_ge; obtain ⟨k1, k2, -⟩ := C.k1
  --> z1 : 1 ≤ C.zE;  k1 : 1 ≤ C.k;  k2 : C.k ≤ F.s ^ 32
  have : Bd id (32*e) (32*e+4+1+27) (gs fun _ => F.Λ) (fun _ => tg) (F.Y (32*e)) C.k := by
    refine .fin _ _ _ (dep_wd _ _ _ _ fun a w σ => a • rg σ • F.y w σ.1) (by positivity) (fun _ => sq2_tg) _ (fun k => Eq.trans (sum_congr rfl fun κ h => ?_)
      (sum_str _ _ _ k _ _ _ (sum_lk (F.sw^2)) 4 fun w s _ => rg (k (32*e+4))^2 * sq2 (F.Λ s *ᵥ F.y w (k (32*e+4)).1)))
      (le_trans (a := ∑ σ : St V, ∑ w ∈ words 4, wn (F.sw^2) w σ.1 * (rg σ^2 * sq2 (F.Λ (w.headD σ.1) *ᵥ F.y w σ.1))) ?_ C.hy)
    --> k κ : ℕ → St V;  h : κ ∈ cyl (Ico (32 * e) (32 * e + 4)) k
    --> ⊢ sq2 (gs (fun x => F.Λ) (κ (32 * e)) *ᵥ Om (lk F.sw) κ (32 * e) 4 • rg (κ (32 * e + 4)) • F.y (wd Prod.fst κ (32 * e) 4) (κ (32 * e + 4)).1) = Om (lk (F.sw ^ 2)) κ (32 * e) 4 * (rg (k (32 * e + 4)) ^ 2 * sq2 (F.Λ (κ (32 * e)).1 *ᵥ F.y (wd Prod.fst κ (32 * e) 4) (k (32 * e + 4)).1))
    simp [mem_cyl.1 h (32*e+4), mulVec_smul, Om, ← Finset.prod_pow, lk_sq, gs]; /-> ⊢ ∑ σ, ∑ w ∈ words 4, wn (F.sw ^ 2) w σ.1 * (rg σ ^ 2 * sq2 (F.Λ (w.headD σ.1) *ᵥ F.y w σ.1)) ≤ 4 * ∑ s, ∑ w ∈ words 4, wn (F.sw ^ 2) w s * sq2 (F.Λ (w.headD s) *ᵥ F.y w s) -/ simp [Fintype.sum_prod_type, rg, Finset.mul_sum]
  --> this : Bd id (32 * e) (32 * e + 4 + 1 + 27) (gs fun x => F.Λ) (fun x => tg) (F.Y (32 * e)) C.k
  have bd d τ v : ∑ a, sq2 (gΛ F d a.1 *ᵥ C.PY e d a τ *ᵥ v) ≤ C.k^2 * sq2 (tg *ᵥ v) :=
    loc_bd ((this.smul √C.zE⁻¹).wk (fun _ => rfl) (by grw [abs_of_nonneg (by simp), ← z1]; simp)) 0 v
  obtain ⟨B, a, b, c⟩ := bond_ex (gΛ F) C.l7 (fun d σ => of fun j a => C.PY e d (σ,j) 0 a 0) k1 C.l7_le
    (fun d => by have := bd d 0 (Pi.single 0 1); rw [sq2_tg, Fintype.sum_prod_type] at this; simpa using! this) (by
    --> ⊢ ∑ b, (∑ j, of (fun j a => C.PY e false (b.1, j) 0 a 0) j b.2.1 * of (fun j a => C.PY e true (b.1, j) 0 a 0) j b.2.2) * C.l7 b.2 = 1
    rw [← div_self (a := C.zE) (by positivity)]; nth_rw 1 [zE]; rw [Fintype.sum_prod_type_right, dotProduct, sum_div]; refine sum_congr rfl fun a _ => ?_
    --> a : V × V;  x✝ : a ∈ univ
    --> ⊢ ∑ x, (∑ j, of (fun j a_1 => C.PY e false ((x, a).1, j) 0 a_1 0) j (x, a).2.1 * of (fun j a_1 => C.PY e true ((x, a).1, j) 0 a_1 0) j (x, a).2.2) * C.l7 (x, a).2 = (C.l ᵥ* (∑ a, SS C.S a) ^ 7) a * C.ry a / C.zE
    have := (Front.sum_end (V := V) (ub fun _ => (0, fun _ => 0)) (32*e) 4 fun w (σ : St V) => rg σ^2 * (F.y (iv w) (pI σ.1) a.1 * F.y w σ.1 a.2) * (√C.zE⁻¹^2 * C.l7 a))
    --> this : ∑ κ ∈ cyl (Ico (32 * e) (32 * e + 4 + 1 + 27)) (ub fun x => (0, fun x => 0)), cp (St V) 27 ^ 2 * (Om (lk 1) κ (32 * e) 4 * (rg (κ (32 * e + 4)) ^ 2 * (F.y (iv (wd Prod.fst κ (32 * e) 4)) (pI (κ (32 * e + 4)).1) a.1 * F.y (wd Prod.fst κ (32 * e) 4) (κ (32 * e + 4)).1 a.2) * (√C.zE⁻¹ ^ 2 * C.l7 a))) = ∑ σ, ∑ w ∈ words 4, rg σ ^ 2 * (F.y (iv w) (pI σ.1) a.1 * F.y w σ.1 a.2) * (√C.zE⁻¹ ^ 2 * C.l7 a)
    rw [show 32*e+4+1+27 = 32*(e+1) by ring, ← sum_loc, Fintype.sum_prod_type] at this; refine Eq.trans ?_ (this.trans ?_) <;> clear this
    --> this : Bd id (32 * e) (32 * e + 4 + 1 + 27) (gs fun x => F.Λ) (fun x => tg) (F.Y (32 * e)) C.k
    --> ⊢ … = ∑ x, ∑ y, cp (St V) 27 ^ 2 * (Om (lk 1) (ub (loc e (x, y) 0)) (32 * e) 4 * (rg (ub (loc e (x, y) 0) (32 * e + 4)) ^ 2 * (F.y (iv (wd Prod.fst (ub (loc e (x, y) 0)) (32 * e) 4)) (pI (ub (loc e (x, y) 0) (32 * e + 4)).1) a.1 * F.y (wd Prod.fst (ub (loc e (x, y) 0)) (32 * e) 4) (ub (loc e (x, y) 0) (32 * e + 4)).1 a.2) * (√C.zE⁻¹ ^ 2 * C.l7 a)))
    · congr! 2; simp [PY, Front.Y, cl, ← F.Om_fl, show fs (V := V) true = id from rfl, wd_cons, fs, fl, rg, Finset.sum_mul]; perm 0; /-> x✝² : St V;  a✝ : x✝² ∈ univ;  x✝¹ : Fin 31 → St V;  x✝ : x✝¹ ∈ univ  ⊢ (long) -/ by_cases h : (ub (loc e (‹St V›, ‹Fin 31 → St V›) 0) (32*e+4)).2.2 = none <;> simp only [h, if_true, if_false, Pi.zero_apply] <;> ring
    --> this : Bd id (32 * e) (32 * e + 4 + 1 + 27) (gs fun x => F.Λ) (fun x => tg) (F.Y (32 * e)) C.k
    --> ⊢ ∑ σ, ∑ w ∈ words 4, rg σ ^ 2 * (F.y (iv w) (pI σ.1) a.1 * F.y w σ.1 a.2) * (√C.zE⁻¹ ^ 2 * C.l7 a) = …
    · rw [Real.sq_sqrt (by positivity)]; simp [Fintype.sum_prod_type, rg, ← Finset.sum_mul, ← Finset.mul_sum, C.hry, l7, c2, Real.exp_add]; /-> ⊢ 4 * ((∑ i, ∑ x ∈ words 4, F.y (iv x) (pI i) a.1 * F.y x i a.2) * (C.zE⁻¹ * ((C.l ᵥ* (∑ a, SS C.S a) ^ 7) a / (Real.exp (C.c a.1) * Real.exp (C.c a.2))))) = (C.l ᵥ* (∑ a, SS C.S a) ^ 7) a * ((4 * ∑ s, ∑ w ∈ words 4, F.y (iv w) (pI s) a.1 * F.y w s a.2) / (Real.exp (C.c a.1) * Real.exp (C.c a.2))) / C.zE -/ ring)
  --> B : Bond (St V) V;  a : B.g = gΛ F;  b : B.k = C.k
  --> c : ∀ (b : St V × V × V), pair B.l b = C.l7 b.2 ∧ pair B.r b = ∑ j, of (fun j a => C.PY e false (b.1, j) 0 a 0) j b.2.1 * of (fun j a => C.PY e true (b.1, j) 0 a 0) j b.2.2
  refine ⟨B, a, b, by simp [c], fun d τ v => ?_, fun u v => by simp only [c, triv_l, mul_one]; /-> u v : St V × V × V  ⊢ ∑ k, C.PY e false (u.1, k) v.1 u.2.1 v.2.1 * C.PY e true (u.1, k) v.1 u.2.2 v.2.2 = ∑ j, of (fun j a => C.PY e false (u.1, j) 0 a 0) j u.2.1 * of (fun j a => C.PY e true (u.1, j) 0 a 0) j u.2.2 -/ rfl⟩
  --> d : Bool;  τ : St V;  v : V → ℝ
  --> ⊢ ∑ a, sq2 (B.g d a.1 *ᵥ C.PY e d a τ *ᵥ v) ≤ C.su ^ 2 * sq2 (triv.g d τ *ᵥ v)
  have := k2.trans C.su_ge; rw [a]; /-> this : C.k ≤ C.su  ⊢ ∑ a, sq2 (gΛ F d a.1 *ᵥ C.PY e d a τ *ᵥ v) ≤ C.su ^ 2 * sq2 (triv.g d τ *ᵥ v) -/ exact (bd d τ v).trans (mul_le_mul_of_nonneg_right (by gcongr) (sq2_pos _))
def ε2 := √((C.ε*C.su)^2 + (F.s^32*C.ε)^2)
def cz (M e : ℕ) := if e ≤ M then 1 else C.zE⁻¹
theorem two_eq (M e) : let P := if e < M then C.PU e else C.PY e
    ∃ D, Bd id (32*e) (32*(e+1)) (g2 F.ΛΛ) (F.tG M (e+1)) D C.ε2 ∧ (∀ k, Om (dbl (lk F.sw)) k (32*e) 2 ≠ 0 → D k = 0) ∧
    ∀ κ, two P P e κ = C.cz M (e+1) • F.clean M e (sd κ) + D (sd κ) := by
  simp only [Front.tG, cz, Front.clean, Nat.add_one_le_iff]; split
  --> h✝ : e < M
  --> ⊢ ∃ D, Bd id (32 * e) (32 * (e + 1)) (g2 F.ΛΛ) (g2 F.ΛΛ) D C.ε2 ∧ … ∧ ∀ (κ : …), two (C.PU e) (C.PU e) e κ = 1 • F.L 32 (32 * e) (wp (gk F.S F.S)) (sd κ) + D (sd κ)
  · refine ⟨_, ((C.D_bd false _).kron (C.U_bd true _)).orth ((S_bd _).kron (C.D_bd true _)) fun k => ?_, fun k h => ?_, fun κ => ?_⟩
    --> k : ℕ → St V × St V
    --> ⊢ kroneckerMap (fun x1 x2 => x1 * x2) (C.D false (32 * e) fun x => (k x).1) (C.U true (32 * e) fun x => (k x).2) = 0 ∨ kroneckerMap (fun x1 x2 => x1 * x2) (pr (site F.sw F.S fun x => (k x).1) (32 * e) (32 * e + 32)) (C.D true (32 * e) fun x => (k x).2) = 0
    · by_cases h : (k (32*e+1)).1.2.2 = none
      --> h : (k (32 * e + 1)).1.2.2 = none
      left; rw [C.D_zero (by exact h)]; simp; right; rw [pr_zero (y := 32*e+1) (by exact h) (by omega)]; /-> h : ¬(k (32 * e + 1)).1.2.2 = none  ⊢ kroneckerMap (fun x1 x2 => x1 * x2) 0 (C.D true (32 * e) fun x => (k x).2) = 0 -/ simp
    --> k : ℕ → St V × St V;  h : Om (dbl (lk F.sw)) k (32 * e) 2 ≠ 0
    --> ⊢ kroneckerMap (fun x1 x2 => x1 * x2) (C.D false (32 * e) fun x => (k x).1) (C.U true (32 * e) fun x => (k x).2) + kroneckerMap (fun x1 x2 => x1 * x2) (pr (site F.sw F.S fun x => (k x).1) (32 * e) (32 * e + 32)) (C.D true (32 * e) fun x => (k x).2) = 0
    · simp [Om_succ, dbl, lk] at h; simp [D_zero, h]
    --> κ : ℕ → (St V × (Fin 31 → St V)) × St V × (Fin 31 → St V)
    --> ⊢ two (C.PU e) (C.PU e) e κ = … + (kroneckerMap (fun x1 x2 => x1 * x2) (C.D false (32 * e) fun x => (sd κ x).1) (C.U true (32 * e) fun x => (sd κ x).2) + kroneckerMap (fun x1 x2 => x1 * x2) (pr (site F.sw F.S fun x => (sd κ x).1) (32 * e) (32 * e + 32)) (C.D true (32 * e) fun x => (sd κ x).2))
    have u d (κ : ℕ → Un (St V)) : C.PU e d (κ e) (κ (e+1)).1 = C.U d (32*e) (fs d (ub κ)) := ((blk_fs d).bd (x := e) (y := e+1) (C.U_bd d _)).2 (loc e (κ e) (κ (e+1)).1) κ (by grind [loc]) (by simp [loc])
    rw [two, u _ (κ · |>.1), u _ (κ · |>.2), one_smul, Front.L_kron, add_left_comm, ← kronecker_add, add_comm]; /-> ⊢ kroneckerMap (fun x1 x2 => x1 * x2) (C.U false (32 * e) (fs false (ub fun x => (κ x).1))) (C.U true (32 * e) (fs true (ub fun x => (κ x).2))) = kroneckerMap (fun x1 x2 => x1 * x2) … (pr (site F.sw F.S fun x => (sd κ x).2) (32 * e) (32 * e + 32) + C.D true (32 * e) fun x => (sd κ x).2) + kroneckerMap (fun x1 x2 => x1 * x2) (C.D false (32 * e) fun x => (sd κ x).1) (C.U true (32 * e) fun x => (sd κ x).2) -/ exact add_kronecker ..
  --> h✝ : ¬e < M
  --> ⊢ ∃ D, Bd id (32 * e) (32 * (e + 1)) (g2 F.ΛΛ) (fun x => kroneckerMap (fun x1 x2 => x1 * x2) tg tg) D C.ε2 ∧ … ∧ ∀ (κ : …), two (C.PY e) (C.PY e) e κ = C.zE⁻¹ • F.en 4 (32 * e) (fun w s x => F.yy w s) (sd κ) + D (sd κ)
  refine ⟨_, .zero (by simp) (Real.sqrt_nonneg _), by simp, fun κ => ?_⟩
  --> κ : ℕ → (St V × (Fin 31 → St V)) × St V × (Fin 31 → St V)
  --> ⊢ two (C.PY e) (C.PY e) e κ = C.zE⁻¹ • F.en 4 (32 * e) (fun w s x => F.yy w s) (sd κ) + 0
  have u d (κ : ℕ → Un (St V)) τ : C.PY e d (κ e) τ = √C.zE⁻¹ • F.Y (32*e) (fs d (ub κ)) := by simp (disch := omega) only [PY, Front.Y, Om_succ, Om_zero, wd_cons, wd_zero, fs, loc_eq]
  rw [two, u _ (κ · |>.1), u _ (κ · |>.2), smul_kronecker, kronecker_smul, smul_smul, Real.mul_self_sqrt (by have := C.zE_ge; positivity), add_zero]
  --> ⊢ C.zE⁻¹ • kroneckerMap (fun x1 x2 => x1 * x2) (F.Y (32 * e) (fs false (ub fun x => (κ x).1))) (F.Y (32 * e) (fs true (ub fun x => (κ x).2))) = …
  congr 1; ext; simp only [Front.en, cp_two (X := St V)]; simp [Front.Y, cl, Om_succ, wd_cons, fs, sd, dbl, l2, Front.yy]; ring
def emb : (V ⊕ V) × (V ⊕ V) ↪ (Fin 31 → St V) := (Function.Embedding.nonempty_of_card_le (by
  --> ⊢ Fintype.card ((V ⊕ V) × (V ⊕ V)) ≤ Fintype.card (Fin 31 → St V)
  grw [Fintype.card_fun, ← Nat.le_self_pow (by simp)]; simp; nlinarith)).some
def P0 (d) (a : Un (St V)) (s : Le) := (cell_ex emb triv C.bulk.choose).choose d a (s,0)
def line (M : ℕ) : Line (St V) (Fin 31 → St V) V where
  L := M+3
  e := emb
  b x := if x = 0 ∨ M+2 < x then triv else if x < M+2 then C.bulk.choose else (C.last x).choose
  P x := if x = 0 then fun d a τ => C.P0 d a τ.1 else if x < M+2 then C.PU x else C.PY x
  s := C.su
  k := C.k
  hs := by linarith [C.k1, C.su_ge]
  hk x := by split_ifs; /-> h✝ : x = 0 ∨ M + 2 < x  ⊢ triv.k ≤ C.k -/ exacts [C.k1.1, C.bulk.choose_spec.2.1.le, (C.last x).choose_spec.2.1.le]
  b0 := by simp
  bL := by simp
  hP x h := by
    --> ⊢ Cell (if x = 0 ∨ M + 2 < x then triv else if x < M + 2 then ⋯.choose else ⋯.choose) (if x + 1 = 0 ∨ M + 2 < x + 1 then triv else if x + 1 < M + 2 then ⋯.choose else ⋯.choose) (if x = 0 then fun d a τ => C.P0 d a τ.1 else if x < M + 2 then C.PU x else C.PY x) C.su
    obtain ⟨a, -, b, c⟩ := C.bulk.choose_spec
    --> a : ⋯.choose.g = gΛ F;  b : ∀ (b : St V × V × V), pair ⋯.choose.l b = C.l7 b.2
    --> c : ∀ (e : ℕ) (B' : Bond (St V) V), B'.g = gΛ F → (∀ (b : St V × V × V), pair B'.l b = C.l7 b.2) → Cell ⋯.choose B' (C.PU e) C.su
    obtain rfl | z := eq_or_ne x 0
    --> h : 0 < M + 3
    --> ⊢ Cell (if 0 = 0 ∨ M + 2 < 0 then triv else if 0 < M + 2 then ⋯.choose else ⋯.choose) (if 0 + 1 = 0 ∨ M + 2 < 0 + 1 then triv else if 0 + 1 < M + 2 then ⋯.choose else ⋯.choose) (if 0 = 0 then fun d a τ => C.P0 d a τ.1 else if 0 < M + 2 then C.PU 0 else C.PY 0) C.su
    · obtain ⟨u, v⟩ := (cell_ex emb triv C.bulk.choose).choose_spec
      --> u : ∀ (d : Bool) (t : St V) (v : V → ℝ), ∑ a, sq2 (triv.g d a.1 *ᵥ ⋯.choose d a t *ᵥ v) ≤ triv.k ^ 2 * sq2 (⋯.choose.g d t *ᵥ v)
      --> v : ∀ (u v : St V × V × V), ∑ k, ⋯.choose false (u.1, k) v.1 u.2.1 v.2.1 * ⋯.choose true (u.1, k) v.1 u.2.2 v.2.2 = pair triv.r u * pair ⋯.choose.l v
      rw [if_pos (.inl rfl), if_neg (by omega), if_pos (by omega), if_pos rfl]
      --> ⊢ Cell triv ⋯.choose (fun d a τ => C.P0 d a τ.1) C.su
      refine ⟨fun d τ v => (u d _ v).trans ?_, fun p q => (v p ((q.1.1,0),q.2)).trans (by rw [b, b])⟩
      --> d : Bool;  τ : St V;  v : V → ℝ
      --> ⊢ triv.k ^ 2 * sq2 (⋯.choose.g d (τ.1, 0) *ᵥ v) ≤ C.su ^ 2 * sq2 (⋯.choose.g d τ *ᵥ v)
      grw [a, ← show 1 ≤ C.su by linarith [C.k1, C.su_ge]]; cases d <;> rfl; /-> ⊢ 0 ≤ sq2 (gΛ F d τ *ᵥ v) -/ apply sq2_pos
    --> z : x ≠ 0
    rw [if_neg (by omega), if_neg z]; simp only [Nat.add_one_ne_zero, false_or]; split_ifs <;> try omega
    --> h✝² : x < M + 2;  h✝¹ : ¬M + 2 < x + 1;  h✝ : x + 1 < M + 2  ⊢ Cell ⋯.choose ⋯.choose (C.PU x) C.su
    exacts [c _ _ a b, c _ _ (C.last _).choose_spec.1 (C.last _).choose_spec.2.2.1, (C.last _).choose_spec.2.2.2]
theorem line_gg (M) (h : x ≠ 0) : ((C.line M).b x).gg = F.tG (M+2) x ∘ Prod.map (fl 0) id := by
  simp only [line, Front.tG, Bond.gg]; split_ifs <;> try omega
  --> h✝¹ : x = 0 ∨ M + 2 < x;  h✝ : ¬x ≤ M + 2
  --> ⊢ gk (triv.g false) (triv.g true) = (fun x => kroneckerMap (fun x1 x2 => x1 * x2) tg tg) ∘ Prod.map (fl 0) id
  · rfl
  --> h✝² : ¬(x = 0 ∨ M + 2 < x);  h✝¹ : x < M + 2;  h✝ : x ≤ M + 2
  --> ⊢ gk (⋯.choose.g false) (⋯.choose.g true) = g2 F.ΛΛ ∘ Prod.map (fl 0) id
  · rw [C.bulk.choose_spec.1]; /-> ⊢ gk (gΛ F false) (gΛ F true) = g2 F.ΛΛ ∘ Prod.map (fl 0) id -/ rfl
  --> h✝² : ¬(x = 0 ∨ M + 2 < x);  h✝¹ : ¬x < M + 2;  h✝ : x ≤ M + 2
  --> ⊢ gk (⋯.choose.g false) (⋯.choose.g true) = g2 F.ΛΛ ∘ Prod.map (fl 0) id
  · rw [(C.last x).choose_spec.1]; rfl
end Cut
end Tet

end
end

section -- T.Pile

/-! The free energy of a pile of rows. -/
noncomputable section
namespace Tet
open Finset Matrix Real Classical
open scoped Matrix.Norms.Frobenius
set_option maxHeartbeats 400000
def rs {X : Type} (s : Finset X) (f : X → X → ℝ) : Mat s := of fun a b => f a b
theorem cyc {X : Type} [DecidableEq X] (s : Finset X) (n) (f : ℕ → X → X → ℝ) :
    ∑ κ ∈ Fintype.piFinset fun _ => s, ∏ i : Fin (n+1), f i (κ i) (κ (i+1)) = trace (pr (rs s <| f ·) 0 (n+1)) := by
  have (G : Mat s) : ∑ κ : Fin (n+1) → s, (∏ i : Fin n, f i (κ i.castSucc) (κ i.succ)) * G (κ (.last n)) (κ 0) = trace (pr (rs s <| f ·) 0 n * G) := by
    induction n generalizing G with
    --> ⊢ ∑ κ, … * G (κ (Fin.last 0)) (κ 0) = (pr (fun x => rs s (f x)) 0 0 * G).trace
    | zero => simp [sum_fcons, trace]
    | succ n ih =>
      --> ih : ∀ (G : Mat ↥s), ∑ κ, (∏ i, f ↑i ↑(κ i.castSucc) ↑(κ i.succ)) * G (κ (Fin.last n)) (κ 0) = (pr (fun x => rs s (f x)) 0 n * G).trace
      --> ⊢ ∑ κ, … * G (κ (Fin.last (n + 1))) (κ 0) = (pr (fun x => rs s (f x)) 0 (n + 1) * G).trace
      rw [pr_succ (by simp), mul_assoc, ← ih, ← (Fin.snocEquiv _).sum_comp, Fintype.sum_prod_type_right]; perm 0
      --> x✝¹ : Fin (n + 1) → ↥s;  x✝ : x✝¹ ∈ univ
      --> ⊢ ∑ x, (∏ i, f ↑i ↑((Fin.snocEquiv fun i => ↥s) (x, x✝¹) i.castSucc) ↑((Fin.snocEquiv fun i => ↥s) (x, x✝¹) i.succ)) * G ((Fin.snocEquiv fun i => ↥s) (x, x✝¹) (Fin.last (n + 1))) ((Fin.snocEquiv fun i => ↥s) (x, x✝¹) 0) = (∏ i, f ↑i ↑(x✝¹ i.castSucc) ↑(x✝¹ i.succ)) * (rs s (f n) * G) (x✝¹ (Fin.last n)) (x✝¹ 0)
      simp [mul_apply, Finset.mul_sum, Fin.prod_univ_castSucc, ← Fin.castSucc_succ, rs, mul_assoc]
  rw [pr_succ (by simp), ← this]
  --> ⊢ … = ∑ κ, (∏ i, f ↑i ↑(κ i.castSucc) ↑(κ i.succ)) * rs s (f n) (κ (Fin.last n)) (κ 0)
  refine (sum_bij (fun κ _ i => (κ i).1) (by simp) (by simp [funext_iff]) (fun κ h => ⟨fun i => ⟨κ i, Fintype.mem_piFinset.1 h i⟩, by simp⟩) ?_).symm
  --> ⊢ ∀ a ∈ univ, (∏ i, f ↑i ↑(a i.castSucc) ↑(a i.succ)) * rs s (f n) (a (Fin.last n)) (a 0) = ∏ i, f (↑i) ((fun i => ↑(a i)) i) ((fun i => ↑(a i)) (i + 1))
  simp [Fin.prod_univ_castSucc, rs]
theorem cs_rot (n) : Net.CS (Equiv.addRight (1 : Fin (n+2))) := by
  intro X s f; obtain ⟨g, rfl⟩ : ∃ g : ℕ → _, f = (g ·.1) := ⟨fun i => f (.ofNat _ i), by simp⟩
  --> X : Type;  s : Finset X;  g : ℕ → X → X → ℝ
  --> ⊢ (∑ κ ∈ Fintype.piFinset fun x => s, ∏ i, (fun x => g ↑x) i (κ i) (κ ((Equiv.addRight 1) i))) ^ 2 ≤ ∏ i, ∑ a ∈ s, ∑ b ∈ s, (fun x => g ↑x) i a b ^ 2
  have h j : hs (pr (rs s <| g ·) 0 (j+1)) ≤ ∏ i ∈ range (j+1), hs (rs s (g i)) := by
    induction j with
    --> ⊢ hs (pr (fun x => rs s (g x)) 0 (0 + 1)) ≤ ∏ i ∈ range (0 + 1), hs (rs s (g i))
    | zero => simp [pr_cons]
    --> ih : hs (pr (fun x => rs s (g x)) 0 (j + 1)) ≤ ∏ i ∈ range (j + 1), hs (rs s (g i))
    --> ⊢ hs (pr (fun x => rs s (g x)) 0 (j + 1 + 1)) ≤ ∏ i ∈ range (j + 1 + 1), hs (rs s (g i))
    | succ j ih => grw [pr_succ (by simp), prod_range_succ, ← ih, hs_mul, sq2_le, ← Finset.mul_sum, ← hs_tr (rs _ _)]; rfl; /-> ⊢ 0 ≤ hs (rs s (g (j + 1))) -/ simp
  simp only [Equiv.coe_addRight, cyc]; trans ∏ i ∈ range (n+2), hs (rs s (g i))
  --> ⊢ (pr (fun x => rs s (g x)) 0 (n + 1 + 1)).trace ^ 2 ≤ ∏ i ∈ range (n + 2), hs (rs s (g i))
  · grw [pr_succ (by simp), prod_range_succ, ← h, ← hs_tr (rs _ _)]; swap; /-> ⊢ 0 ≤ hs (rs s (g (n + 1))) -/ simp
    --> ⊢ (pr (fun x => rs s (g x)) 0 (n + 1) * rs s (g (n + 1))).trace ^ 2 ≤ hs (pr (fun x => rs s (g x)) 0 (n + 1)) * hs (rs s (g (n + 1)))ᵀ
    simp only [trace, Matrix.diag, mul_apply, hs, ← sum_product']; /-> ⊢ (∑ x ∈ univ ×ˢ univ, pr (fun x => rs s (g x)) 0 (n + 1) x.1 x.2 * rs s (g (n + 1)) x.2 x.1) ^ 2 ≤ (∑ x ∈ univ ×ˢ univ, pr (fun x => rs s (g x)) 0 (n + 1) x.1 x.2 ^ 2) * ∑ x ∈ univ ×ˢ univ, (rs s (g (n + 1)))ᵀ x.1 x.2 ^ 2 -/ apply sum_mul_sq_le_sq_mul_sq
  --> ⊢ ∏ i ∈ range (n + 2), hs (rs s (g i)) ≤ ∏ x, ∑ x_1 ∈ s, ∑ x_2 ∈ s, g (↑x) x_1 x_2 ^ 2
  · simp only [prod_range, ← sum_coe_sort s]; /-> ⊢ ∏ i, hs (rs s (g ↑i)) ≤ ∏ x, ∑ i, ∑ i_1, g ↑x ↑i ↑i_1 ^ 2 -/ rfl
theorem pr_pow {R : Type} [Monoid R] {f : ℕ → R} {x y} (a) (h : ∀ i, x ≤ i → i < y → f i = a) : pr f x y = a^(y-x) := by rw [pr_congr h]; /-> ⊢ pr (fun i => a) x y = a ^ (y - x) -/ simp [pr]
structure Dil (s k : ℝ) where
  (β μ A : ℕ → ℝ)
  (m ρ M : ℝ)
  h0 : m < 1 ∧ 0 < ρ ∧ ρ ≤ 1
  pos : ∀ l, 0 < β l ∧ 0 ≤ μ l ∧ μ l ≤ m
  hA : ∀ l L : ℕ, 6/(1-m) * ∑ j ∈ range L, (l+j+3) * μ j ≤ A l
  hμ : ∀ l, s^(2*(l+1)) * k^4 * β l * exp (A l) ≤ μ l
  hρ : ∀ l L : ℕ, 2/(1-m) * (1/ρ+1+ρ) * ∑ j ∈ range L, (l+j+3) * ((1+j/3) * μ j) ≤ 1+l/3
  hM : ∀ L, ∑ j ∈ range L, (1+j/3) * μ j ≤ M * (1-m)
def Ob (n L : ℕ) := {y : Fin (n+2) × Fin (L+1) × Fin (L+1) // y.2.1 < y.2.2} deriving Fintype
namespace Ob
variable {n L : ℕ} (y : Ob n L)
def row := y.1.1.1
def lo := y.1.2.1.1
def hi := y.1.2.2.1
def len := y.hi - y.lo - 1
theorem ok : y.hi = y.lo + (y.len+1) ∧ y.hi ≤ L ∧ y.row < n+2 := by have := y.2; simp only [len, hi, lo, row]; /-> this : (↑y).2.1 < (↑y).2.2  ⊢ ↑(↑y).2.2 = ↑(↑y).2.1 + (↑(↑y).2.2 - ↑(↑y).2.1 - 1 + 1) ∧ ↑(↑y).2.2 ≤ L ∧ ↑(↑y).1 < n + 2 -/ omega
theorem count {A : Finset (Ob n L)} {g f c : ℕ → ℝ} (R : Finset ℕ) (T : ℕ → Finset ℕ) (g0 : ∀ i, 0 ≤ g i) (f0 : ∀ i, 0 ≤ f i) (hc : ∀ j, #(T j) ≤ c j)
    (h : ∀ y ∈ A, y.row ∈ R ∧ y.lo ∈ T y.len) : ∑ y ∈ A, g y.row * f y.len ≤ (∑ i ∈ R, g i) * ∑ j ∈ range L, c j * f j := by
  trans ∑ p ∈ R ×ˢ (range L).sigma T, g p.1 * f p.2.1
  --> ⊢ ∑ y ∈ A, g y.row * f y.len ≤ ∑ p ∈ R ×ˢ (range L).sigma T, g p.1 * f p.2.fst
  · refine le_trans (b := ∑ p ∈ A.image fun y => (y.row, (⟨y.len, y.lo⟩ : (_ : ℕ) × ℕ)), g p.1 * f p.2.1) (by rw [sum_image]; /-> ⊢ Set.InjOn (fun y => (y.row, ⟨y.len, y.lo⟩)) ↑A -/ exact fun y _ z _ e => Subtype.ext <| by have := y.ok; have := z.ok; simp [Prod.ext_iff] at e ⊢; simp only [hi, lo, row] at *; /-> h : ∀ y ∈ A, ↑(↑y).1 ∈ R ∧ ↑(↑y).2.1 ∈ T y.len;  y : Ob n L;  x✝¹ : y ∈ ↑A;  z : Ob n L;  x✝ : z ∈ ↑A;  this✝ : ↑(↑y).2.2 = ↑(↑y).2.1 + (y.len + 1) ∧ ↑(↑y).2.2 ≤ L ∧ ↑(↑y).1 < n + 2;  this : ↑(↑z).2.2 = ↑(↑z).2.1 + (z.len + 1) ∧ ↑(↑z).2.2 ≤ L ∧ ↑(↑z).1 < n + 2;  e : ↑(↑y).1 = ↑(↑z).1 ∧ y.len = z.len ∧ ↑(↑y).2.1 = ↑(↑z).2.1  ⊢ (↑y).1 = (↑z).1 ∧ (↑y).2.1 = (↑z).2.1 ∧ (↑y).2.2 = (↑z).2.2 -/ omega)
      (sum_le_sum_of_subset_of_nonneg (image_subset_iff.2 fun y e => ?_) (by simp [mul_nonneg, *]))
    --> y : Ob n L;  e : y ∈ A  ⊢ (y.row, ⟨y.len, y.lo⟩) ∈ R ×ˢ (range L).sigma T
    have := y.ok; simp [h y e]; /-> this : y.hi = y.lo + (y.len + 1) ∧ y.hi ≤ L ∧ y.row < n + 2  ⊢ y.len < L -/ omega
  --> ⊢ ∑ p ∈ R ×ˢ (range L).sigma T, g p.1 * f p.2.fst ≤ (∑ i ∈ R, g i) * ∑ j ∈ range L, c j * f j
  simp only [sum_product, sum_sigma, sum_mul_sum, sum_const, nsmul_eq_mul]; gcongr 2; grw [hc]; linarith; /-> a✝¹ : x✝ ∈ R;  x : ℕ;  a✝ : x ∈ range L  ⊢ 0 ≤ g x✝ * f x -/ simp [mul_nonneg, *]
theorem sum_at {M : Type} [AddCommMonoid M] (V : Finset (Ob n L)) {i x} (p) [Decidable p] (f : ℕ → ℕ → ℕ → M) (l : x < L) (h : ∀ y, y ∈ V ↔ y.1.1 = i ∧ y.lo = x ∧ p) :
    ∑ y ∈ V, f y.row y.lo y.hi = if p then ∑ e ∈ Ioc x L, f i x e else 0 := by
  split; swap; /-> h✝ : ¬p  ⊢ ∑ y ∈ V, f y.row y.lo y.hi = 0 -/ exact sum_eq_zero (by simp [*])
  --> h✝ : p  ⊢ ∑ y ∈ V, f y.row y.lo y.hi = ∑ e ∈ Ioc x L, f (↑i) x e
  refine sum_bij (fun y _ => y.hi) (fun y => by have := y.ok; grind) (fun y a z b e => Subtype.ext ?_)
    (fun e a => ⟨⟨(i, ⟨x, by omega⟩, ⟨e, by grind⟩), (mem_Ioc.1 a).1⟩, (h _).2 ⟨rfl, rfl, ‹p›⟩, rfl⟩) (by simp +contextual [h, row])
  --> y : Ob n L;  a : y ∈ V;  z : Ob n L;  b : z ∈ V;  e : y.hi = z.hi  ⊢ ↑y = ↑z
  simp only [h, lo, hi, Prod.ext_iff] at a b e ⊢; /-> e : ↑(↑y).2.2 = ↑(↑z).2.2;  a : (↑y).1 = i ∧ ↑(↑y).2.1 = x ∧ p;  b : (↑z).1 = i ∧ ↑(↑z).2.1 = x ∧ p  ⊢ (↑y).1 = (↑z).1 ∧ (↑y).2.1 = (↑z).2.1 ∧ (↑y).2.2 = (↑z).2.2 -/ omega
def V (n L a b : ℕ) : Finset (Ob n L) := {y | y.lo ≠ 0 ∧ a ≤ y.row ∧ y.row < b}
end Ob
variable {S K B : Type} [Fintype S] [Fintype K] [Fintype B] [DecidableEq B] [Zero S] [Zero K] [Zero B]
variable (S K B) in abbrev Row := (ℕ → (S × K) × (S × K)) → Mat (B × B)
namespace Line
variable (N : Line S K B)
abbrev bd (x e) (X : Row S K B) := Bd (Prod.map Prod.fst Prod.fst) x e (N.b x).gg (N.b e).gg X
def ker (z : Row S K B) := rs (cyl (Ico 0 N.L) 0) fun a b => ∑ c, z (fun x => (a x, b x)) c 0
def tw (κ x) := two (N.P x) (N.P x) x κ
def half (d) (κ : ℕ → S × K) := ∑ a, pr (fun x => N.P x d (κ x) (κ (x+1)).1) 0 N.L a 0
def PP := N.ker fun κ => pr (N.tw κ) 0 N.L
theorem PP_eq : N.PP = vecMulVec (N.half false ·.1) (N.half true ·.1) := by
  ext a b; simp only [vecMulVec_apply, half, sum_mul_sum, ← sum_product']; obtain ⟨a, _⟩ := a; obtain ⟨b, _⟩ := b
  --> a : ℕ → S × K;  property✝¹ : a ∈ cyl (Ico 0 N.L) 0;  b : ℕ → S × K;  property✝ : b ∈ cyl (Ico 0 N.L) 0
  --> ⊢ N.PP ⟨a, property✝¹⟩ ⟨b, property✝⟩ = ∑ x ∈ univ ×ˢ univ, pr (fun x => N.P x false (↑⟨a, property✝¹⟩ x) (↑⟨a, property✝¹⟩ (x + 1)).1) 0 N.L x.1 0 * pr (fun x => N.P x true (↑⟨b, property✝⟩ x) (↑⟨b, property✝⟩ (x + 1)).1) 0 N.L x.2 0
  have e n : pr (N.tw fun x => (a x, b x)) 0 n = kronecker (pr (fun x => N.P x false (a x) (a (x+1)).1) 0 n) (pr (fun x => N.P x true (b x) (b (x+1)).1) 0 n) := by
    induction n <;> simp_all [pr_succ, mul_kronecker_mul, tw, two]
  exact sum_congr rfl fun c _ => congrFun₂ (e _) c 0
end Line
structure Pile (N : Line S K B) (D : Dil N.s N.k) where
  (X X0 : ℕ → ℕ → Row S K B)
  (z : ℕ → Row S K B)
  c : ℕ → ℝ
  L0 : 0 < N.L
  c0 : ∀ i, 0 ≤ c i
  hX : ∀ x e, x ≠ 0 → x < e → e ≤ N.L → N.bd x e (X x e) (D.β (e-x-1))
  hX0 : ∀ i e, 0 < e → e ≤ N.L → N.bd 0 e (X0 i e) (c i * D.β (e-1))
  zL : ∀ κ, z N.L κ = 1
  hz : ∀ x κ, x ≠ 0 → x < N.L → z x κ = N.tw κ x * z (x+1) κ + ∑ e ∈ Ioc x N.L, X x e κ * z e κ
def Line.zeta (N : Line S K B) (z : Row S K B) (m : ℕ) := trace ((N.ker fun κ => N.tw κ 0 * z κ) ^ m * N.PP)
namespace Pile
variable {N : Line S K B} {D : Dil N.s N.k} (P : Pile N D) {n a b : ℕ}
def cc (i) := P.c i + N.s * N.s / D.β 0
def net (n) : Net S K B (Fin (n+2)) (Ob n N.L) := {N with
  up := .addRight 1, row := (·.1.1), lo := Ob.lo, hi := Ob.hi, lt := fun y => ⟨y.2, y.ok.2.1⟩
  X := fun y κ => if y.lo = 0 then P.X0 y.row y.hi κ + (if y.hi = 1 then -N.tw κ 0 else 0) else P.X y.lo y.hi κ
  β := fun y => (if y.lo = 0 then P.cc y.row else 1) * D.β y.len
  hX := fun y => by
    --> ⊢ Bd (Prod.map Prod.fst Prod.fst) y.lo y.hi (N.b y.lo).gg (N.b y.hi).gg (fun κ => if y.lo = 0 then P.X0 y.row y.hi κ + if y.hi = 1 then -N.tw κ 0 else 0 else P.X y.lo y.hi κ) ((if y.lo = 0 then P.cc y.row else 1) * D.β y.len)
    have := y.ok; have s0 := zero_le_one.trans N.hs
    --> this : y.hi = y.lo + (y.len + 1) ∧ y.hi ≤ N.L ∧ y.row < n + 2;  s0 : 0 ≤ N.s
    by_cases h : y.lo = 0 <;> simp only [h, if_true, if_false, one_mul, Ob.len]; swap; /-> h : ¬y.lo = 0  ⊢ Bd (Prod.map Prod.fst Prod.fst) y.lo y.hi (N.b y.lo).gg (N.b y.hi).gg (fun κ => P.X y.lo y.hi κ) (D.β (y.hi - y.lo - 1)) -/ exact P.hX _ _ h y.2 this.2.1
    --> h : y.lo = 0
    --> ⊢ Bd (Prod.map Prod.fst Prod.fst) 0 y.hi (N.b 0).gg (N.b y.hi).gg (fun κ => …) (P.cc y.row * D.β (y.hi - 0 - 1))
    simp only [cc, add_mul]; refine (P.hX0 _ _ (by omega) this.2.1).add ?_
    --> ⊢ Bd (Prod.map Prod.fst Prod.fst) 0 y.hi (N.b 0).gg (N.b y.hi).gg (fun κ => if y.hi = 1 then -N.tw κ 0 else 0) (N.s * N.s / D.β 0 * D.β (y.hi - 0 - 1))
    by_cases h : y.hi = 1 <;> simp only [h]
    --> h : y.hi = 1
    --> ⊢ Bd (Prod.map Prod.fst Prod.fst) 0 1 (N.b 0).gg (N.b 1).gg (fun κ => if True then -N.tw κ 0 else 0) (N.s * N.s / D.β 0 * D.β (1 - 0 - 1))
    · exact (((Bd.step s0 ((N.hP 0 P.L0).1 false)).kron (.step s0 ((N.hP 0 P.L0).1 true))).smul (-1)).wk (by simp [Line.tw, two]) (by simp [(D.pos 0).1.ne'])
    --> h : ¬y.hi = 1
    --> ⊢ Bd (Prod.map Prod.fst Prod.fst) 0 y.hi (N.b 0).gg (N.b y.hi).gg (fun κ => if False then -N.tw κ 0 else 0) …
    · exact .zero (by simp) (by have := (D.pos 0).1; have := (D.pos (y.hi-0-1)).1; positivity)}
def G (n) := (P.net n).gas (cs_rot n)
def zz (a b i x : ℕ) (κ) := if a ≤ i ∧ i < b then P.z x κ else pr (N.tw κ) x N.L
def z0 (p : Bool) (a b i κ) := if p then ∑ e ∈ Ioc 0 N.L, P.X0 i e κ * P.zz a b i e κ else N.tw κ 0 * P.zz a b i 1 κ
theorem Z_eq (p : Bool) {V} (h : ∀ y : Ob n N.L, y ∈ V ↔ if y.lo = 0 then p = true else a ≤ y.row ∧ y.row < b) :
    (P.G n).Z ∅ V = trace (pr (N.ker <| P.z0 p a b ·) 0 (n+2)) := by
  refine (Net.Z_eq _ _ (z := fun i κ x => if x = 0 then P.z0 p a b i.1 κ else P.zz a b i.1 x κ) fun i κ => ⟨by simp [net, P.L0.ne', zz, P.zL], fun x (l : x < N.L) => ?_⟩).trans
    (Eq.trans (by rfl) (cyc (cyl (Ico 0 N.L) 0) (n+1) fun i (u v : ℕ → _) => ∑ c, P.z0 p a b i (fun x => (u x, v x)) c 0))
  --> i : Fin (n + 2);  κ : ℕ → (S × K) × S × K;  x : ℕ;  l : x < N.L
  --> ⊢ (fun x => if x = 0 then P.z0 p a b (↑i) κ else P.zz a b (↑i) x κ) x = two ((P.net n).P x) ((P.net n).P x) x κ * (fun x => if x = 0 then P.z0 p a b (↑i) κ else P.zz a b (↑i) x κ) (x + 1) + ∑ y ∈ {y ∈ V | (P.net n).row y = i} with (P.net n).lo y = x, (P.net n).X y κ * (fun x => if x = 0 then P.z0 p a b (↑i) κ else P.zz a b (↑i) x κ) ((P.net n).hi y)
  have key V := Ob.sum_at (i := i) V (if x = 0 then p = true else a ≤ i ∧ i < b) (fun j x e =>
    (if x = 0 then P.X0 j e κ + (if e = 1 then -N.tw κ 0 else 0) else P.X x e κ) * if e = 0 then P.z0 p a b i κ else P.zz a b i e κ) l
  refine Eq.trans ?_ (congrArg (HAdd.hAdd _) (key _ fun y => ?_).symm) <;> clear key; swap
  --> y : Ob n N.L
  --> ⊢ y ∈ {y ∈ {y ∈ V | (P.net n).row y = i} | (P.net n).lo y = x} ↔ (↑y).1 = i ∧ y.lo = x ∧ if x = 0 then p = true else a ≤ ↑i ∧ ↑i < b
  · simp only [mem_filter, h]; simp only [net, Ob.row]; clear h; /-> ⊢ ((if y.lo = 0 then p = true else a ≤ ↑(↑y).1 ∧ ↑(↑y).1 < b) ∧ (↑y).1 = i) ∧ y.lo = x ↔ … -/ grind
  --> ⊢ … = … + if if x = 0 then p = true else a ≤ ↑i ∧ ↑i < b then ∑ e ∈ Ioc x N.L, (if x = 0 then P.X0 (↑i) e κ + if e = 1 then -N.tw κ 0 else 0 else P.X x e κ) * if e = 0 then P.z0 p a b (↑i) κ else P.zz a b (↑i) e κ else 0
  rw [show two ((P.net n).P x) ((P.net n).P x) x κ = N.tw κ x from rfl]
  --> ⊢ … = N.tw κ x * … + …
  have e e (h : e ∈ Ioc x N.L) : e ≠ 0 := by grind
  simp +contextual only [e, if_false]; by_cases z : x = 0
  --> z : x = 0
  --> ⊢ (if x = 0 then P.z0 p a b (↑i) κ else P.zz a b (↑i) x κ) = (N.tw κ x * if x + 1 = 0 then P.z0 p a b (↑i) κ else P.zz a b (↑i) (x + 1) κ) + if … then ∑ x_1 ∈ Ioc x N.L, (if x = 0 then P.X0 (↑i) x_1 κ + if x_1 = 1 then -N.tw κ 0 else 0 else P.X x x_1 κ) * P.zz a b (↑i) x_1 κ else 0
  · cases p <;> simp [z, z0, add_mul, sum_add_distrib, show 1 ≤ N.L from P.L0]
  --> z : ¬x = 0
  --> ⊢ (if x = 0 then P.z0 p a b (↑i) κ else P.zz a b (↑i) x κ) = (N.tw κ x * if x + 1 = 0 then P.z0 p a b (↑i) κ else P.zz a b (↑i) (x + 1) κ) + if … then ∑ x_1 ∈ Ioc x N.L, (if x = 0 then P.X0 (↑i) x_1 κ + if x_1 = 1 then -N.tw κ 0 else 0 else P.X x x_1 κ) * P.zz a b (↑i) x_1 κ else 0
  · simp only [z, zz, if_false]; split; exact P.hz x κ z l; /-> h✝ : ¬(a ≤ ↑i ∧ ↑i < b)  ⊢ pr (N.tw κ) x N.L = (N.tw κ x * if x + 1 = 0 then P.z0 p a b (↑i) κ else pr (N.tw κ) (x + 1) N.L) + 0 -/ simp [pr_cons l]
include P in theorem PP_sq : IsIdempotentElem N.PP := by
  obtain ⟨t, a, b⟩ : ∃ t : ℝ, N.PP * N.PP = t • N.PP ∧ trace N.PP = t := ⟨_, by simp [N.PP_eq, vecMulVec_mul_vecMulVec, dotProduct_comm], rfl⟩
  have e n := P.Z_eq (n := n) (a := 0) (b := 0) (V := ∅) false (by simp)
  --> e : ∀ (n : ℕ), (P.G n).Z ∅ ∅ = (pr (fun x => N.ker (P.z0 false 0 0 x)) 0 (n + 2)).trace
  unfold z0 at e; simp [zz, ← pr_cons P.L0, ← Line.PP.eq_1, pr_pow N.PP, Gas.Z, Gas.w0] at e
  --> e : ∀ (n : ℕ), 1 = trace (N.PP ^ (n + 2))
  have h := e 0; have := e 1; simp [pow_succ, a, b] at h this; /-> h : 1 = t * t;  this : 1 = t * (t * t) -/ rw [IsIdempotentElem, a, show t = 1 by grind, one_smul]
theorem Z_V (h : a ≤ b) (l : b ≤ n+1) : (P.G n).Z ∅ (Ob.V n _ a b) = N.zeta (P.z 1) (b-a) := by
  rw [P.Z_eq (a := a) (b := b) false (by simp [Ob.V]), pr_app a.zero_le (by omega), pr_app h (by omega), trace_mul_comm,
    pr_pow (x := 0) N.PP, pr_pow (x := b) N.PP, pr_pow (N.ker fun κ => N.tw κ 0 * P.z 1 κ), mul_assoc, ← pow_add, P.PP_sq.pow_eq (by omega)]; /-> ⊢ ((N.ker fun κ => N.tw κ 0 * P.z 1 κ) ^ (b - a) * N.PP).trace = N.zeta (P.z 1) (b - a) -/ rfl
  --> ⊢ ∀ (i : ℕ), a ≤ i → i < b → N.ker (P.z0 false a b i) = N.ker fun κ => N.tw κ 0 * P.z 1 κ
  all_goals intro i _ _; unfold z0 zz; simp (disch := omega) only [if_pos, if_neg]; simp [← pr_cons P.L0, Line.PP]
theorem nb_le (y) {g f : ℕ → ℝ} (g0 : ∀ i, 0 ≤ g i) (f0 : ∀ i, 0 ≤ f i) : (P.G n).nb D.m (fun y => g y.row * f y.len) {y} (Ob.V n _ 0 (n+1)) ≤
    2/(1-D.m) * (g (y.row-1) + g y.row + g (if y.row = n+1 then 0 else y.row+1)) * ∑ j ∈ range N.L, (y.len+j+3) * f j := by
  have m := sub_pos.2 D.h0.1
  --> m : 0 < 1 - D.m
  have si a (s : Finset ℕ) : ∑ i ∈ insert a s, g i ≤ g a + ∑ i ∈ s, g i := by by_cases h : a ∈ s <;> simp [*]
  grw [add_assoc, ← sum_singleton g (ite ..), ← si, ← si, mul_assoc, ← Ob.count _ (fun j => Icc (y.lo-j-1) y.hi) g0 f0, Finset.mul_sum]
  --> ⊢ … ≤ ∑ i ∈ ?s, 2 / (1 - D.m) * (g i.row * f i.len)
  · exact sum_le_sum fun z _ => by rw [abs_of_nonneg (div_nonneg (mul_nonneg (g0 _) (f0 _)) m.le)]; /-> z : Ob n N.L;  x✝ : z ∈ {z ∈ Ob.V n N.L 0 (n + 1) | ∃ a ∈ {y}, (P.G n).adj a z}  ⊢ 2 * (g z.row * f z.len / (1 - D.m)) ≤ 2 / (1 - D.m) * (g z.row * f z.len) -/ exact le_of_eq (by ring)
  --> ⊢ ∀ (j : ℕ), ↑(#(Icc (y.lo - j - 1) y.hi)) ≤ ↑y.len + ↑j + 3
  · intro j; norm_cast; have := y.ok; simp; /-> j : ℕ;  this : y.hi = y.lo + (y.len + 1) ∧ y.hi ≤ N.L ∧ y.row < n + 2  ⊢ y.hi < y.len + j + 3 + (y.lo - j - 1) -/ omega
  --> ⊢ ∀ y_1 ∈ {z ∈ Ob.V n N.L 0 (n + 1) | ∃ a ∈ {y}, (P.G n).adj a z}, y_1.row ∈ {y.row - 1, y.row, if y.row = n + 1 then 0 else y.row + 1} ∧ y_1.lo ∈ Icc (y.lo - y_1.len - 1) y.hi
  · simp [Ob.V, G, Net.gas, Net.adj, net, Fin.ext_iff, Fin.val_add_one, ← Ob.row.eq_1]; intro z; have := z.ok; clear si; /-> z : Ob n N.L;  this : z.hi = z.lo + (z.len + 1) ∧ z.hi ≤ N.L ∧ z.row < n + 2  ⊢ ¬z.lo = 0 → z.row ≤ n → z.row = y.row ∨ (z.row = …) ∨ (if z.row = n + 1 then 0 else z.row + 1) = y.row → z.lo ≤ y.hi → y.lo ≤ z.hi → (z.row = y.row - 1 ∨ z.row = y.row ∨ z.row = if y.row = n + 1 then 0 else y.row + 1) ∧ y.lo ≤ z.lo + 1 + z.len ∧ z.lo ≤ y.hi -/ grind
  --> ⊢ 0 ≤ ∑ j ∈ range N.L, (↑y.len + ↑j + 3) * f j
  all_goals exact sum_nonneg fun j _ => by have := f0 j; positivity
theorem mj_le (y) : (P.G n).mj D.m (D.μ ·.len) {y} (Ob.V n _ 0 (n+1)) ≤ |if y.lo = 0 then P.cc y.row else 1| * D.μ y.len := by
  have := (P.nb_le y (fun _ => zero_le_one) (D.pos · |>.2.1)).trans (le_trans (le_of_eq (by ring)) (D.hA y.len N.L))
  --> this : (P.G n).nb D.m (fun y => 1 * D.μ y.len) {y} (Ob.V n N.L 0 (n + 1)) ≤ D.A y.len
  simp only [one_mul] at this; have := N.hs; have := (D.pos y.len).1
  --> this✝¹ : (P.G n).nb D.m (fun y => D.μ y.len) {y} (Ob.V n N.L 0 (n + 1)) ≤ D.A y.len;  this✝ : 1 ≤ N.s
  --> this : 0 < D.β y.len
  grw [Gas.mj, prod_singleton, ‹Gas.nb .. ≤ _›, ← D.hμ, ← le_abs_self]; swap; /-> ⊢ 0 ≤ (P.G n).β y -/ apply Gas.β_pos
  --> ⊢ (P.G n).β y * rexp (D.A y.len) ≤ (if y.lo = 0 then P.cc y.row else 1) * (N.s ^ (2 * (y.len + 1)) * N.k ^ 4 * D.β y.len * rexp (D.A y.len))
  simp only [G, Net.gas, Net.cost, net, y.ok.1, Nat.add_sub_cancel_left]; /-> ⊢ N.s ^ (2 * (y.len + 1)) * N.k ^ 4 * (… * D.β y.len) * rexp (D.A y.len) ≤ (if y.lo = 0 then P.cc y.row else 1) * … -/ linarith
theorem small (n) : (P.G n).Small D.m (D.μ ·.len) (Ob.V n _ 0 (n+1)) := ⟨D.h0.1, fun y h => ⟨by simpa [(mem_filter.1 h).2.1] using P.mj_le y, (D.pos _).2.2⟩⟩
variable (D) in def sv (j : ℕ) := (1+j/3) * D.μ j
theorem le_sv (j) : D.μ j ≤ sv D j := le_mul_of_one_le_left (D.pos j).2.1 (by simp; /-> ⊢ 0 ≤ ↑j / 3 -/ positivity)
theorem sv0 (j) : 0 ≤ sv D j := (D.pos j).2.1.trans (le_sv j)
theorem sens : (P.G n).Sens D.m (D.μ ·.len) (fun y => D.ρ^(y.row+1-a) * sv D y.len) (Ob.V n _ 0 (n+1)) (Ob.V n _ 0 a) := by
  obtain ⟨m, r, r1⟩ := D.h0; have m := sub_pos.2 m
  --> m✝ : D.m < 1;  r : 0 < D.ρ;  r1 : D.ρ ≤ 1;  m : 0 < 1 - D.m
  refine fun y h => ⟨?_, fun h => by simp [Ob.V] at h; /-> y : Ob n N.L;  h✝ : y ∈ Ob.V n N.L 0 (n + 1);  h : ¬y.lo = 0 ∧ y.row < a  ⊢ (fun x => D.μ x.len) y ≤ (fun y => D.ρ ^ (y.row + 1 - a) * sv D y.len) y -/ simp [show y.row+1-a = 0 by omega, le_sv]⟩
  --> y : Ob n N.L;  h : y ∈ Ob.V n N.L 0 (n + 1)
  --> ⊢ (fun x => D.μ x.len) y * (P.G n).nb D.m … {y} (Ob.V n N.L 0 (n + 1)) ≤ (fun y => D.ρ ^ (y.row + 1 - a) * sv D y.len) y
  simp [Ob.V] at h; have := (D.pos y.len).2.1
  --> h : ¬y.lo = 0 ∧ y.row ≤ n;  this : 0 ≤ D.μ y.len
  have e : D.ρ^(y.row-1+1-a) + D.ρ^(y.row+1-a) + D.ρ^(y.row+1+1-a) ≤ D.ρ^(y.row+1-a) * (1/D.ρ+1+D.ρ) := by
    by_cases y.row+1 < a
    --> h✝ : y.row + 1 < a
    · simp (disch := omega) only [Nat.sub_eq_zero_of_le (m := a)]; field_simp; /-> ⊢ (1 + 1 + 1) * D.ρ ≤ 1 + D.ρ + D.ρ ^ 2 -/ nlinarith
    --> h✝ : ¬y.row + 1 < a
    have := pow_le_pow_of_le_one r.le r1 (show y.row+1-a ≤ y.row-1+1-a+1 by omega)
    --> this : D.ρ ^ (y.row - 1 + 1 - a + 1) ≤ D.ρ ^ (y.row + 1 - a)
    rw [show y.row+1+1-a = y.row+1-a+1 by omega]; field_simp; /-> ⊢ (… + D.ρ ^ (y.row + 1 - a + 1)) * D.ρ ≤ D.ρ ^ (y.row + 1 - a) * (1 + D.ρ + D.ρ ^ 2) -/ linear_combination this
  grw [P.nb_le (g := fun i => D.ρ^(i+1-a)) y (fun _ => by positivity) sv0, if_neg (by omega), e]; swap
  --> ⊢ 0 ≤ ∑ j ∈ range N.L, (↑y.len + ↑j + 3) * sv D j
  exact sum_nonneg fun j _ => by have := sv0 (D := D) j; /-> j : ℕ;  x✝ : j ∈ range N.L;  this : 0 ≤ sv D j  ⊢ 0 ≤ (↑y.len + ↑j + 3) * sv D j -/ positivity
  --> ⊢ (fun x => D.μ x.len) y * (2 / (1 - D.m) * (D.ρ ^ (y.row + 1 - a) * (1 / D.ρ + 1 + D.ρ)) * ∑ j ∈ range N.L, (↑y.len + ↑j + 3) * sv D j) ≤ …
  simp only [sv]; /-> ⊢ D.μ y.len * (… * ∑ j ∈ range N.L, (↑y.len + ↑j + 3) * ((1 + ↑j / 3) * D.μ j)) ≤ D.ρ ^ (y.row + 1 - a) * ((1 + ↑y.len / 3) * D.μ y.len) -/ linear_combination D.μ y.len * D.ρ^(y.row+1-a) * D.hρ y.len N.L
theorem sum_le {A : Finset (Ob n N.L)} {g : ℕ → ℝ} (R T) (g0 : ∀ i, 0 ≤ g i) (h : ∀ y ∈ A, y.row ∈ R ∧ y.lo < T) :
    ∑ y ∈ A, g y.row * sv D y.len / (1-D.m) ≤ (∑ i ∈ R, g i) * T * D.M := by
  have m := sub_pos.2 D.h0.1; have := sum_nonneg (s := R) fun i _ => g0 i
  --> m : 0 < 1 - D.m;  this : 0 ≤ ∑ i ∈ R, g i
  grw [← sum_div, Ob.count (c := fun _ => T) R (fun _ => range T) g0 sv0 (by simp) (by simpa), ← Finset.mul_sum, div_le_iff₀ m]; unfold sv; grw [D.hM]; /-> ⊢ (∑ i ∈ R, g i) * (↑T * (D.M * (1 - D.m))) ≤ (∑ i ∈ R, g i) * ↑T * D.M * (1 - D.m) -/ linarith
theorem zeta_pos (m) : 0 < N.zeta (P.z 1) m ∧ |log (N.zeta (P.z 1) m)| ≤ m * N.L * D.M := by
  have s : Ob.V m N.L 0 m ⊆ Ob.V m _ 0 (m+1) := by grind [Ob.V]
  --> s : Ob.V m N.L 0 m ⊆ Ob.V m N.L 0 (m + 1)
  have := sub_pos.2 D.h0.1
  --> this : 0 < 1 - D.m
  erw [← P.Z_V m.zero_le m.le_succ]; refine ⟨((P.small m).main s).1, ?_⟩; grw [(P.small m).log_le s, le_sv]
  --> ⊢ ∑ z ∈ Ob.V m N.L 0 m, sv D z.len / (1 - D.m) ≤ ↑m * ↑N.L * D.M
  simpa using sum_le (D := D) (A := Ob.V m _ 0 m) (range m) N.L (fun _ => zero_le_one) fun y => by have := y.ok; /-> y : Ob m N.L;  this : y.hi = y.lo + (y.len + 1) ∧ y.hi ≤ N.L ∧ y.row < m + 2  ⊢ y ∈ Ob.V m N.L 0 m → y.row ∈ range m ∧ y.lo < N.L -/ grind [Ob.V]
theorem zeta_sens (m a) : |log (N.zeta (P.z 1) (m+a+1)) - log (N.zeta (P.z 1) (m+a)) - (log (N.zeta (P.z 1) (m+1)) - log (N.zeta (P.z 1) m))| ≤ D.ρ^(m+1) * N.L * D.M := by
  have z {V} x y (h : x+y ≤ m+a+1) (e : ∀ z, z ∈ V ↔ z.lo ≠ 0 ∧ x ≤ z.row ∧ z.row < x+y) : (P.G (m+a)).Z ∅ V = N.zeta (P.z 1) y := by
    convert P.Z_V (x.le_add_right y) h; ext; simp [e, Ob.V]; /-> ⊢ y = x + y - x -/ simp
  have := ((P.small (m+a)).log_sens (P.sens (a := a)) (A := Ob.V _ _ (m+a) (m+a+1)) (V := Ob.V _ _ 0 (m+a)) (by grind [Ob.V]) (by grind [Ob.V])).trans
    (sum_le (g := fun i => D.ρ^(i+1-a)) {m+a} N.L (fun _ => (pow_pos D.h0.2.1 _).le) fun y => by have := y.ok; /-> y : Ob (m + a) N.L;  this : y.hi = y.lo + (y.len + 1) ∧ y.hi ≤ N.L ∧ y.row < m + a + 2  ⊢ y ∈ Ob.V (m + a) N.L (m + a) (m + a + 1) → y.row ∈ {m + a} ∧ y.lo < N.L -/ grind [Ob.V])
  --> this : |log ((P.G (m + a)).Z ∅ (Ob.V (m + a) N.L (m + a) (m + a + 1) ∪ Ob.V (m + a) N.L 0 (m + a))) - log ((P.G (m + a)).Z ∅ (Ob.V (m + a) N.L 0 (m + a))) - (log ((P.G (m + a)).Z ∅ ((Ob.V (m + a) N.L (m + a) (m + a + 1) ∪ Ob.V (m + a) N.L 0 (m + a)) \ Ob.V (m + a) N.L 0 a)) - log ((P.G (m + a)).Z ∅ (Ob.V (m + a) N.L 0 (m + a) \ Ob.V (m + a) N.L 0 a)))| ≤ (∑ i ∈ {m + a}, D.ρ ^ (i + 1 - a)) * ↑N.L * D.M
  rwa [z 0 (m+a+1), z 0 (m+a), z a (m+1), z a m, sum_singleton, show m+a+1-a = m+1 by omega] at this
  --> this : |log (N.zeta (P.z 1) (m + a + 1)) - log (N.zeta (P.z 1) (m + a)) - (log (N.zeta (P.z 1) (m + 1)) - …)| ≤ …
  --> ⊢ a + m ≤ m + a + 1
  all_goals clear this z; grind [Ob.V]
theorem big {T Q : Row S K B} (h : ∀ i ≤ n, ∀ κ, ∑ e ∈ Ioc 0 N.L, P.X0 i e κ * P.z e κ = T κ) (q : ∀ e κ, P.X0 (n+1) e κ = if e = N.L then Q κ else 0) :
    trace (N.ker T ^ (n+1) * N.ker Q) ≤ N.zeta (P.z 1) (n+1) * exp ((∑ i ∈ range (n+2), |P.cc i|) * (1:ℕ) * D.M) := by
  have := le_of_abs_le ((P.small n).big (A := ∅) (W := {y | y.lo = 0}) (by simp +contextual [disjoint_left, Ob.V]) (by simp))
  --> this : (P.G n).Z ∅ ({y | y.lo = 0} ∪ Ob.V n N.L 0 (n + 1)) ≤ (P.G n).Z ∅ (Ob.V n N.L 0 (n + 1)) * (P.G n).mj D.m (fun x => D.μ x.len) ∅ (Ob.V n N.L 0 (n + 1)) * ∏ z with z.lo = 0, (1 + (P.G n).mj D.m (fun x => D.μ x.len) {z} (Ob.V n N.L 0 (n + 1)))
  rw [P.Z_V (by simp) le_rfl, P.Z_eq (a := 0) (b := n+1) true (by grind [Ob.V]), pr_succ (by simp), pr_pow (N.ker T) fun i _ l => by
    --> this : (pr (fun x => N.ker (P.z0 true 0 (n + 1) x)) 0 (n + 1) * N.ker (P.z0 true 0 (n + 1) (n + 1))).trace ≤ N.zeta (P.z 1) (n + 1 - 0) * … * …
    --> i : ℕ;  x✝ : 0 ≤ i;  l : i < n + 1  ⊢ N.ker (P.z0 true 0 (n + 1) i) = N.ker T
    unfold z0; simp [zz, l, h i (by omega)]] at this
  --> this : (N.ker T ^ (n + 1 - 0) * N.ker (P.z0 true 0 (n + 1) (n + 1))).trace ≤ N.zeta (P.z 1) (n + 1 - 0) * … * …
  unfold z0 at this; simp [zz, q, P.L0, Gas.mj.eq_1 _ _ _ ∅, Gas.nb] at this
  --> this : (N.ker T ^ (n + 1) * N.ker fun κ => Q κ).trace ≤ N.zeta (P.z 1) (n + 1) * …
  have z := (P.zeta_pos (n+1)).1
  --> z : 0 < N.zeta (P.z 1) (n + 1)
  grw [this, ← sum_le (n := n) (A := {y | y.lo = 0}) _ 1 (by simp) fun y => by simp [y.ok.2], exp_sum]; gcongr with y e
  --> ⊢ ∀ i ∈ {y | y.lo = 0}, 0 ≤ 1 + (P.G n).mj D.m (fun x => D.μ x.len) {i} (Ob.V n N.L 0 (n + 1))
  · exact fun _ _ => add_nonneg zero_le_one (Gas.mj_pos _)
  --> y : Ob n N.L;  e : y ∈ {y | y.lo = 0}
  --> ⊢ 1 + (P.G n).mj D.m (fun x => D.μ x.len) {y} (Ob.V n N.L 0 (n + 1)) ≤ rexp (|P.cc y.row| * sv D y.len / (1 - D.m))
  grw [P.mj_le, if_pos (mem_filter.1 e).2, le_sv, ← add_one_le_exp, ← le_div_self (mul_nonneg (by simp) (sv0 _)), add_comm] <;> linarith [D.h0, D.pos 0]
end Pile
end Tet

end
end

section -- T.Rows


/-! The strip gives a pile of rows; its rows in terms of words. -/
noncomputable section
namespace Tet
open Finset Matrix Kronecker Classical
variable {V Φ : Type} [Fintype V] [DecidableEq V] [Zero V] [Fintype Φ] [DecidableEq Φ] {F : Front V Φ} (Z : Strip F) (C : Cut F) (M : ℕ)
set_option maxHeartbeats 600000
attribute [local irreducible] cyl words ub
abbrev Ends (V : Type) := Un (St V) × St V
abbrev Lf (V Φ : Type) := Un (St V) → Un (St V) → List L2 → Matrix (V × V) Φ ℝ
def zp (d u : List Le) := (iv d).zip u
theorem sq2_tt (v : V × V → ℝ) : sq2 ((tg ⊗ₖ tg) *ᵥ v) = (∑ a, v a)^2 := by simp [sq2, tg, mulVec, dotProduct, Fintype.sum_prod_type]
def ends (κ : ℕ → Un (St V)) : Ends V := (κ 0, ub κ (32+(32*M+36)))
def word (κ : ℕ → Un (St V)) := wd Prod.fst (ub κ) 32 (32*M+36)
namespace Front
variable (F)
def Kr (G : Lf V Φ) (p q : Ends V) (d u : List Le) := rg p.2 * rg q.2 *
  ∑ a, (G p.1 q.1 ((zp d u).take 4) *ᵥ wp F.C ((zp d u).drop 4) *ᵥ F.Pr 0 (-p.2.2.1, q.2.2.1) *ᵥ F.b (pI p.2.1, q.2.1)) a
def Gf : Lf V Φ := fun _ _ w => cl (1 : V × V → ℝ) (T := Φ) * wp F.C w
def al (d : Bool) (κ : ℕ → Un (St V)) := cp (St V) 27 * Om (lk F.sw) (fs d (ub κ)) 32 (32*M+36)
def it (G : Lf V Φ) (v : Ends V → List Le → ℝ) : ℕ → Ends V → List Le → ℝ
  | 0 => v
  | m+1 => fun q u => ∑ p, ∑ d ∈ words u.length, it G v m p d * F.Kr G p q d u
def ζ (G : Lf V Φ) (v : Bool → Ends V → List Le → ℝ) (m n : ℕ) := ∑ p, ∑ w ∈ words n, F.it G (v true) m p w * v false p w
theorem push (f : Ends V → List Le → ℝ) : ∑ κ ∈ cyl (Ico 0 (M+3)) 0, F.al M true κ * F.al M false κ * f (ends M κ) (word M κ) = ∑ p, ∑ w ∈ words (32*M+36), f p w := by
  rw [sum_cyl_Ico zero_le_one (by simp), Fintype.sum_prod_type]; simp only [show Ico 0 1 = {0} from rfl, sum_cyl_one]; rw [sum_comm]; refine sum_congr rfl fun a _ => ?_
  --> a : Un (St V);  x✝ : a ∈ univ
  --> ⊢ ∑ x ∈ cyl (Ico 1 (M + 3)) 0, F.al M true (Function.update x 0 a) * F.al M false (Function.update x 0 a) * f (ends M (Function.update x 0 a)) (word M (Function.update x 0 a)) = ∑ y, ∑ w ∈ words (32 * M + 36), f (a, y) w
  rw [← sum_end (ub 0) 32 _ fun w τ => f (a,τ) w]; refine sum_equiv ub (fun κ => by rw [blk_ub.mem]; congr! 3; ring) fun κ _ => ?_
  --> κ : ℕ → Un (St V);  x✝ : κ ∈ cyl (Ico 1 (M + 3)) 0
  --> ⊢ F.al M true (Function.update κ 0 a) * F.al M false (Function.update κ 0 a) * f (ends M (Function.update κ 0 a)) (word M (Function.update κ 0 a)) = cp (St V) 27 ^ 2 * (Om (lk 1) (ub κ) 32 (32 * M + 36) * f (a, ub κ (32 + (32 * M + 36))) (wd Prod.fst (ub κ) 32 (32 * M + 36)))
  have e i (h : 32 ≤ i) : ub (Function.update κ 0 a) i = ub κ i := (blk_ub.2 ..).1 (Function.update_of_ne (by omega : i/32 ≠ 0) ..) i rfl
  have o d : F.al M d (Function.update κ 0 a) = F.al M d κ := congrArg (cp _ 27 * ·) (prod_congr rfl fun _ _ => by simp (disch := omega) only [fs, e])
  rw [o, o, ← F.Om_fl, ends, e _ (by simp), word, wd, List.map_congr_left fun i h => congrArg _ (e i (List.mem_range'_1.1 h).1)]; simp [al, wd, show fs (V := V) true = id from rfl]; ring
theorem tr_eq {G v} {T Q : Mat (cyl (Ico 0 (M+3)) (0 : ℕ → Un (St V)))}
    (hT : ∀ a b, T a b = F.al M false a * F.al M true b * F.Kr G (ends M a) (ends M b) (word M a.1) (word M b.1))
    (hQ : ∀ a b, Q a b = F.al M false a * v false (ends M a) (word M a.1) * (F.al M true b * v true (ends M b) (word M b.1))) (m) : trace (T^m * Q) = F.ζ G v m (32*M+36) := by
  have e a b : (Q * T^m) a b = F.al M false a * v false (ends M a) (word M a.1) * (F.al M true b * F.it G (v true) m (ends M b) (word M b.1)) := by
    induction m generalizing b with
    --> ⊢ (Q * T ^ 0) a b = … * (F.al M true ↑b * F.it G (v true) 0 (ends M ↑b) (word M ↑b))
    | zero => simp [hQ, it]
    | succ m h =>
      --> h : ∀ (b : ↥(cyl (Ico 0 (M + 3)) 0)), (Q * T ^ m) a b = F.al M false ↑a * v false (ends M ↑a) (word M ↑a) * (F.al M true ↑b * F.it G (v true) m (ends M ↑b) (word M ↑b))
      --> ⊢ (Q * T ^ (m + 1)) a b = … * (F.al M true ↑b * F.it G (v true) (m + 1) (ends M ↑b) (word M ↑b))
      rw [pow_succ, ← mul_assoc, mul_apply]; simp only [h, hT, it, show (word M b.1).length = _ from wd_len ..]
      --> ⊢ ∑ x, … * (F.al M true ↑x * F.it G (v true) m (ends M ↑x) (word M ↑x)) * (F.al M false ↑x * F.al M true ↑b * F.Kr G (ends M ↑x) (ends M ↑b) (word M ↑x) (word M ↑b)) = F.al M false ↑a * v false (ends M ↑a) (word M ↑a) * (F.al M true ↑b * ∑ x, ∑ x_1 ∈ words (32 * M + 36), F.it G (v true) m x x_1 * F.Kr G x (ends M ↑b) x_1 (word M ↑b))
      rw [← F.push, ← sum_coe_sort (cyl ..)]; simp only [Finset.mul_sum]; perm 0; /-> x✝ : x✝¹ ∈ univ  ⊢ … * (F.al M true ↑x✝¹ * F.it G (v true) m (ends M ↑x✝¹) (word M ↑x✝¹)) * (F.al M false ↑x✝¹ * F.al M true ↑b * F.Kr G (ends M ↑x✝¹) (ends M ↑b) (word M ↑x✝¹) (word M ↑b)) = … * (F.al M true ↑b * (F.al M true ↑x✝¹ * F.al M false ↑x✝¹ * (F.it G (v true) m (ends M ↑x✝¹) (word M ↑x✝¹) * F.Kr G (ends M ↑x✝¹) (ends M ↑b) (word M ↑x✝¹) (word M ↑b)))) -/ ring
  rw [trace_mul_comm, ζ, ← F.push, ← sum_coe_sort]; perm 0; simp [e]; /-> x✝¹ : ↥(cyl (Ico 0 (M + 3)) 0);  x✝ : x✝¹ ∈ univ  ⊢ F.al M false ↑x✝¹ * v false (ends M ↑x✝¹) (word M ↑x✝¹) * (F.al M true ↑x✝¹ * F.it G (v true) m (ends M ↑x✝¹) (word M ↑x✝¹)) = F.al M true ↑x✝¹ * F.al M false ↑x✝¹ * (F.it G (v true) m (ends M ↑x✝¹) (word M ↑x✝¹) * v false (ends M ↑x✝¹) (word M ↑x✝¹)) -/ ring
theorem row_eq (G : Lf V Φ) (a b) : ∑ c, (F.L 4 32 (G (a 0) (b 0)) (sd fun x => (a x, b x)) * F.U (M+2) (32+4) (sd fun x => (a x, b x))) c 0 =
    F.al M false a * F.al M true b * F.Kr G (ends M a) (ends M b) (word M a) (word M b) := by
  rw [U, L_en, show 4+(32*(M+2)+4-(32+4)) = 32*M+36 by omega, Kr, show zp (word M a) (word M b) = wd l2 (sd fun x => (a x, b x)) 32 (32*M+36) by
    simp [zp, word, iv, wd, List.zip_map']; intros; /-> a✝¹ : 32 ≤ a✝²;  a✝ : a✝² < 32 + (32 * M + 36)  ⊢ (pI (ub a a✝²).1, (ub b a✝²).1) = l2 (sd (fun x => (a x, b x)) a✝²) -/ rfl]
  simp only [Finset.mul_sum, en, cp_two (X := St V)]; perm 0
  --> x✝¹ : V × V;  x✝ : x✝¹ ∈ univ  ⊢ (long)
  simp [cl, al, Om, dbl, prod_mul_distrib, sd, fs, ends, l2, h2, fl, show ∀ a h (σ : St V), rg (a,h,σ.2.2) = rg σ from fun _ _ _ => rfl, show (32+(32*M+36) : Z4) = 0 by grind]; ring
theorem Ex.sum {R : Type} [Fintype R] {tg r x g Z B} (H : F.Ex (R := R) M tg r (32*x) g Z B) (y) (h : 32*y < 32*x+r ∧ x ≤ y+1) : ∃ X : ℕ → S2 V → Matrix R (V × V) ℝ,
    (∀ k, Z k = ∑ e ∈ Ioc y (M+1), X e k * tg e k) ∧ ∀ e, y < e → Bd id (32*x) (32*e) (g2 (g 0)) (F.tG M e) (X e) (B e) ∧ ∀ k, Om (dbl (lk F.sw)) k (32*x) r = 0 → X e k = 0 :=
  let ⟨X, a, b⟩ := H; ⟨X, fun k => (a k).trans (sum_subset (by grind) fun e _ _ => by simp [(b e).2.2 k (.inl (by grind))]).symm,
    fun e _ => ⟨(b e).2.1 (by omega) 0, fun k h => (b e).2.2 k (.inr h)⟩⟩
end Front
def Gt : Lf V Φ := fun a b w => C.zE⁻¹ • (C.P0 false a (pI (w.headD 0).1) ⊗ₖ C.P0 true b (w.headD 0).2) * Z.Y w
def vv (d : Bool) (p : Ends V) (w : List Le) := let o := bif d then w else iv w
  √C.zE⁻¹ * rg p.2 * ∑ a, (C.P0 d p.1 (w.headD 0) *ᵥ wp F.S (o.take (w.length-4)) *ᵥ F.y (o.drop (w.length-4)) (bif d then p.2.1 else pI p.2.1)) a
theorem half_eq (d κ) (h : F.al M true κ ≠ 0) : (C.line M).half d κ = F.al M d κ * vv C d (ends M κ) (word M κ) := by
  have e e (l : e ≤ M+1) : pr (fun x => (C.line M).P x d (κ x) (κ (x+1)).1) 1 (e+1) = pr (site F.sw F.S (fs d (ub κ))) 32 (32*(e+1)) := by
    induction e with
    --> l : 0 ≤ M + 1  ⊢ pr … 1 (0 + 1) = pr (site F.sw F.S (fs d (ub κ))) 32 (32 * (0 + 1))
    | zero => simp
    | succ e i =>
      --> i : e ≤ M + 1 → pr (fun x => (C.line M).P x d (κ x) (κ (x + 1)).1) 1 (e + 1) = pr (site F.sw F.S (fs d (ub κ))) 32 (32 * (e + 1))
      --> l : e + 1 ≤ M + 1  ⊢ pr … 1 (e + 1 + 1) = pr (site F.sw F.S (fs d (ub κ))) 32 (32 * (e + 1 + 1))
      rw [pr_succ (by simp), i (by omega), pr_app (y := 32*(e+1)) (z := 32*(e+1+1)) (by simp) (by simp)]; congr 1
      --> ⊢ (C.line M).P (e + 1) d (κ (e + 1)) (κ (e + 1 + 1)).1 = pr (site F.sw F.S (fs d (ub κ))) (32 * (e + 1)) (32 * (e + 1 + 1))
      simp only [Cut.line, e.add_one_ne_zero, if_false, if_pos (show e+1 < M+2 by omega)]
      --> ⊢ C.PU (e + 1) d (κ (e + 1)) (κ (e + 1 + 1)).1 = …
      refine (((blk_fs d).bd (x := e+1) (y := e+1+1) (C.U_bd d _)).2 (loc (e+1) _ _) κ (by grind [loc]) (by simp [loc])).trans (add_eq_left.2 (C.D_zero ?_))
      --> ⊢ ((fs d ∘ ⇑ub) κ (32 * (e + 1) + 1)).2.2 = none
      have := (ite_ne_right_iff.1 (prod_ne_zero_iff.1 (right_ne_zero_of_mul h) (32*e+1) (by grind))).1.1
      --> this : (fs true (ub κ) (32 + (32 * e + 1))).2.2 = none
      rw [show 32*(e+1)+1 = 32+(32*e+1) by ring]; /-> ⊢ ((fs d ∘ ⇑ub) κ (32 + (32 * e + 1))).2.2 = none -/ cases d <;> exact this
  have w : (bif d then word M κ else iv (word M κ)) = wd Prod.fst (fs d (ub κ)) 32 (32*M+32+4) := by cases d <;> simp [word, wd, iv, fs, fl]
  have u τ : (C.line M).P (M+2) d (κ (M+2)) τ = √C.zE⁻¹ • F.Y (32+(32*M+32)) (fs d (ub κ)) := by
    simp only [Cut.line, Nat.add_one_ne_zero, lt_irrefl, if_false, show 32+(32*M+32) = 32*(M+2) by ring]
    --> ⊢ C.PY (M + 2) d (κ (M + 2)) τ = √C.zE⁻¹ • F.Y (32 * (M + 2)) (fs d (ub κ))
    simp (disch := omega) only [Cut.PY, Front.Y, Om_succ, Om_zero, wd_cons, wd_zero, fs, loc_eq]
  rw [Line.half, show (C.line M).L = M+2+1 from rfl, pr_succ (by simp), pr_cons (by simp), e _ le_rfl, u, show 32*(M+1+1) = 32+(32*M+32) by ring]
  --> ⊢ ∑ a, ((C.line M).P 0 d (κ 0) (κ (0 + 1)).1 * pr (site F.sw F.S (fs d (ub κ))) 32 (32 + (32 * M + 32)) * √C.zE⁻¹ • F.Y (32 + (32 * M + 32)) (fs d (ub κ))) a 0 = …
  unfold site; rw [pr_lf Prod.fst, vv, w, wd_add _ _ _ _ 4, Front.al, Om_add _ _ _ (32*M+32) 4, show (word M κ).headD 0 = (κ 1).1.1 from congrArg Prod.fst (blk_ub.1 κ 1)]
  simp only [Finset.mul_sum, Front.Y, Matrix.mul_smul, mul_cl]; perm 0; simp [cl, lf, word, ends, mulVec_smul, smul_mulVec, Cut.line]
  --> x✝¹ : V;  x✝ : x✝¹ ∈ univ  ⊢ (long)
  cases d <;> simp only [fs, cond, fl, rg] <;> ring
theorem al_iff (κ) : F.al M false κ = 0 ↔ F.al M true κ = 0 := by
  simp only [Front.al, mul_eq_zero, Om, prod_eq_zero_iff]; congr! 4; simp [lk, fs, fl, (F.sw0 _ _).ne']; /-> ⊢ (ub κ (32 + x✝)).2.2 = none → ¬3 * (32 + ↑x✝) - (ub κ (32 + x✝)).2.1 = 3 * (32 + ↑x✝ + 1) - (ub κ (32 + x✝ + 1)).2.1 - (3 - qq (ub κ (32 + x✝)).1) ↔ (ub κ (32 + x✝)).2.2 = none → ¬(ub κ (32 + x✝)).2.1 = (ub κ (32 + x✝ + 1)).2.1 - qq (ub κ (32 + x✝)).1 -/ grind
def zt (x : ℕ) (κ) := (if x ≤ M+2 then C.zE⁻¹ else 1) • Z.tgt (M+2) x (sd κ)
theorem zeta_eq (m) : (C.line M).zeta (zt Z C M 1) (m+1) = F.ζ (Gt Z C) (vv C) (m+1) (32*M+36) := by
  obtain ⟨T, t⟩ : ∃ T : Mat (cyl (Ico 0 (M+3)) (0 : ℕ → Un (St V))), T = (C.line M).ker fun κ => (C.line M).tw κ 0 * zt Z C M 1 κ := ⟨_, rfl⟩
  trans trace (T^(m+1) * vecMulVec ((C.line M).half false ·.1) ((C.line M).half true ·.1))
  --> ⊢ … = (T ^ (m + 1) * vecMulVec (fun x => (C.line M).half false ↑x) fun x => (C.line M).half true ↑x).trace
  · rw [Line.zeta, Line.PP_eq, ← t]; /-> ⊢ … = (T ^ (m + 1) * vecMulVec (fun x => (C.line M).half false ↑x) fun x => (C.line M).half true ↑x).trace -/ rfl
  --> ⊢ (T ^ (m + 1) * vecMulVec (fun x => (C.line M).half false ↑x) fun x => (C.line M).half true ↑x).trace = …
  have hT (a b : cyl (Ico 0 (M+3)) (0 : ℕ → Un (St V))) : T a b = _ := Eq.trans (by
    --> a b : ↥(cyl (Ico 0 (M + 3)) 0)
    --> ⊢ T a b = ∑ c, (F.L 4 32 (Gt Z C (↑a 0) (↑b 0)) (sd fun x => (↑a x, ↑b x)) * F.U (M + 2) (32 + 4) (sd fun x => (↑a x, ↑b x))) c 0
    have e (κ : ℕ → Un (St V)) : ub κ 32 = (κ 1).1 := blk_ub.1 κ 1
    rw [t]; refine sum_congr rfl fun c _ => congrFun₂ (?_ : (C.line M).tw _ 0 * zt Z C M 1 _ = _) c 0
    --> c : V × V;  x✝ : c ∈ univ
    --> ⊢ ((C.line M).tw (fun x => (↑a x, ↑b x)) 0 * zt Z C M 1 fun x => (↑a x, ↑b x)) = … * …
    rw [zt, Strip.tgt, if_pos (by omega), if_pos (by omega), Strip.c, ← Matrix.smul_mul, ← Matrix.mul_assoc]; refine congrArg₂ _ ?_ rfl
    --> ⊢ … * C.zE⁻¹ • F.L 4 (32 * 1) Z.Y (sd fun x => (↑a x, ↑b x)) = …
    simp only [Front.L, lf, Gt, Matrix.mul_smul, Matrix.smul_mul]; rw [smul_comm]; refine congrArg₂ _ rfl (congrArg₂ _ rfl (congrArg₂ _ ?_ rfl))
    --> ⊢ … = kroneckerMap (fun x1 x2 => x1 * x2) (C.P0 false (↑a 0) (pI ((wd l2 (sd fun x => (↑a x, ↑b x)) 32 4).headD 0).1)) (C.P0 true (↑b 0) ((wd l2 (sd fun x => (↑a x, ↑b x)) 32 4).headD 0).2)
    simp only [wd_cons, List.headD_cons, sd, l2, fl, e, pII]; rfl) (F.row_eq M (Gt Z C) a b)
  --> hT : ∀ (a b : ↥(cyl (Ico 0 (M + 3)) 0)), T a b = F.al M false ↑a * F.al M true ↑b * F.Kr (Gt Z C) (ends M ↑a) (ends M ↑b) (word M ↑a) (word M ↑b)
  clear t; have := F.tr_eq M (v := vv C) (Q := of _) hT (fun _ _ => of_apply ..) (m+1); rw [← this]; clear this
  --> ⊢ … = (T ^ (m + 1) * of fun x x_1 => F.al M false ↑x * vv C false (ends M ↑x) (word M ↑x) * (F.al M true ↑x_1 * vv C true (ends M ↑x_1) (word M ↑x_1))).trace
  simp only [trace, Matrix.diag, mul_apply, vecMulVec_apply]; refine sum_congr rfl fun a _ => sum_congr rfl fun b _ => ?_
  --> a : ↥(cyl (Ico 0 (M + 3)) 0);  x✝¹ : a ∈ univ;  b : ↥(cyl (Ico 0 (M + 3)) 0);  x✝ : b ∈ univ
  --> ⊢ (T ^ (m + 1)) a b * ((C.line M).half false ↑b * (C.line M).half true ↑a) = (T ^ (m + 1)) a b * of (fun x x_1 => …) b a
  by_cases h : F.al M true a = 0; /-> h : F.al M true ↑a = 0 -/ simp [pow_succ', mul_apply, hT, (al_iff ..).2 h]
  --> h : ¬F.al M true ↑a = 0
  by_cases k : F.al M true b = 0; /-> k : F.al M true ↑b = 0 -/ simp [pow_succ, mul_apply, hT, k]
  --> k : ¬F.al M true ↑b = 0
  rw [half_eq C M _ _ h, half_eq C M _ _ k, of_apply]
theorem ex_bd {X S : Type} [Fintype X] {p : X → S} {g : Mat (V × V)} {f : _ → ℝ} {b} (n) (d : Dep p 0 (0+1+n) f) (h : ∀ k, f k^2 ≤ b) :
    Bd p 0 (0+1+n) (fun _ => g) (fun _ => g) (f · • 1) √|Fintype.card X^(n+1) * b| := ⟨by simp, fun _ _ a b => by simp [d _ _ a b], Real.sqrt_nonneg _, fun k v => by
  --> ⊢ ∑ k ∈ cyl (Ico 0 (0 + 1 + n)) k, sq2 (g *ᵥ (f k • 1) *ᵥ v) ≤ √|↑(Fintype.card X) ^ (n + 1) * b| ^ 2 * sq2 (g *ᵥ v)
  simp only [smul_mulVec, mulVec_smul, sq2_smul]; /-> ⊢ ∑ x ∈ cyl (Ico 0 (0 + 1 + n)) k, f x ^ 2 * sq2 (g *ᵥ 1 *ᵥ v) ≤ … -/ grw [h, sum_jump k 0 n fun _ _ => _, Real.sq_sqrt, ← le_abs_self] <;> simp [pow_succ, mul_assoc, mul_nonneg]⟩
structure Maj extends Dil C.su C.k where
  hβ : ∀ l, Z.βF (l+1)^2 + (if l = 0 then C.ε2 else 0)^2 ≤ β l^2
  hB : ∀ l, Z.B (32*l-4) ≤ 10^7 * β l
theorem pile_ex (D : Maj Z C) : ∃ c, ∀ M, ∃ c', ∀ n, ∃ P : Pile (C.line M) D.toDil, P.z = zt Z C M ∧
    F.ζ F.Gf 1 (n+1) (32*M+36) ≤ F.ζ (Gt Z C) (vv C) (n+1) (32*M+36) * Real.exp (((n+1)*c + c') * D.M) := by
  obtain ⟨η, hη⟩ : ∃ η, F.HS (fun _ _ _ => tg ⊗ₖ tg) 3 (F.Gf 0 0) η :=
    ((Filter.eventually_ge_atTop 0).and (Filter.eventually_all.2 fun _ => (Filter.tendsto_pow_atTop two_ne_zero).eventually_ge_atTop _)).exists
  --> η : ℝ;  hη : F.HS (fun x x_1 x_2 => kroneckerMap (fun x1 x2 => x1 * x2) tg tg) 3 (F.Gf 0 0) η
  obtain ⟨c, hc⟩ : ∃ c, Bd (Prod.map Prod.fst Prod.fst : Un (St V) × Un (St V) → _) 0 1 _ _ _ c := ⟨_, ex_bd (V := V) (g := tg ⊗ₖ tg) (f := 1) (b := 1) 0 (fun _ _ _ _ => rfl) (by simp)⟩
  --> c : ℝ
  --> hc : Bd (Prod.map Prod.fst Prod.fst) 0 1 (fun x => kroneckerMap (fun x1 x2 => x1 * x2) tg tg) (fun x => kroneckerMap (fun x1 x2 => x1 * x2) tg tg) (fun x => 1 x • 1) c
  have z1 := C.zE_ge; have := hc.3; have := hη.1
  --> z1 : 1 ≤ C.zE;  this✝ : 0 ≤ c;  this : 0 ≤ η
  refine ⟨|c*(C.zE*(η*10^7)) + C.su*C.su/D.β 0|, fun M => ?_⟩
  --> M : ℕ
  --> ⊢ ∃ c', ∀ (n : ℕ), ∃ P, P.z = zt Z C M ∧ F.ζ F.Gf 1 (n + 1) (32 * M + 36) ≤ … * Real.exp (((↑n + 1) * |c * (C.zE * (η * 10 ^ 7)) + C.su * C.su / D.β 0| + c') * D.M)
  obtain ⟨w, hw⟩ := Finite.exists_le fun σ : St V × St V => lk F.sw σ.1 σ.2^2
  --> w : ℝ;  hw : ∀ (i : St V × St V), lk F.sw i.1 i.2 ^ 2 ≤ w
  have ab d κ : F.al M d κ^2 ≤ cp (St V) 27^2 * ∏ _ ∈ range (32*M+36), w := by rw [Front.al, mul_pow, Om, ← Finset.prod_pow]; gcongr; /-> x : ℕ;  a✝ : x ∈ range (32 * M + 36)  ⊢ lk F.sw (fs d (ub κ) (32 + x)) (fs d (ub κ) (32 + x + 1)) ^ 2 ≤ w -/ exact hw (_,_)
  --> ab : ∀ (d : Bool) (κ : ℕ → Un (St V)), F.al M d κ ^ 2 ≤ cp (St V) 27 ^ 2 * ∏ x ∈ range (32 * M + 36), w
  have ad d (κ k : ℕ → Un (St V)) (h : ∀ i < M+3, κ i = k i) : F.al M d κ = F.al M d k := congrArg (cp _ 27 * ·) (prod_congr rfl fun i l => by
    --> d : Bool;  κ k : ℕ → Un (St V);  h : ∀ i < M + 3, κ i = k i;  i : ℕ;  l : i ∈ range (32 * M + 36)
    --> ⊢ lk F.sw (fs d (ub κ) (32 + i)) (fs d (ub κ) (32 + i + 1)) = lk F.sw (fs d (ub k) (32 + i)) (fs d (ub k) (32 + i + 1))
    rw [mem_range] at l; /-> l : i < 32 * M + 36 -/ simp only [fs, (blk_ub.2 ..).1 (h ((32+i)/32) (by omega)) _ rfl, (blk_ub.2 ..).1 (h ((32+i+1)/32) (by omega)) _ rfl])
  obtain ⟨q, hq⟩ : ∃ q, (C.line M).bd 0 (M+3) (fun κ => (F.al M false (κ · |>.1) * F.al M true (κ · |>.2)) • 1) q := by
    rw [Line.bd, Line.b0, show (C.line M).b (M+3) = _ from (C.line M).bL, show M+3 = 0+1+(M+2) by ring]
    --> ⊢ ∃ q, Bd (Prod.map Prod.fst Prod.fst) 0 (0 + 1 + (M + 2)) triv.gg triv.gg … q
    exact ⟨_, ex_bd (g := tg ⊗ₖ tg) _ (fun _ _ a _ => congrArg₂ HMul.hMul (ad _ _ _ fun i l => by rw [a i i.zero_le (by omega)]) (ad _ _ _ fun i l => by rw [a i i.zero_le (by omega)])) fun _ => (mul_pow ..).trans_le (mul_le_mul_of_nonneg (ab ..) (ab ..) (sq_nonneg _) ((sq_nonneg _).trans (ab true 0)))⟩
  have := hq.3; have bp l := (D.pos l).1; have := bp (M+2)
  --> this✝ : 0 ≤ q;  bp : ∀ (l : ℕ), 0 < D.β l;  this : 0 < D.β (M + 2)
  obtain ⟨Y, y1, y2⟩ := Front.Ex.sum (x := 1) _ _ (Front.Ex.key (x := 32) (Z.op (M+2) _ (by omega)) (fun _ => hη) 0) 0 (by simp)
  --> Y : ℕ → S2 V → Matrix (V × V) (V × V) ℝ
  --> y1 : ∀ (k : S2 V), F.L (3 + 1) 32 (F.Gf 0 0) k * F.U (M + 2) (32 + (3 + 1)) k = ∑ e ∈ Ioc 0 (M + 2 + 1), Y e k * Z.tgt (M + 2) e k
  --> y2 : ∀ (e : ℕ), 0 < e → Bd id (32 * 1) (32 * e) (g2 fun x x_1 => kroneckerMap (fun x1 x2 => x1 * x2) tg tg) (F.tG (M + 2) e) (Y e) (η * Z.B (32 * e - (32 + (3 + 1)))) ∧ ∀ (k : ℕ → St V × St V), Om (dbl (lk F.sw)) k (32 * 1) 0 = 0 → Y e k = 0
  choose! X x1 x2 using fun e (l : e ≤ M+2) => (Z.unit_ex (M+2) l).sum _ _ e (by simp)
  --> X : ℕ → ℕ → S2 V → Matrix (V × V) (V × V) ℝ
  --> x1 : ∀ e ≤ M + 2, ∀ (k : S2 V), Z.tgt (M + 2) e k - F.clean (M + 2) e k * Z.tgt (M + 2) (e + 1) k = ∑ e_1 ∈ Ioc e (M + 2 + 1), X e e_1 k * Z.tgt (M + 2) e_1 k
  --> x2 : ∀ e ≤ M + 2, ∀ (e_1 : ℕ), e < e_1 → Bd id (32 * e) (32 * e_1) (g2 F.ΛΛ) (F.tG (M + 2) e_1) (X e e_1) (Z.βF (e_1 - e)) ∧ ∀ (k : ℕ → St V × St V), Om (dbl (lk F.sw)) k (32 * e) 2 = 0 → X e e_1 k = 0
  choose E e1 e2 e3 using C.two_eq (M+2)
  --> E : ℕ → (ℕ → St V × St V) → Matrix (V × V) (V × V) ℝ
  --> e1 : ∀ (e : ℕ), Bd id (32 * e) (32 * (e + 1)) (g2 F.ΛΛ) (F.tG (M + 2) (e + 1)) (E e) C.ε2
  --> e2 : ∀ (e : ℕ) (k : ℕ → St V × St V), Om (dbl (lk F.sw)) k (32 * e) 2 ≠ 0 → E e k = 0
  --> e3 : ∀ (e : ℕ) (κ : ℕ → (St V × (Fin 31 → St V)) × St V × (Fin 31 → St V)), two (if e < M + 2 then C.PU e else C.PY e) (if e < M + 2 then C.PU e else C.PY e) e κ = C.cz (M + 2) (e + 1) • F.clean (M + 2) e (sd κ) + E e (sd κ)
  have cz e κ : C.cz (M+2) e • zt Z C M e κ = C.zE⁻¹ • Z.tgt (M+2) e (sd κ) := by unfold Cut.cz zt; /-> ⊢ (if e ≤ M + 2 then 1 else C.zE⁻¹) • (if e ≤ M + 2 then C.zE⁻¹ else 1) • Z.tgt (M + 2) e (sd κ) = C.zE⁻¹ • Z.tgt (M + 2) e (sd κ) -/ split <;> simp
  have c1 e : |C.cz (M+2) e| ≤ 1 := by unfold Cut.cz; split; simp; grw [abs_inv, ← le_abs_self, ← z1]; /-> h✝ : ¬e ≤ M + 2  ⊢ 1⁻¹ ≤ 1 -/ simp
  refine ⟨|q/D.β (M+2) + C.su*C.su/D.β 0|, fun n => ?_⟩
  --> n : ℕ
  --> ⊢ ∃ P, P.z = zt Z C M ∧ F.ζ F.Gf 1 (n + 1) (32 * M + 36) ≤ … * Real.exp ((… + |q / D.β (M + 2) + C.su * C.su / D.β 0|) * D.M)
  let P : Pile (C.line M) D.toDil := {
    X := fun x e κ => C.cz (M+2) e • X x e (sd κ) + if e = x+1 then -E x (sd κ) else 0
    X0 := fun i e κ => if i < n+1 then C.zE • C.cz (M+2) e • Y e (sd κ) else if e = M+3 then (F.al M false (κ · |>.1) * F.al M true (κ · |>.2)) • 1 else 0
    z := zt Z C M, c := fun i => if i < n+1 then c*(C.zE*(η*10^7)) else q/D.β (M+2), L0 := Nat.succ_pos _, c0 := fun _ => by positivity
    zL := by simp [zt, Cut.line, Strip.tgt]
    hX := fun x e a b (l : e ≤ M+3) => by
      --> x e : ℕ;  a : x ≠ 0;  b : x < e;  l : e ≤ M + 3
      --> ⊢ (C.line M).bd x e (fun κ => C.cz (M + 2) e • X x e (sd κ) + if e = x + 1 then -E x (sd κ) else 0) (D.β (e - x - 1))
      obtain ⟨j, rfl⟩ := Nat.exists_eq_add_of_lt b
      --> j : ℕ;  b : x < x + j + 1;  l : x + j + 1 ≤ M + 3
      --> ⊢ (C.line M).bd x (x + j + 1) (fun κ => C.cz (M + 2) (x + j + 1) • X x (x + j + 1) (sd κ) + if x + j + 1 = x + 1 then -E x (sd κ) else 0) (D.β (x + j + 1 - x - 1))
      obtain ⟨u, v⟩ := x2 x (by omega) _ b
      --> u : Bd id (32 * x) (32 * (x + j + 1)) (g2 F.ΛΛ) (F.tG (M + 2) (x + j + 1)) (X x (x + j + 1)) (Z.βF (x + j + 1 - x))
      --> v : ∀ (k : ℕ → St V × St V), Om (dbl (lk F.sw)) k (32 * x) 2 = 0 → X x (x + j + 1) k = 0
      rw [Line.bd, C.line_gg M a, C.line_gg M (by simp), Front.tG, if_pos (by omega)]
      --> ⊢ Bd (Prod.map Prod.fst Prod.fst) x (x + j + 1) (g2 F.ΛΛ ∘ Prod.map (fl 0) id) (F.tG (M + 2) (x + j + 1) ∘ Prod.map (fl 0) id) … (D.β (x + j + 1 - x - 1))
      refine (blk_sd.bd (((u.smul _).wk (fun _ => rfl) (mul_le_of_le_one_left u.3 (c1 (x+j+1)))).orth (N := fun k => if j = 0 then -E x k else 0)
        (b := if j = 0 then C.ε2 else 0) ?_ fun k => ?_)).wk (by simp) (by simpa [add_assoc] using Real.sqrt_le_iff.2 ⟨(bp j).le, D.hβ j⟩)
      --> ⊢ Bd id (32 * x) (32 * (x + j + 1)) (g2 F.ΛΛ) (F.tG (M + 2) (x + j + 1)) (fun k => if j = 0 then -E x k else 0) (if j = 0 then C.ε2 else 0)
      · cases j; /-> b : x < x + 0 + 1;  l : x + 0 + 1 ≤ M + 3;  u : Bd id (32 * x) (32 * (x + 0 + 1)) (g2 F.ΛΛ) (F.tG (M + 2) (x + 0 + 1)) (X x (x + 0 + 1)) (Z.βF (x + 0 + 1 - x));  v : ∀ (k : ℕ → St V × St V), Om (dbl (lk F.sw)) k (32 * x) 2 = 0 → X x (x + 0 + 1) k = 0  ⊢ Bd id (32 * x) (32 * (x + 0 + 1)) (g2 F.ΛΛ) (F.tG (M + 2) (x + 0 + 1)) (fun k => if 0 = 0 then -E x k else 0) (if 0 = 0 then C.ε2 else 0) -/ exacts [((e1 x).smul (-1)).wk (by simp) (by simp), .zero u.1 le_rfl]
      --> k : ℕ → St V × St V
      --> ⊢ C.cz (M + 2) (x + j + 1) • X x (x + j + 1) k = 0 ∨ (if j = 0 then -E x k else 0) = 0
      · by_cases h : Om (dbl (lk F.sw)) k (32*x) 2 = 0 <;> simp [v, e2, h]
    hX0 := fun i e a l => by
      --> i e : ℕ;  a : 0 < e;  l : e ≤ (C.line M).L
      --> ⊢ (C.line M).bd 0 e (fun κ => if i < n + 1 then C.zE • C.cz (M + 2) e • Y e (sd κ) else if e = M + 3 then ((F.al M false fun x => (κ x).1) * F.al M true fun x => (κ x).2) • 1 else 0) ((if i < n + 1 then c * (C.zE * (η * 10 ^ 7)) else q / D.β (M + 2)) * D.β (e - 1))
      obtain _ | e := e; /-> a : 0 < 0;  l : 0 ≤ (C.line M).L  ⊢ (C.line M).bd 0 0 (fun κ => if i < n + 1 then C.zE • C.cz (M + 2) 0 • Y 0 (sd κ) else if 0 = M + 3 then … else 0) (… * D.β (0 - 1)) -/ omega
      --> a : 0 < e + 1;  l : e + 1 ≤ (C.line M).L
      --> ⊢ (C.line M).bd 0 (e + 1) (fun κ => if i < n + 1 then C.zE • C.cz (M + 2) (e + 1) • Y (e + 1) (sd κ) else if e + 1 = M + 3 then … else 0) (… * D.β (e + 1 - 1))
      have := bp e; split_ifs with h h
      --> this : 0 < D.β e;  h : i < n + 1
      --> ⊢ (C.line M).bd 0 (e + 1) (fun κ => …) (c * (C.zE * (η * 10 ^ 7)) * D.β (e + 1 - 1))
      · have u := (y2 _ a).1
        --> u : Bd id (32 * 1) (32 * (e + 1)) (g2 fun x x_1 => kroneckerMap (fun x1 x2 => x1 * x2) tg tg) (F.tG (M + 2) (e + 1)) (Y (e + 1)) (η * Z.B (32 * (e + 1) - (32 + (3 + 1))))
        rw [Line.bd, Line.b0, C.line_gg M a.ne']; refine (hc.mul (blk_sd.bd ((u.smul (C.cz (M+2) (e+1))).smul C.zE))).wk (by simp) ?_
        --> ⊢ c * (|C.zE| * (|C.cz (M + 2) (e + 1)| * (η * Z.B (32 * (e + 1) - (32 + (3 + 1)))))) ≤ c * (C.zE * (η * 10 ^ 7)) * D.β (e + 1 - 1)
        grw [abs_of_pos (by positivity), c1, show 32*(e+1)-(32+(3+1)) = 32*e-4 by omega, D.hB]; simp [mul_assoc]; /-> ⊢ 0 ≤ η * Z.B (32 * (e + 1) - (32 + (3 + 1))) -/ exact u.3
      --> this : 0 < D.β e;  h✝ : ¬i < n + 1;  h : e + 1 = M + 3
      --> ⊢ (C.line M).bd 0 (e + 1) (fun κ => …) (q / D.β (M + 2) * D.β (e + 1 - 1))
      · rw [h]; /-> ⊢ (C.line M).bd 0 (M + 3) … (q / D.β (M + 2) * D.β (M + 3 - 1)) -/ exact hq.wk (fun _ => rfl) (by simp [(bp _).ne'])
      --> this : 0 < D.β e;  h✝ : ¬i < n + 1;  h : ¬e + 1 = M + 3
      --> ⊢ (C.line M).bd 0 (e + 1) (fun κ => 0) (q / D.β (M + 2) * D.β (e + 1 - 1))
      · exact .zero a.le (by simp only [Nat.add_sub_cancel]; /-> ⊢ 0 ≤ q / D.β (M + 2) * D.β e -/ positivity)
    hz := fun x κ a (l : x < M+3) => by
      --> x : ℕ;  κ : ℕ → (St V × (Fin 31 → St V)) × St V × (Fin 31 → St V);  a : x ≠ 0;  l : x < M + 3
      --> ⊢ zt Z C M x κ = (C.line M).tw κ x * zt Z C M (x + 1) κ + ∑ e ∈ Ioc x (C.line M).L, (C.cz (M + 2) e • X x e (sd κ) + if e = x + 1 then -E x (sd κ) else 0) * zt Z C M e κ
      have l' : x ≤ M+2 := by omega
      simp only [Line.tw, Cut.line, if_neg a, e3, add_mul, smul_mul_assoc, ← mul_smul_comm (C.cz _ _), cz, sum_add_distrib]
      --> ⊢ zt Z C M x κ = F.clean (M + 2) x (sd κ) * C.zE⁻¹ • Z.tgt (M + 2) (x + 1) (sd κ) + E x (sd κ) * zt Z C M (x + 1) κ + (∑ x_1 ∈ Ioc x (M + 3), X x x_1 (sd κ) * C.zE⁻¹ • Z.tgt (M + 2) x_1 (sd κ) + ∑ x_1 ∈ Ioc x (M + 3), (if x_1 = x + 1 then -E x (sd κ) else 0) * zt Z C M x_1 κ)
      simp [← smul_sum, ← x1 x l', l', zt.eq_1 _ _ _ x, smul_sub]; abel }
  refine ⟨P, rfl, le_trans (le_of_eq ?_) ((P.big (n := n) (T := fun κ => F.L 4 32 (F.Gf 0 0) (sd κ) * F.U (M+2) (32+4) (sd κ))
    (fun i h κ => ?_) fun _ _ => if_neg (lt_irrefl _)).trans_eq ?_)⟩
  --> ⊢ F.ζ F.Gf 1 (n + 1) (32 * M + 36) = (((C.line M).ker fun κ => F.L 4 32 (F.Gf 0 0) (sd κ) * F.U (M + 2) (32 + 4) (sd κ)) ^ (n + 1) * (C.line M).ker fun x => ((F.al M false fun x_1 => (x x_1).1) * F.al M true fun x_1 => (x x_1).2) • 1).trace
  · refine (F.tr_eq M (T := (C.line M).ker _) (Q := (C.line M).ker _) (fun a b => ?_) (fun a b => ?_) _).symm.trans (by congr!)
    --> a b : ↥(cyl (Ico 0 (M + 3)) 0)
    --> ⊢ (C.line M).ker (fun κ => …) a b = F.al M false ↑a * F.al M true ↑b * F.Kr F.Gf (ends M ↑a) (ends M ↑b) (word M ↑a) (word M ↑b)
    exact F.row_eq M F.Gf a b; simp [Line.ker, rs, one_apply]; /-> a b : ↥(cyl (Ico 0 (M + 3)) 0)  ⊢ of (fun a b => (F.al M false fun x => ↑a x) * F.al M true fun x => ↑b x) a b = F.al M false ↑a * F.al M true ↑b -/ rfl
  --> i : ℕ;  h : i ≤ n;  κ : ℕ → (St V × (Fin 31 → St V)) × St V × (Fin 31 → St V)
  --> ⊢ ∑ e ∈ Ioc 0 (C.line M).L, P.X0 i e κ * P.z e κ = F.L 4 32 (F.Gf 0 0) (sd κ) * F.U (M + 2) (32 + 4) (sd κ)
  · simp only [P, if_pos (Nat.lt_succ_of_le h), smul_mul_assoc, ← mul_smul_comm (C.cz _ _), cz, y1]; simp [show C.zE ≠ 0 by positivity]; /-> ⊢ ∑ x ∈ Ioc 0 (C.line M).L, Y x (sd κ) * Z.tgt (M + 2) x (sd κ) = ∑ e ∈ Ioc 0 (M + 2 + 1), Y e (sd κ) * Z.tgt (M + 2) e (sd κ) -/ rfl
  --> ⊢ (C.line M).zeta (P.z 1) (n + 1) * Real.exp ((∑ i ∈ range (n + 2), |P.cc i|) * ↑1 * D.M) = …
  · rw [← zeta_eq]; /-> ⊢ … = (C.line M).zeta (zt Z C M 1) (n + 1) * … -/ simp [P, Pile.cc, sum_range_succ _ (n+1), sum_range, Cut.line, Fin.is_le]
end Tet

end
end

section -- T.Seq

/-! Second-order control of ⟨ψ|T^m|ψ⟩ when T^4 is nearly of rank one. -/
noncomputable section
namespace Tet
open Finset Matrix Real Filter Asymptotics Topology
variable {X : Type} [Fintype X] [DecidableEq X] {x y u v : X → ℝ} {a b c η θ : ℝ} {A : Mat X}
def nr (x : X → ℝ) := ‖(WithLp.toLp 2 x : EuclideanSpace ℝ X)‖
theorem nr_eq : nr x = √(sq2 x) := by simp [nr, EuclideanSpace.norm_eq, sq2]
@[simp] theorem nr0 : 0 ≤ nr x := norm_nonneg _
theorem nr_add : nr (x+y) ≤ nr x + nr y := norm_add_le (WithLp.toLp 2 x) _
theorem dot_le : |x ⬝ᵥ y| ≤ nr x * nr y := cs_le nr0 nr0 (by simp [nr_eq]; rfl) (by simp [nr_eq]; /-> ⊢ ∑ i, y i ^ 2 ≤ sq2 y -/ rfl)
theorem nr_mul : nr (x ᵥ* A) ≤ √(hs A) * nr x := by grw [nr_eq, ← mulVec_transpose, sq2_le]; /-> ⊢ √(hs Aᵀ * sq2 x) ≤ √(hs A) * nr x -/ simp [hs_tr, nr_eq]
def dt (x y u v : X → ℝ) := x ⬝ᵥ u * y ⬝ᵥ v - x ⬝ᵥ v * y ⬝ᵥ u
theorem dt_red (x y φ : X → ℝ) : ∃ u v, v ⬝ᵥ φ = 0 ∧ nr u * nr v ≤ nr x * nr y ∧ dt x y = dt u v := by
  obtain ⟨u, v, a, b, c⟩ : ∃ u v, v ⬝ᵥ φ = 0 ∧ dt u v u v = dt x y x y ∧ dt x y = dt u v := by
    by_cases h : y ⬝ᵥ φ = 0; /-> h : y ⬝ᵥ φ = 0 -/ use x, y
    --> h : ¬y ⬝ᵥ φ = 0
    refine ⟨-y, x - (x ⬝ᵥ φ / y ⬝ᵥ φ) • y, by simp [h], ?_, funext₂ fun _ _ => ?_⟩ <;> simp [dt] <;> ring
  refine ⟨u - (u ⬝ᵥ v / v ⬝ᵥ v) • v, v, a, ?_, by rw [c]; ext; simp [dt]; /-> ⊢ u ⬝ᵥ x✝¹ * v ⬝ᵥ x✝ - u ⬝ᵥ x✝ * v ⬝ᵥ x✝¹ = (u ⬝ᵥ x✝¹ - u ⬝ᵥ v / v ⬝ᵥ v * v ⬝ᵥ x✝¹) * v ⬝ᵥ x✝ - (u ⬝ᵥ x✝ - u ⬝ᵥ v / v ⬝ᵥ v * v ⬝ᵥ x✝) * v ⬝ᵥ x✝¹ -/ ring⟩
  --> ⊢ nr (u - (u ⬝ᵥ v / v ⬝ᵥ v) • v) * nr v ≤ nr x * nr y
  simp only [nr_eq, ← sqrt_mul (sq2_pos _)]; gcongr 1; simp only [sq2, sq, ← dotProduct.eq_1]
  --> ⊢ (u - (u ⬝ᵥ v / v ⬝ᵥ v) • v) ⬝ᵥ (u - (u ⬝ᵥ v / v ⬝ᵥ v) • v) * v ⬝ᵥ v ≤ x ⬝ᵥ x * y ⬝ᵥ y
  refine le_trans (le_of_eq ?_) (b.trans_le (sub_le_self _ (dotProduct_comm x y ▸ mul_self_nonneg _)))
  --> ⊢ (u - (u ⬝ᵥ v / v ⬝ᵥ v) • v) ⬝ᵥ (u - (u ⬝ᵥ v / v ⬝ᵥ v) • v) * v ⬝ᵥ v = dt u v u v
  by_cases h : v ⬝ᵥ v = 0; simp [dt, dotProduct_self_eq_zero.1 h]; simp [dt]; field_simp; /-> h : ¬v ⬝ᵥ v = 0  ⊢ u ⬝ᵥ u * v ⬝ᵥ v - u ⬝ᵥ v * v ⬝ᵥ u - (u ⬝ᵥ v) ^ 2 * (1 - 1) = u ⬝ᵥ u * v ⬝ᵥ v - u ⬝ᵥ v * v ⬝ᵥ u -/ ring
theorem wedge {φ χ} (h : √(hs A) * √(hs (A - vecMulVec φ χ)) ≤ θ) (k) (x y) : |dt (x ᵥ* A^k) (y ᵥ* A^k) u v| ≤ 2 * nr u * nr v * θ^k * (nr x * nr y) := by
  have t : 0 ≤ θ := le_trans (by positivity) h
  induction k generalizing x y with
  --> ⊢ |dt (x ᵥ* A ^ 0) (y ᵥ* A ^ 0) u v| ≤ 2 * nr u * nr v * θ ^ 0 * (nr x * nr y)
  | zero => grw [dt, abs_sub, abs_mul, abs_mul, dot_le, dot_le, dot_le, dot_le] <;> simp [mul_nonneg]; /-> ⊢ nr x * nr u * (nr y * nr v) + nr x * nr v * (nr y * nr u) ≤ 2 * nr u * nr v * (nr x * nr y) -/ linarith
  | succ k ih =>
    --> ih : ∀ (x y : X → ℝ), |dt (x ᵥ* A ^ k) (y ᵥ* A ^ k) u v| ≤ 2 * nr u * nr v * θ ^ k * (nr x * nr y)
    --> ⊢ |dt (x ᵥ* A ^ (k + 1)) (y ᵥ* A ^ (k + 1)) u v| ≤ 2 * nr u * nr v * θ ^ (k + 1) * (nr x * nr y)
    obtain ⟨p, q, a, b, c⟩ := dt_red x y φ
    --> p q : X → ℝ;  a : q ⬝ᵥ φ = 0;  b : nr p * nr q ≤ nr x * nr y;  c : dt x y = dt p q
    have := congrFun₂ c (A^(k+1) *ᵥ u) (A^(k+1) *ᵥ v); simp only [dt, dotProduct_mulVec] at this
    --> this : x ᵥ* A ^ (k + 1) ⬝ᵥ u * y ᵥ* A ^ (k + 1) ⬝ᵥ v - x ᵥ* A ^ (k + 1) ⬝ᵥ v * y ᵥ* A ^ (k + 1) ⬝ᵥ u = p ᵥ* A ^ (k + 1) ⬝ᵥ u * q ᵥ* A ^ (k + 1) ⬝ᵥ v - p ᵥ* A ^ (k + 1) ⬝ᵥ v * q ᵥ* A ^ (k + 1) ⬝ᵥ u
    grw [dt, this, ← dt, pow_succ', ← vecMul_vecMul, ← vecMul_vecMul, ih, nr_mul, show q ᵥ* A = q ᵥ* (A - vecMulVec φ χ) by simp [vecMul_sub, vecMul_vecMulVec, a], nr_mul,
      mul_mul_mul_comm (√_), h, b]; exact le_of_eq (by ring); /-> ⊢ 0 ≤ 2 * nr u * nr v * θ ^ k -/ all_goals unfold nr; positivity
def Geo (θ : ℝ) (f : ℕ → ℝ) := ∃ L, (f · - L) =O[atTop] (θ^·)
theorem Geo.mul {f g} (t : |θ| ≤ 1) : Geo θ f → Geo θ g → Geo θ (f*g) := fun ⟨a, h⟩ ⟨b, k⟩ =>
  ⟨a*b, (((h.const_mul_left b).add (k.const_mul_left a)).add ((h.mul k).trans (isBigO_of_le _ fun n => by
    --> ⊢ ‖θ ^ n * θ ^ n‖ ≤ ‖θ ^ n‖
    simpa using mul_le_of_le_one_left (b := |θ|^n) (by simp) (pow_le_one₀ (by simp) t)))).congr_left fun _ => by simp; /-> ⊢ b * (f x✝ - a) + a * (g x✝ - b) + (f x✝ - a) * (g x✝ - b) = f x✝ * g x✝ - a * b -/ ring⟩
theorem Geo.mk {f : ℕ → ℝ} (t : θ < 1) (h : ∀ k, |f k - f (k+1)| ≤ c * θ^k) : Geo θ f :=
  (cauchySeq_tendsto_of_complete (cauchySeq_of_le_geometric (f := f) θ c t h)).imp fun _ l => (IsBigO.of_norm_le fun n =>
    (dist_le_of_le_geometric_of_tendsto θ c t h l n).trans_eq (mul_div_right_comm ..)).trans (isBigO_const_mul_self ..)
def Near (z : ℕ → ℝ) (θ : ℝ) : Submodule ℝ (ℕ → ℝ) where
  carrier := {a | Geo θ fun k => a (4*k) / z (4*k)}
  zero_mem' := ⟨0, by simp [isBigO_zero]⟩
  add_mem' := fun ⟨a, h⟩ ⟨b, k⟩ => ⟨a+b, (h.add k).congr_left fun _ => by simp; /-> ⊢ a✝ (4 * x✝) / z (4 * x✝) - a + (b✝ (4 * x✝) / z (4 * x✝) - b) = (a✝ (4 * x✝) + b✝ (4 * x✝)) / z (4 * x✝) - (a + b) -/ ring⟩
  smul_mem' := fun c _ ⟨a, h⟩ => ⟨c*a, (h.const_mul_left c).congr_left fun _ => by simp; /-> ⊢ c * (x✝² (4 * x✝) / z (4 * x✝) - a) = c * x✝² (4 * x✝) / z (4 * x✝) - c * a -/ ring⟩
theorem near_lim {z a} (H : a ∈ Near z θ) (t : |θ| ≤ 0.7) (hz : ∀ m, 0 < z m ∧ z m ≤ z 0 * 1.05^m) (ha : ∀ M, 0.3^(M+3) ≤ a (32*M+28)) :
    ∃ L, Tendsto (fun M => log (a (32*M+28)) - log (z (32*M+28))) atTop (𝓝 L) := by
  obtain ⟨L, h⟩ := H
  --> L : ℝ;  h : (fun x => (fun k => a (4 * k) / z (4 * k)) x - L) =O[atTop] fun x => θ ^ x
  have p M : 0 < a (32*M+28) := lt_of_lt_of_le (by positivity) (ha M)
  replace h : (fun M => a (32*M+28) / z (32*M+28) - L) =O[atTop] (((0.7:ℝ)^8)^·) :=
    ((h.comp_tendsto (k := (8*·+7)) (tendsto_atTop_mono (by grind) tendsto_id)).congr_left (by simp [mul_add, ← mul_assoc])).trans (isBigO_of_le _ fun M => by
      --> M : ℕ  ⊢ ‖((fun x => θ ^ x) ∘ fun x => 8 * x + 7) M‖ ≤ ‖(0.7 ^ 8) ^ M‖
      simp [← pow_mul]; grw [t, ← le_abs_self]; /-> ⊢ 0.7 ^ (8 * M + 7) ≤ 0.7 ^ (8 * M) -/ apply pow_le_pow_of_le_one <;> norm_num)
  refine ⟨log L, ((tendsto_sub_nhds_zero_iff.1 (h.trans_tendsto (by norm_num))).log fun e => ?_).congr fun M => log_div (p M).ne' (hz _).1.ne'⟩
  --> e : L = 0  ⊢ False
  have z0 := (hz 0).1
  --> z0 : 0 < z 0
  obtain ⟨M, h⟩ := ((h.trans_isLittleO (isLittleO_pow_pow_of_lt_left (r₂ := 0.3/1.05^32) (by norm_num) (by norm_num))).def (c := 0.3^3/1.05^28/z 0/2) (by positivity)).exists
  --> M : ℕ
  --> h : ‖a (32 * M + 28) / z (32 * M + 28) - L‖ ≤ 0.3 ^ 3 / 1.05 ^ 28 / z 0 / 2 * ‖(0.3 / 1.05 ^ 32) ^ M‖
  grw [e, sub_zero, ← le_norm_self, norm_of_nonneg (by positivity), ← ha, div_le_iff₀ (hz _).1, (hz _).2, div_pow, ← pow_mul, pow_add, pow_add] at h
  --> h : 0.3 ^ M * 0.3 ^ 3 ≤ 0.3 ^ 3 / 1.05 ^ 28 / z 0 / 2 * (0.3 ^ M / 1.05 ^ (32 * M)) * (z 0 * (1.05 ^ (32 * M) * 1.05 ^ 28))
  field_simp at h; norm_num at h; /-> h : a (32 * M + 28) / z (32 * M + 28) ≤ 0.3 ^ 3 / 1.05 ^ 28 / z 0 / 2 * (0.3 / 1.05 ^ 32) ^ M  ⊢ 0 ≤ z (32 * M + 28) -/ exact (hz _).1.le
structure Spec (T : Mat X) (ψ : X → ℝ) (q θ e : ℝ) where
  (p r K c : ℝ)
  (φ χ : X → ℝ)
  hp : nr ψ ≤ p
  hr : nr (ψ ᵥ* T - ψ) ≤ r
  hK : ∀ v, nr (v ᵥ* T) ≤ K * nr v
  hθ : √(hs (T^4)) * √(hs (T^4 - vecMulVec φ χ)) ≤ θ * q^8
  n : 0 ≤ K ∧ 0 ≤ c ∧ 0 ≤ θ ∧ θ ≤ 0.7 ∧ 0.95 ≤ q ∧ q ≤ 1 ∧ 2*p*r*((p + r * ∑ i ∈ range 3, K^i) * r) ≤ c*0.99^2*q^8 ∧
    c * ∑ i ∈ range 4, K^i ≤ e*(1-θ) ∧ r*p/0.99 + e ≤ 1-q
def Reg (z : ℕ → ℝ) (q θ e : ℝ) := (∀ m, z 0 * q^m ≤ z m ∧ z m ≤ z 0 * 1.05^m) ∧
  ∀ k m n, k ≤ m/4 → k ≤ n/4 → |log (z (m+1)) - log (z m) - (log (z (n+1)) - log (z n))| ≤ e * θ^k
theorem Spec.reg {T : Mat X} {ψ q e} (H : Spec T ψ q θ e) {z : ℕ → ℝ} (hz : ∀ m, z m = ψ ᵥ* T^m ⬝ᵥ u) (z0 : 0.99 ≤ z 0)
    (hu : nr u = nr ψ) (hv : nr (T *ᵥ u - u) = nr (ψ ᵥ* T - ψ)) : Reg z q θ e := by
  obtain ⟨p, r, K, c, φ, χ, hp, hr, hK, hθ, K0, c0, t0, t1, q0, q1, hc, he, hq⟩ := H
  --> p r K c : ℝ;  φ χ : X → ℝ;  hp : nr ψ ≤ p;  hr : nr (ψ ᵥ* T - ψ) ≤ r
  --> hK : ∀ (v : X → ℝ), nr (v ᵥ* T) ≤ K * nr v
  --> hθ : √(hs (T ^ 4)) * √(hs (T ^ 4 - vecMulVec φ χ)) ≤ θ * q ^ 8;  K0 : 0 ≤ K;  c0 : 0 ≤ c;  t0 : 0 ≤ θ
  --> t1 : θ ≤ 0.7;  q0 : 0.95 ≤ q;  q1 : q ≤ 1
  --> hc : 2 * p * r * ((p + r * ∑ i ∈ range 3, K ^ i) * r) ≤ c * 0.99 ^ 2 * q ^ 8
  --> he : c * ∑ i ∈ range 4, K ^ i ≤ e * (1 - θ);  hq : r * p / 0.99 + e ≤ 1 - q
  have p0 := nr0.trans hp; have r0 := nr0.trans hr
  --> p0 : 0 ≤ p;  r0 : 0 ≤ r
  have a j : nr ((ψ ᵥ* T - ψ) ᵥ* T^j) ≤ r * K^j ∧ nr (ψ ᵥ* T^j) ≤ p + r * ∑ i ∈ range j, K^i := by
    induction j with
    --> ⊢ nr ((ψ ᵥ* T - ψ) ᵥ* T ^ 0) ≤ r * K ^ 0 ∧ nr (ψ ᵥ* T ^ 0) ≤ p + r * ∑ i ∈ range 0, K ^ i
    | zero => simp [hp, hr]
    | succ j h =>
      --> h : nr ((ψ ᵥ* T - ψ) ᵥ* T ^ j) ≤ r * K ^ j ∧ nr (ψ ᵥ* T ^ j) ≤ p + r * ∑ i ∈ range j, K ^ i
      --> ⊢ nr ((ψ ᵥ* T - ψ) ᵥ* T ^ (j + 1)) ≤ r * K ^ (j + 1) ∧ nr (ψ ᵥ* T ^ (j + 1)) ≤ p + r * ∑ i ∈ range (j + 1), K ^ i
      constructor; grw [pow_succ, ← vecMul_vecMul, hK, h.1, pow_succ]; /-> ⊢ K * (r * K ^ j) ≤ r * (K ^ j * K) -/ linarith
      --> ⊢ nr (ψ ᵥ* T ^ (j + 1)) ≤ p + r * ∑ i ∈ range (j + 1), K ^ i
      grw [sum_range_succ, mul_add, ← add_assoc, ← h.1, ← h.2, ← nr_add]; /-> ⊢ nr (ψ ᵥ* T ^ (j + 1)) ≤ nr (ψ ᵥ* T ^ j + (ψ ᵥ* T - ψ) ᵥ* T ^ j) -/ simp [sub_vecMul, pow_succ']
  have d m : |z m * z (m+2) - z (m+1) * z (m+1)| ≤ q * (θ^(m/4) * c * K^(m%4)) * (z 0 * q^m * (z 0 * q^(m+1))) := by
    have := wedge (u := u) (v := T *ᵥ u - u) hθ (m/4) (ψ ᵥ* T^(m%4)) ((ψ ᵥ* T - ψ) ᵥ* T^(m%4))
    --> this : |dt (ψ ᵥ* T ^ (m % 4) ᵥ* (T ^ 4) ^ (m / 4)) ((ψ ᵥ* T - ψ) ᵥ* T ^ (m % 4) ᵥ* (T ^ 4) ^ (m / 4)) u (T *ᵥ u - u)| ≤ 2 * nr u * nr (T *ᵥ u - u) * (θ * q ^ 8) ^ (m / 4) * (nr (ψ ᵥ* T ^ (m % 4)) * nr ((ψ ᵥ* T - ψ) ᵥ* T ^ (m % 4)))
    have l : m%4 ≤ 3 := by omega
    grw [hu, hv, (a _).1, (a _).2, hr, hp, range_subset_range.2 l] at this; rotate_left; /-> this : … ≤ 2 * nr ψ * nr (ψ ᵥ* T - ψ) * (θ * q ^ 8) ^ (m / 4) * ((p + r * ∑ i ∈ range (m % 4), K ^ i) * (r * K ^ (m % 4)))  ⊢ 0 ≤ 2 * nr ψ -/ all_goals try (unfold nr; positivity)
    --> this : … ≤ 2 * p * r * (θ * q ^ 8) ^ (m / 4) * ((p + r * ∑ i ∈ range 3, K ^ i) * (r * K ^ (m % 4)))
    refine le_trans (le_of_eq ?_) (this.trans ?_)
    --> ⊢ … = |dt (ψ ᵥ* T ^ (m % 4) ᵥ* (T ^ 4) ^ (m / 4)) ((ψ ᵥ* T - ψ) ᵥ* T ^ (m % 4) ᵥ* (T ^ 4) ^ (m / 4)) u (T *ᵥ u - u)|
    · simp [hz, dt, ← pow_mul, ← pow_add, Nat.mod_add_div, dotProduct_mulVec, sub_vecMul, ← pow_succ, ← pow_succ', add_right_comm _ 1 (4*(m/4))]; /-> ⊢ |ψ ᵥ* T ^ m ⬝ᵥ u * ψ ᵥ* T ^ (m + 2) ⬝ᵥ u - ψ ᵥ* T ^ (m + 1) ⬝ᵥ u * ψ ᵥ* T ^ (m + 1) ⬝ᵥ u| = |ψ ᵥ* T ^ m ⬝ᵥ u * (ψ ᵥ* T ^ (m + 1 + 1) ⬝ᵥ u - ψ ᵥ* T ^ (m + 1) ⬝ᵥ u - (ψ ᵥ* T ^ (m + 1) ⬝ᵥ u - ψ ᵥ* T ^ m ⬝ᵥ u)) - (ψ ᵥ* T ^ (m + 1) ⬝ᵥ u - ψ ᵥ* T ^ m ⬝ᵥ u) * (ψ ᵥ* T ^ (m + 1) ⬝ᵥ u - ψ ᵥ* T ^ m ⬝ᵥ u)| -/ ring_nf
    --> ⊢ 2 * p * r * (θ * q ^ 8) ^ (m / 4) * ((p + r * ∑ i ∈ range 3, K ^ i) * (r * K ^ (m % 4))) ≤ …
    · grw [z0, pow_le_pow_of_le_one (by linarith) q1 (show 2*(m%4)+2 ≤ 8 by omega)] at hc
      --> hc : 2 * p * r * ((p + r * ∑ i ∈ range 3, K ^ i) * r) ≤ c * z 0 ^ 2 * q ^ (2 * (m % 4) + 2)
      rw [pow_succ q m, ← congrArg (q^·) (m.mod_add_div 4)]; /-> ⊢ … ≤ q * (θ ^ (m / 4) * c * K ^ (m % 4)) * (z 0 * q ^ (m % 4 + 4 * (m / 4)) * (z 0 * (q ^ (m % 4 + 4 * (m / 4)) * q))) -/ linear_combination (θ*q^8)^(m/4) * K^(m%4) * hc
  let τ (m : ℕ) := θ^(m/4) * (e - c * ∑ i ∈ range (m%4), K^i)
  have e0 : 0 ≤ e := nonneg_of_mul_nonneg_left (le_trans (by positivity) he) (by linarith)
  have τ0 m : 0 ≤ τ m := mul_nonneg (by positivity) (by grw [range_subset_range.2 (m.mod_lt four_pos).le, he]; /-> m : ℕ  ⊢ 0 ≤ e - e * (1 - θ) -/ nlinarith only [e0, t0])
  have τ1 m : θ^(m/4) * c * K^(m%4) ≤ τ m - τ (m+1) := by
    obtain ⟨a, b, d⟩ | ⟨a, b⟩ : m%4 = 3 ∧ (m+1)%4 = 0 ∧ (m+1)/4 = m/4+1 ∨ (m+1)%4 = m%4+1 ∧ (m+1)/4 = m/4 := by omega
    rw [sum_range_succ] at he; simp only [τ, a, b, d, sum_range_zero]; /-> he : c * (∑ x ∈ range 3, K ^ x + K ^ 3) ≤ e * (1 - θ)  ⊢ θ ^ (m / 4) * c * K ^ 3 ≤ θ ^ (m / 4) * (e - c * ∑ x ∈ range 3, K ^ x) - θ ^ (m / 4 + 1) * (e - c * 0) -/ linear_combination θ^(m/4) * he
    simp only [τ, a, b, sum_range_succ]; /-> ⊢ θ ^ (m / 4) * c * K ^ (m % 4) ≤ θ ^ (m / 4) * (e - c * ∑ i ∈ range (m % 4), K ^ i) - θ ^ (m / 4) * (e - c * (∑ x ∈ range (m % 4), K ^ x + K ^ (m % 4))) -/ linarith
  let ρ m := z (m+1) / z m
  have ps {m} (h : z 0 * q^m ≤ z m) : 0 < z m := lt_of_lt_of_le (by positivity) h
  have s {m} (h : z 0 * q^m ≤ z m) (k : z 0 * q^(m+1) ≤ z (m+1)) : |ρ m - ρ (m+1)| ≤ q * (τ m - τ (m+1)) := by
    have a := ps h; have b := ps k
    --> a : 0 < z m;  b : 0 < z (m + 1)
    grw [div_sub_div _ _ a.ne' b.ne', abs_div, abs_sub_comm, d, h, k, ← τ1, abs_of_pos (mul_pos a b), mul_div_cancel_right₀]; /-> ⊢ z m * z (m + 1) ≠ 0 -/ positivity
  have i m : (z 0 * q^m ≤ z m ∧ z m ≤ z 0 * 1.05^m) ∧ |1 - ρ m| ≤ 1 - q - q * τ m := by
    induction m with
    | zero =>
      --> ⊢ (z 0 * q ^ 0 ≤ z 0 ∧ z 0 ≤ z 0 * 1.05 ^ 0) ∧ |1 - ρ 0| ≤ 1 - q - q * τ 0
      have : |z 0 - z 1| ≤ r*p := by grw [← hr, ← hp, ← hu, ← dot_le] <;> simp [hz, abs_sub_comm]
      simp [τ, ρ]; grw [one_sub_div (by positivity), abs_div, this, ← le_abs_self, ← z0]; /-> ⊢ r * p / 0.99 ≤ 1 - q - q * e -/ linear_combination hq + e * q1
    | succ m h =>
      --> h : (z 0 * q ^ m ≤ z m ∧ z m ≤ z 0 * 1.05 ^ m) ∧ |1 - ρ m| ≤ 1 - q - q * τ m
      --> ⊢ (z 0 * q ^ (m + 1) ≤ z (m + 1) ∧ z (m + 1) ≤ z 0 * 1.05 ^ (m + 1)) ∧ |1 - ρ (m + 1)| ≤ 1 - q - q * τ (m + 1)
      have b := abs_le.1 (h.2.trans (sub_le_self _ (mul_nonneg (by positivity) (τ0 m))))
      --> b : -(1 - q) ≤ 1 - ρ m ∧ 1 - ρ m ≤ 1 - q
      have u := (le_div_iff₀ (ps h.1.1)).1 (show q ≤ ρ m by linarith); have v := (div_le_iff₀ (ps h.1.1)).1 (show ρ m ≤ 1.05 by linarith)
      --> hz : ∀ (m : ℕ), z m = ψ ᵥ* T ^ m ⬝ᵥ u✝;  hu : nr u✝ = nr ψ;  hv : nr (T *ᵥ u✝ - u✝) = nr (ψ ᵥ* T - ψ)
      --> u : q * z m ≤ z (m + 1);  v : z (m + 1) ≤ 1.05 * z m
      have : z 0 * q^(m+1) ≤ z (m+1) := by linear_combination u + q * h.1.1
      exact ⟨⟨this, by linear_combination v + 1.05 * h.1.2⟩, by linear_combination abs_sub_le 1 (ρ m) (ρ (m+1)) + h.2 + s h.1.1 this⟩
  refine ⟨(i · |>.1), fun k m n hm hn => ?_⟩
  --> k m n : ℕ;  hm : k ≤ m / 4;  hn : k ≤ n / 4
  --> ⊢ |log (z (m + 1)) - log (z m) - (log (z (n + 1)) - log (z n))| ≤ e * θ ^ k
  have l m : q ≤ ρ m := by linear_combination le_of_abs_le (i m).2 + q * τ0 m
  have g m : log (z (m+1)) - log (z m) = log (ρ m) := (log_div (ps (i _).1.1).ne' (ps (i _).1.1).ne').symm
  have w {m n} (h : m ≤ n) (hm : k ≤ m/4) : |ρ m - ρ n| ≤ q * (e * θ^k) := by
    trans q * (τ m - τ n)
    --> ⊢ |ρ m - ρ n| ≤ q * (τ m - τ n)
    · induction n, h using Nat.le_induction with
      --> ⊢ |ρ m - ρ m| ≤ q * (τ m - τ m)
      | base => simp
      --> hn : k ≤ n✝¹ / 4;  h : |ρ m - ρ n| ≤ q * (τ m - τ n)  ⊢ |ρ m - ρ (n + 1)| ≤ q * (τ m - τ (n + 1))
      | succ n _ h => linear_combination abs_sub_le (ρ m) (ρ n) (ρ (n+1)) + h + s (i n).1.1 (i _).1.1
    --> ⊢ q * (τ m - τ n) ≤ q * (e * θ ^ k)
    grw [← τ0 n, ← pow_le_pow_of_le_one t0 (by linarith) hm]; gcongr; simp [τ, mul_sub, mul_comm e]; /-> ⊢ 0 ≤ θ ^ (m / 4) * (c * ∑ i ∈ range (m % 4), K ^ i) -/ positivity
  rw [g, g]; /-> ⊢ |log (ρ m) - log (ρ n)| ≤ e * θ ^ k -/ exact (log_dist (by positivity) (l m) (l n) ((le_total m n).elim (w · hm) fun h => abs_sub_comm (ρ m) _ ▸ w h hn)).trans_eq (by field_simp)
theorem Spec.near {T : Mat X} {ψ q e} (H : Spec T ψ q θ e) {z : ℕ → ℝ} (hz : ∀ m, z m = ψ ᵥ* T^m ⬝ᵥ u) (z0 : 0.99 ≤ z 0) (R : Reg z q θ e) (x y) :
    (fun m => x ᵥ* T^m ⬝ᵥ y) ∈ Near z θ := by
  obtain ⟨-, -, t0, t1, q0, -⟩ := H.n
  --> t0 : 0 ≤ θ;  t1 : θ ≤ 0.7;  q0 : 0.95 ≤ q
  have ps m : 0 < z m := lt_of_lt_of_le (by positivity) (R.1 m).1
  have w x y j k : |dt (ψ ᵥ* (T^4)^k) (x ᵥ* (T^4)^k) u y / (z (4*k) * z (4*(k+j)))| ≤ 2 * nr u * nr y * (nr ψ * nr x) / (z 0^2 * q^(4*j)) * θ^k := by
    grw [abs_div, wedge H.hθ, abs_of_pos (mul_pos (ps _) (ps _)), div_le_iff₀ (mul_pos (ps _) (ps _)), ← (R.1 (4*(k+j))).1, ← (R.1 (4*k)).1]
    --> ⊢ 2 * nr u * nr y * (θ * q ^ 8) ^ k * (nr ψ * nr x) ≤ … * (z 0 * q ^ (4 * k) * (z 0 * q ^ (4 * (k + j))))
    exact le_of_eq (by field_simp; ring); /-> ⊢ 0 ≤ 2 * nr u * nr y * (nr ψ * nr x) / (z 0 ^ 2 * q ^ (4 * j)) * θ ^ k -/ all_goals first | exact (ps _).le | unfold nr; positivity
  have n m := (ps m).ne'
  --> n : ∀ (m : ℕ), z m ≠ 0
  obtain ⟨L, h⟩ := Geo.mul (θ := θ) (f := fun k => x ᵥ* T^(4*k) ⬝ᵥ u / z (4*k)) (g := fun k => ψ ᵥ* T^(4*k) ⬝ᵥ y / z (4*k)) (abs_le.2 ⟨by linarith, by linarith⟩)
    (.mk (by linarith) fun k => le_trans (le_of_eq (by
      --> k : ℕ
      --> ⊢ |x ᵥ* T ^ (4 * k) ⬝ᵥ u / z (4 * k) - x ᵥ* T ^ (4 * (k + 1)) ⬝ᵥ u / z (4 * (k + 1))| = |dt (ψ ᵥ* (T ^ 4) ^ k) (x ᵥ* (T ^ 4) ^ k) u (T ^ 4 *ᵥ u) / (z (4 * k) * z (4 * (k + 1)))|
      rw [abs_sub_comm]; simp only [dt, dotProduct_mulVec, vecMul_vecMul, ← pow_succ]; simp only [← pow_mul, ← hz]; congr 1; field_simp [n])) (w x (T^4 *ᵥ u) 1 k))
    (.mk (by linarith) fun k => le_trans (le_of_eq (by
      --> k : ℕ
      --> ⊢ |ψ ᵥ* T ^ (4 * k) ⬝ᵥ y / z (4 * k) - ψ ᵥ* T ^ (4 * (k + 1)) ⬝ᵥ y / z (4 * (k + 1))| = |dt (ψ ᵥ* (T ^ 4) ^ k) (ψ ᵥ* T ^ 4 ᵥ* (T ^ 4) ^ k) u y / (z (4 * k) * z (4 * (k + 1)))|
      rw [abs_sub_comm]; simp only [dt, vecMul_vecMul, ← pow_succ']; simp only [← pow_mul, ← hz]; congr 1; field_simp [n])) (w (ψ ᵥ* T^4) y 1 k))
  --> L : ℝ
  --> h : (fun x_1 => ((fun k => x ᵥ* T ^ (4 * k) ⬝ᵥ u / z (4 * k)) * fun k => ψ ᵥ* T ^ (4 * k) ⬝ᵥ y / z (4 * k)) x_1 - L) =O[atTop] fun x => θ ^ x
  refine ⟨L, (h.add ((IsBigO.of_norm_le (E := ℝ) (w x y 0)).trans (isBigO_const_mul_self ..))).congr_left fun k => ?_⟩
  --> k : ℕ
  --> ⊢ ((fun k => x ᵥ* T ^ (4 * k) ⬝ᵥ u / z (4 * k)) * fun k => ψ ᵥ* T ^ (4 * k) ⬝ᵥ y / z (4 * k)) k - L + dt (ψ ᵥ* (T ^ 4) ^ k) (x ᵥ* (T ^ 4) ^ k) u y / (z (4 * k) * z (4 * (k + 0))) = (fun k => (fun m => x ᵥ* T ^ m ⬝ᵥ y) (4 * k) / z (4 * k)) k - L
  simp [dt, ← pow_mul, ← hz]; field_simp [n]; /-> ⊢ x ᵥ* T ^ (4 * k) ⬝ᵥ u * ψ ᵥ* T ^ (4 * k) ⬝ᵥ y - z (4 * k) ^ 2 * L + (z (4 * k) * x ᵥ* T ^ (4 * k) ⬝ᵥ y - x ᵥ* T ^ (4 * k) ⬝ᵥ u * ψ ᵥ* T ^ (4 * k) ⬝ᵥ y) = z (4 * k) * (x ᵥ* T ^ (4 * k) ⬝ᵥ y - z (4 * k) * L) -/ ring

def Slope (l : ℕ → ℕ → ℝ) (a b k : ℕ) (e : ℝ) := ∀ m, k ≤ m → |l b (m+1) - l b m - (l a (m+1) - l a m)| ≤ e * (b-a)
theorem Slope.sum {l a b k e} (H : Slope l a b k e) {c d} (h : k ≤ c) (g : c ≤ d) : |l b d - l b c - (l a d - l a c)| ≤ e * (b-a) * (d-c) := by
  induction d, g using Nat.le_induction with
  --> ⊢ |l b c - l b c - (l a c - l a c)| ≤ e * (↑b - ↑a) * (↑c - ↑c)
  | base => simp
  --> n : ℕ;  g : c ≤ n;  i : |l b n - l b c - (l a n - l a c)| ≤ e * (↑b - ↑a) * (↑n - ↑c)
  --> ⊢ |l b (n + 1) - l b c - (l a (n + 1) - l a c)| ≤ e * (↑b - ↑a) * (↑(n + 1) - ↑c)
  | succ n g i => have := H n (by omega); rw [abs_le] at *; push_cast; /-> i : -(e * (↑b - ↑a) * (↑n - ↑c)) ≤ l b n - l b c - (l a n - l a c) ∧ l b n - l b c - (l a n - l a c) ≤ e * (↑b - ↑a) * (↑n - ↑c);  this : -(e * (↑b - ↑a)) ≤ l b (n + 1) - l b n - (l a (n + 1) - l a n) ∧ l b (n + 1) - l b n - (l a (n + 1) - l a n) ≤ e * (↑b - ↑a)  ⊢ -(e * (↑b - ↑a) * (↑n + 1 - ↑c)) ≤ … ∧ l b (n + 1) - l b c - (l a (n + 1) - l a c) ≤ e * (↑b - ↑a) * (↑n + 1 - ↑c) -/ constructor <;> linarith
theorem Slope.next {l a b k e u v} (H : Slope l a b k e) (s : ∀ n m, l n m = l m n) {c d} (h : a < b ∧ k ≤ c ∧ c ≤ d)
    (hc : ∀ m n, a ≤ m → a ≤ n → |l c (m+1) - l c m - (l c (n+1) - l c n)| ≤ u) (hd : ∀ m n, a ≤ m → a ≤ n → |l d (m+1) - l d m - (l d (n+1) - l d n)| ≤ v)
    {f} (hf : e * (d-c) + u + v ≤ f * (d-c)) : Slope l c d a f := by
  intro m hm; have := H.sum h.2.1 h.2.2; simp only [s a, s b] at this
  --> m : ℕ;  hm : a ≤ m;  this : |l d b - l c b - (l d a - l c a)| ≤ e * (↑b - ↑a) * (↑d - ↑c)
  --> ⊢ |l d (m + 1) - l d m - (l c (m + 1) - l c m)| ≤ f * (↑d - ↑c)
  have i b (g : a ≤ b) : |l d b - l d a - (l c b - l c a) - (b-a) * (l d (m+1) - l d m - (l c (m+1) - l c m))| ≤ (b-a) * (u+v) := by
    induction b, g using Nat.le_induction with
    --> ⊢ |l d a - l d a - (l c a - l c a) - (↑a - ↑a) * …| ≤ (↑a - ↑a) * (u + v)
    | base => simp
    --> n : ℕ;  g : a ≤ n
    --> i : |l d n - l d a - (l c n - l c a) - (↑n - ↑a) * (l d (m + 1) - l d m - (l c (m + 1) - l c m))| ≤ (↑n - ↑a) * (u + v)
    --> ⊢ |l d (n + 1) - l d a - (l c (n + 1) - l c a) - (↑(n + 1) - ↑a) * …| ≤ (↑(n + 1) - ↑a) * (u + v)
    | succ n g i => have := hc n m g hm; have := hd n m g hm; rw [abs_le] at *; push_cast; constructor <;> linarith
  replace i := i b h.1.le; grw [← hf]; rw [abs_le] at *
  --> this : -(e * (↑b - ↑a) * (↑d - ↑c)) ≤ l d b - l c b - (l d a - l c a) ∧ l d b - l c b - (l d a - l c a) ≤ e * (↑b - ↑a) * (↑d - ↑c)
  --> i : -((↑b - ↑a) * (u + v)) ≤ … ∧ l d b - l d a - (l c b - l c a) - (↑b - ↑a) * (l d (m + 1) - l d m - (l c (m + 1) - l c m)) ≤ (↑b - ↑a) * (u + v)
  --> ⊢ -(e * (↑d - ↑c) + u + v) ≤ … ∧ l d (m + 1) - l d m - (l c (m + 1) - l c m) ≤ e * (↑d - ↑c) + u + v
  constructor <;> apply le_of_mul_le_mul_left _ (sub_pos.2 (Nat.cast_lt.2 h.1)) <;> linarith
end Tet

end
end

section -- T.Fine

/-! Boxes in a matrix product environment, and the walk from small widths to large ones. -/
noncomputable section
namespace Tet
open Finset Matrix Real Filter Topology
variable {V : Type} [Fintype V] [DecidableEq V] {n m : ℕ} {q θ e : ℝ}
variable (V) in structure Side where
  t : Ten
  g : Good t
  S : Le → Mat V
  J : V → ℝ
  K : Mat V
  om : List Le → ℝ
  hJ : ∀ a, J a * J a = 1
  hK : Kᵀ = K
  hS : ∀ s a b, S (pP s) a b = J a * S s b a * J b
  ho : ∀ w, om (iv w) * om w = 1
abbrev Ix (V : Type) (n : ℕ) := {w : List Le // w ∈ words n} × V × V
theorem sum_ix (f : List Le → V × V → ℝ) : ∑ i : Ix V n, f i.1 i.2 = ∑ w ∈ words n, ∑ a, f w a := by rw [Fintype.sum_prod_type, ← sum_coe_sort (words n)]
def gen (t : Ten) (S : Le → Mat V) (x y : List Le) (a b : V × V) (m) := ∑ d ∈ words m, ∑ u ∈ words m, box t m d u x y * (wp S d a.1 b.1 * wp S (iv u) a.2 b.2)
def Gen (t) (S : Le → Mat V) (n) := Submodule.span ℝ (Set.range fun p : Ix V n × Ix V n => gen t S p.1.1 p.2.1 p.1.2 p.2.2)
def Close (t) (S : Le → Mat V) (n) (e : ℝ) := ∀ a ∈ Gen t S (14*n), ∀ b ∈ Gen t S (14*(n+1)), (∀ M, 0.3^(M+3) ≤ a (32*M+28)) → (∀ M, 0.3^(M+3) ≤ b (32*M+28)) →
  ∃ C, ∀ M : ℕ, |log (b (32*M+28)) - log (a (32*M+28))| ≤ 448*e*M + C
namespace Side
variable (F : Side V)
def TT (n m d u) (a b : V × V) := F.om (iv d) * F.om u * ∑ l ∈ words m, ∑ r ∈ words m, box F.t n d u l r * (wp F.S l a.1 b.1 * wp F.S (iv r) a.2 b.2)
def T (n) : Mat (Ix V n) := of fun i j => F.TT n 1 i.1 j.1 i.2 j.2
def ps (w) := F.K * wp F.S w * diagonal F.J * F.K
def ψ (n) (i : Ix V n) := F.om i.1 * F.ps i.1 i.2.1 i.2.2
def ii (i : Ix V n) : Ix V n := (⟨iv i.1, by simpa using mem_words.1 i.1.2⟩, i.2)
theorem sum_ii (f : Ix V n → ℝ) : ∑ i, f i = ∑ i, f (ii i) := ((Function.Involutive.bijective fun i => by simp [ii]).sum_comp f).symm
def bar (v : Ix V n → ℝ) (i : Ix V n) := F.J i.2.1 * F.J i.2.2 * v (ii i)
def z (n m : ℕ) := F.ψ n ᵥ* F.T n^m ⬝ᵥ F.bar (F.ψ n)
theorem T_eq (i j : Ix V n) : F.T n i j = F.om (iv i.1) * F.om j.1 * ∑ l, ∑ r, ch F.t l r i.1 j.1 * (F.S l i.2.1 j.2.1 * F.S (pI r) i.2.2 j.2.2) := by
  simp [T, TT, sum_one, box, chain_one j.1.2, wp]
theorem T_pow (i j : Ix V n) : (F.T n^m) i j = F.TT n m i.1 j.1 i.2 j.2 := by
  induction m generalizing i with
  --> ⊢ (F.T n ^ 0) i j = F.TT n 0 (↑i.1) (↑j.1) i.2 j.2
  | zero => simp [TT, wp, one_apply, Prod.ext_iff]; have := F.ho j.1; /-> this : F.om (iv ↑j.1) * F.om ↑j.1 = 1  ⊢ (if i.1 = j.1 ∧ i.2.1 = j.2.1 ∧ i.2.2 = j.2.2 then 1 else 0) = if i.2.2 = j.2.2 then if i.2.1 = j.2.1 then if i.1 = j.1 then F.om (iv ↑i.1) * F.om ↑j.1 else 0 else 0 else 0 -/ grind
  | succ m ih =>
    --> ih : ∀ (i : Ix V n), (F.T n ^ m) i j = F.TT n m (↑i.1) (↑j.1) i.2 j.2
    --> ⊢ (F.T n ^ (m + 1)) i j = F.TT n (m + 1) (↑i.1) (↑j.1) i.2 j.2
    simp only [pow_succ', mul_apply, ih, T_eq, TT, sum_wcons, box_cons, wp, iv_cons, List.map_cons, List.prod_cons, Fintype.sum_prod_type, ← sum_coe_sort (words n), Finset.sum_mul]
    simp only [Finset.mul_sum (s := univ), Finset.sum_mul (s := univ)]; simp only [Finset.mul_sum, Finset.sum_mul]
    perm 4 4 4 0 1 0 0; have := F.ho; clear ih; /-> x✝¹³ : ↥(words n);  x✝¹² : x✝¹³ ∈ univ;  x✝¹¹ : V;  x✝¹⁰ : x✝¹¹ ∈ univ;  x✝⁹ : V;  x✝⁸ : x✝⁹ ∈ univ;  x✝⁷ : Le;  x✝⁶ : x✝⁷ ∈ univ;  x✝⁵ : Le;  x✝⁴ : x✝⁵ ∈ univ;  x✝³ : List Le;  x✝² : x✝³ ∈ words m;  x✝¹ : List Le;  x✝ : x✝¹ ∈ words m;  this : ∀ (w : List Le), F.om (iv w) * F.om w = 1  ⊢ (long) -/ grind
theorem T_gen (i j : Ix V n) : (F.T n^m) i j = F.om (iv i.1) * F.om j.1 * gen F.t F.S i.1 j.1 i.2 j.2 m := by
  rw [T_pow, TT, gen]; congr! 4 with l a r b; /-> l : List Le;  a : l ∈ words m;  r : List Le;  b : r ∈ words m  ⊢ box F.t n (↑i.1) (↑j.1) l r = box F.t m l r ↑i.1 ↑j.1 -/ exact F.g.box_tr (mem_words.1 i.1.2) (mem_words.1 j.1.2) (mem_words.1 a) (mem_words.1 b)
theorem T_bar (v) : F.T n *ᵥ F.bar v = F.bar (v ᵥ* F.T n) := by
  ext i; simp only [bar, mulVec, vecMul, dotProduct, T_eq, Finset.mul_sum, Finset.sum_mul]
  --> i : Ix V n
  --> ⊢ ∑ i_1, ∑ x, ∑ i_2, F.om (iv ↑i.1) * F.om ↑i_1.1 * (ch F.t x i_2 ↑i.1 ↑i_1.1 * (F.S x i.2.1 i_1.2.1 * F.S (pI i_2) i.2.2 i_1.2.2)) * (F.J i_1.2.1 * F.J i_1.2.2 * v (ii i_1)) = ∑ x, ∑ x_1, ∑ i_1, F.J i.2.1 * F.J i.2.2 * (v x * (F.om (iv ↑x.1) * F.om ↑(ii i).1 * (ch F.t x_1 i_1 ↑x.1 ↑(ii i).1 * (F.S x_1 x.2.1 (ii i).2.1 * F.S (pI i_1) x.2.2 (ii i).2.2))))
  rw [sum_ii]; refine sum_congr rfl fun j _ => ?_; rw [sumP]; perm 0; rw [sumP]; perm 0
  --> j : Ix V n;  x✝⁴ : j ∈ univ;  x✝³ : Le;  x✝² : x✝³ ∈ univ;  x✝¹ : Le;  x✝ : x✝¹ ∈ univ
  --> ⊢ F.om (iv ↑i.1) * F.om ↑(ii j).1 * (ch F.t (pP x✝³) (pP x✝¹) ↑i.1 ↑(ii j).1 * (F.S (pP x✝³) i.2.1 (ii j).2.1 * F.S (pI (pP x✝¹)) i.2.2 (ii j).2.2)) * (F.J (ii j).2.1 * F.J (ii j).2.2 * v (ii (ii j))) = F.J i.2.1 * F.J i.2.2 * (v j * (F.om (iv ↑j.1) * F.om ↑(ii i).1 * (ch F.t x✝³ x✝¹ ↑j.1 ↑(ii i).1 * (F.S x✝³ j.2.1 (ii i).2.1 * F.S (pI x✝¹) j.2.2 (ii i).2.2))))
  rw [← F.g.ch_iv]; simp only [ii, iv_iv, pPP, pIP, F.hS]; have := F.hJ j.2.1; have := F.hJ j.2.2; grind
theorem nr_bar (v : Ix V n → ℝ) : nr (F.bar v) = nr v := by rw [nr_eq, nr_eq, sq2, sum_ii]; /-> ⊢ √(∑ i, F.bar v (ii i) ^ 2) = √(sq2 v) -/ simp [bar, ii, sq2, mul_pow, sq (F.J _), F.hJ]
theorem z_symm (n m) : F.z n m = F.z m n := by
  have e n m : F.z n m = ∑ d ∈ words n, ∑ u ∈ words n, ∑ l ∈ words m, ∑ r ∈ words m, box F.t n d u l r *
      trace ((wp F.S l)ᵀ * F.ps d * wp F.S (iv r) * (diagonal F.J * F.ps (iv u) * diagonal F.J)ᵀ) := by
    simp only [z, vecMul, dotProduct, T_pow, TT, Fintype.sum_prod_type, ← sum_coe_sort (words n), trace, Matrix.diag, mul_apply (N := _ᵀ), transpose_apply, mul_diagonal, diagonal_mul]
    simp only [mul_apply, Finset.mul_sum, Finset.sum_mul]; perm 1 3 3 0 3 2 0 0; simp only [ψ, bar, ii, transpose_apply]; have := F.ho; grind
  rw [e, e]; perm 2 2 0 0; congr 1; /-> x✝⁷ : List Le;  x✝⁶ : x✝⁷ ∈ words n;  x✝⁵ : List Le;  x✝⁴ : x✝⁵ ∈ words n;  x✝³ : List Le;  x✝² : x✝³ ∈ words m;  x✝¹ : List Le;  x✝ : x✝¹ ∈ words m  ⊢ box F.t n x✝⁷ x✝⁵ x✝³ x✝¹ = box F.t m x✝³ x✝¹ x✝⁷ x✝⁵ -/ apply F.g.box_tr <;> exact mem_words.1 ‹_›
  --> x✝⁷ : List Le;  x✝⁶ : x✝⁷ ∈ words n;  x✝⁵ : List Le;  x✝⁴ : x✝⁵ ∈ words n;  x✝³ : List Le
  --> x✝² : x✝³ ∈ words m;  x✝¹ : List Le;  x✝ : x✝¹ ∈ words m
  --> ⊢ ((wp F.S x✝³)ᵀ * F.ps x✝⁷ * wp F.S (iv x✝¹) * (diagonal F.J * F.ps (iv x✝⁵) * diagonal F.J)ᵀ).trace = ((wp F.S x✝⁷)ᵀ * F.ps x✝³ * wp F.S (iv x✝⁵) * (diagonal F.J * F.ps (iv x✝¹) * diagonal F.J)ᵀ).trace
  rw [← trace_transpose, ps, ps, ps, ps]; simp only [transpose_mul, transpose_transpose, diagonal_transpose, F.hK, mul_assoc]
  --> ⊢ (diagonal F.J * (F.K * (wp F.S (iv x✝⁵) * (diagonal F.J * (F.K * (diagonal F.J * ((wp F.S (iv x✝¹))ᵀ * (F.K * (diagonal F.J * ((wp F.S x✝⁷)ᵀ * (F.K * wp F.S x✝³))))))))))).trace = ((wp F.S x✝⁷)ᵀ * (F.K * (wp F.S x✝³ * (diagonal F.J * (F.K * (wp F.S (iv x✝⁵) * (diagonal F.J * (F.K * (diagonal F.J * ((wp F.S (iv x✝¹))ᵀ * (F.K * diagonal F.J))))))))))).trace
  iterate 9 (rw [trace_mul_comm]; simp only [mul_assoc])
def Ok (n q θ e) := Nonempty (Spec (F.T n) (F.ψ n) q θ e)
variable {F}
theorem Ok.reg (H : F.Ok n q θ e) (z0 : 0.99 ≤ F.z n 0) : Reg (F.z n) q θ e :=
  H.some.reg (fun _ => rfl) z0 (F.nr_bar _) (by rw [T_bar, eq_comm, ← F.nr_bar]; congr; ext; /-> x✝ : Ix V n  ⊢ F.bar (F.ψ n ᵥ* F.T n - F.ψ n) x✝ = (F.bar (F.ψ n ᵥ* F.T n) - F.bar (F.ψ n)) x✝ -/ simp [bar, mul_sub])
theorem Ok.lim (H : F.Ok n q θ e) (z0 : 0.99 ≤ F.z n 0) {a} (h : a ∈ Gen F.t F.S n) (ha : ∀ M, 0.3^(M+3) ≤ a (32*M+28)) :
    ∃ C, ∀ M, |log (a (32*M+28)) - log (F.z n (32*M+28))| ≤ C := by
  obtain ⟨-, -, t0, t1, q0, -⟩ := H.some.n; have R := H.reg z0
  --> t0 : 0 ≤ θ;  t1 : θ ≤ 0.7;  q0 : 0.95 ≤ q;  R : Reg (F.z n) q θ e
  obtain ⟨L, h⟩ := near_lim (θ := θ) (Submodule.span_le.2 (Set.range_subset_iff.2 fun ((i, j) : Ix V n × Ix V n) => by
    --> x✝ : Ix V n × Ix V n;  i j : Ix V n
    --> ⊢ gen F.t F.S ↑(i, j).1.1 ↑(i, j).2.1 (i, j).1.2 (i, j).2.2 ∈ ↑(Near (F.z n) θ)
    convert! H.some.near (fun _ => rfl) z0 R (Pi.single i (F.om i.1)) (Pi.single j (F.om (iv j.1)))
    --> ⊢ gen F.t F.S ↑(i, j).1.1 ↑(i, j).2.1 (i, j).1.2 (i, j).2.2 x✝ = Pi.single i (F.om ↑i.1) ᵥ* F.T n ^ x✝ ⬝ᵥ Pi.single j (F.om (iv ↑j.1))
    simp [T_gen]; have := F.ho i.1; have := F.ho j.1; clear R h ha; grind) h) (by rwa [abs_of_nonneg t0]) (fun m => (R.1 m).imp_left (lt_of_lt_of_le (by positivity))) ha
  --> L : ℝ;  h : Tendsto (fun M => log (a (32 * M + 28)) - log (F.z n (32 * M + 28))) atTop (𝓝 L)
  exact h.abs.bddAbove_range.imp fun _ h M => h ⟨M, rfl⟩
theorem walk {q θ e ε : ℕ → ℝ} {w : ℕ → ℕ → ℕ} {N} (H : ∀ i < N+1, ∀ j < 2, w i j ≤ 100 ∧ F.Ok (w i j) (q (w i j)) (θ (w i j)) (e (w i j)))
    (h0 : w 0 0 = 0 ∧ w 0 1 = 2 ∧ w N 0 = 14*n ∧ w N 1 = 14*(n+1) ∧ 0.99999 ≤ q 0 ∧ 0.999 ≤ F.z 0 0 ∧
      |log (F.z 2 1) - log (F.z 2 0) - (log (F.z 0 1) - log (F.z 0 0))| + e 0 + e 2 ≤ 2*ε 0)
    (hs : ∀ i < N, (w i 0 < w i 1 ∧ w (i-1) 0 ≤ w (i+1) 0 ∧ w (i+1) 0 ≤ w (i+1) 1) ∧
      ∑ j ∈ range 2, e (w (i+1) j) * θ (w (i+1) j)^(w i 0/4) ≤ (ε (i+1) - ε i) * (w (i+1) 1 - w (i+1) 0)) : Close F.t F.S n (ε N) := by
  obtain ⟨w0, w1, w2, w3, q0, z0, e0⟩ := h0
  --> w0 : w 0 0 = 0;  w1 : w 0 1 = 2;  w2 : w N 0 = 14 * n;  w3 : w N 1 = 14 * (n + 1);  q0 : 0.99999 ≤ q 0
  --> z0 : 0.999 ≤ F.z 0 0
  --> e0 : |log (F.z 2 1) - log (F.z 2 0) - (log (F.z 0 1) - log (F.z 0 0))| + e 0 + e 2 ≤ 2 * ε 0
  have R0 := (H 0 N.succ_pos 0 two_pos).2.reg (by rw [w0]; linarith); rw [w0] at R0
  --> R0 : Reg (F.z 0) (q 0) (θ 0) (e 0)
  have z i (hi : i < N+1) j (hj : j < 2) : 0.99 ≤ F.z (w i j) 0 := by
    grw [z_symm, ← (R0.1 _).1, ← z0, ← q0, ← pow_le_pow_of_le_one _ _ (H i hi j hj).1] <;> norm_num
  have R i hi j hj a m n (h : a ≤ m) (k : a ≤ n) := ((H i hi j hj).2.reg (z i hi j hj)).2 (a/4) m n (by omega) (by omega)
  --> R : ∀ i < N + 1, ∀ j < 2, ∀ (a m n : ℕ), a ≤ m → a ≤ n → |log (F.z (w i j) (m + 1)) - log (F.z (w i j) m) - (log (F.z (w i j) (n + 1)) - log (F.z (w i j) n))| ≤ e (w i j) * θ (w i j) ^ (a / 4)
  have S i (hi : i < N+1) : Slope (fun n m => log (F.z n m)) (w i 0) (w i 1) (w (i-1) 0) (ε i) := by
    induction i with
    | zero =>
      --> hi : 0 < N + 1  ⊢ Slope (fun n m => log (F.z n m)) (w 0 0) (w 0 1) (w (0 - 1) 0) (ε 0)
      intro m _; have a := R 0 hi 0 (by simp) 0 m 0; have b := R 0 hi 1 (by simp) 0 m 0
      --> m : ℕ;  a✝ : w (0 - 1) 0 ≤ m
      --> a : 0 ≤ m → 0 ≤ 0 → |log (F.z (w 0 0) (m + 1)) - log (F.z (w 0 0) m) - (log (F.z (w 0 0) (0 + 1)) - log (F.z (w 0 0) 0))| ≤ e (w 0 0) * θ (w 0 0) ^ (0 / 4)
      --> b : 0 ≤ m → 0 ≤ 0 → |log (F.z (w 0 1) (m + 1)) - log (F.z (w 0 1) m) - (log (F.z (w 0 1) (0 + 1)) - log (F.z (w 0 1) 0))| ≤ e (w 0 1) * θ (w 0 1) ^ (0 / 4)
      --> ⊢ |(fun n m => log (F.z n m)) (w 0 1) (m + 1) - (fun n m => log (F.z n m)) (w 0 1) m - ((fun n m => log (F.z n m)) (w 0 0) (m + 1) - (fun n m => log (F.z n m)) (w 0 0) m)| ≤ ε 0 * (↑(w 0 1) - ↑(w 0 0))
      simp [w0, w1, F.z_symm 1 0] at a b ⊢; clear * - a b e0; /-> a : |log (F.z 0 (m + 1)) - log (F.z 0 m) - (log (F.z 0 1) - log (F.z 0 0))| ≤ e 0;  b : |log (F.z 2 (m + 1)) - log (F.z 2 m) - (log (F.z 2 1) - log (F.z 2 0))| ≤ e 2  ⊢ |log (F.z 2 (m + 1)) - log (F.z 2 m) - (log (F.z 0 (m + 1)) - log (F.z 0 m))| ≤ ε 0 * 2 -/ grind
    | succ i h =>
      --> h : i < N + 1 → Slope (fun n m => log (F.z n m)) (w i 0) (w i 1) (w (i - 1) 0) (ε i)
      --> hi : i + 1 < N + 1
      --> ⊢ Slope (fun n m => log (F.z n m)) (w (i + 1) 0) (w (i + 1) 1) (w (i + 1 - 1) 0) (ε (i + 1))
      obtain ⟨a, b⟩ := hs i (by omega); simp only [sum_range_succ, sum_range_zero] at b
      --> a : w i 0 < w i 1 ∧ w (i - 1) 0 ≤ w (i + 1) 0 ∧ w (i + 1) 0 ≤ w (i + 1) 1
      --> b : 0 + e (w (i + 1) 0) * θ (w (i + 1) 0) ^ (w i 0 / 4) + e (w (i + 1) 1) * θ (w (i + 1) 1) ^ (w i 0 / 4) ≤ (ε (i + 1) - ε i) * (↑(w (i + 1) 1) - ↑(w (i + 1) 0))
      exact (h (by omega)).next (by simp [z_symm]) a (R _ hi 0 (by simp) _) (R _ hi 1 (by simp) _) (by linarith)
  intro a ha b hb a0 b0
  --> a : ℕ → ℝ;  ha : a ∈ Gen F.t F.S (14 * n);  b : ℕ → ℝ;  hb : b ∈ Gen F.t F.S (14 * (n + 1))
  --> a0 : ∀ (M : ℕ), 0.3 ^ (M + 3) ≤ a (32 * M + 28);  b0 : ∀ (M : ℕ), 0.3 ^ (M + 3) ≤ b (32 * M + 28)
  --> ⊢ ∃ C, ∀ (M : ℕ), |log (b (32 * M + 28)) - log (a (32 * M + 28))| ≤ 448 * ε N * ↑M + C
  obtain ⟨A, hA⟩ := (H N (by simp) 0 (by simp)).2.lim (z N (by simp) 0 (by simp)) (w2 ▸ ha) a0
  --> A : ℝ;  hA : ∀ (M : ℕ), |log (a (32 * M + 28)) - log (F.z (w N 0) (32 * M + 28))| ≤ A
  obtain ⟨B, hB⟩ := (H N (by simp) 1 (by simp)).2.lim (z N (by simp) 1 (by simp)) (w3 ▸ hb) b0
  --> B : ℝ;  hB : ∀ (M : ℕ), |log (b (32 * M + 28)) - log (F.z (w N 1) (32 * M + 28))| ≤ B
  let k := w (N-1) 0
  have : ∀ᶠ M : ℕ in atTop, |log (b (32*M+28)) - log (a (32*M+28))| - 448*ε N*M ≤ A + B + |log (F.z (w N 1) k) - log (F.z (w N 0) k)| + ε N*14*(28-k) := by
    filter_upwards [eventually_ge_atTop k] with M h
    --> M : ℕ;  h : k ≤ M
    have c := (S N (by simp)).sum (c := k) (d := 32*M+28) le_rfl (by omega); have a := hA M; have b := hB M
    --> ha : a✝ ∈ Gen F.t F.S (14 * n);  hb : b✝ ∈ Gen F.t F.S (14 * (n + 1))
    --> a0 : ∀ (M : ℕ), 0.3 ^ (M + 3) ≤ a✝ (32 * M + 28);  b0 : ∀ (M : ℕ), 0.3 ^ (M + 3) ≤ b✝ (32 * M + 28)
    --> hA : ∀ (M : ℕ), |log (a✝ (32 * M + 28)) - log (F.z (w N 0) (32 * M + 28))| ≤ A
    --> hB : ∀ (M : ℕ), |log (b✝ (32 * M + 28)) - log (F.z (w N 1) (32 * M + 28))| ≤ B
    --> c : |log (F.z (w N 1) (32 * M + 28)) - log (F.z (w N 1) k) - (log (F.z (w N 0) (32 * M + 28)) - log (F.z (w N 0) k))| ≤ ε N * (↑(w N 1) - ↑(w N 0)) * (↑(32 * M + 28) - ↑k)
    --> a : |log (a✝ (32 * M + 28)) - log (F.z (w N 0) (32 * M + 28))| ≤ A
    --> b : |log (b✝ (32 * M + 28)) - log (F.z (w N 1) (32 * M + 28))| ≤ B
    --> ⊢ |log (b✝ (32 * M + 28)) - log (a✝ (32 * M + 28))| - 448 * ε N * ↑M ≤ …
    simp only [w2, w3] at a b c ⊢; push_cast at c; clear * - a b c; grind
  exact (isBoundedUnder_of_eventually_le this).bddAbove_range.imp fun _ h M => sub_le_iff_le_add'.1 (h ⟨M, rfl⟩)
end Side
end Tet

end
end

section -- T.Tab

namespace Tet
def gadget : List (List (List (ℤ × ℤ))) := [[[Prod.mk (Int.ofNat (nat_lit 1)) (Int.ofNat (nat_lit 0)),Prod.mk (Int.ofNat (nat_lit 0)) (Int.ofNat (nat_lit 2)),Prod.mk (Int.ofNat (nat_lit 0)) (Int.ofNat (nat_lit 1)),Prod.mk (Int.ofNat (nat_lit 0)) (Int.ofNat (nat_lit 0))],[Prod.mk (Int.ofNat (nat_lit 0)) (Int.ofNat (nat_lit 3)),Prod.mk (Int.ofNat (nat_lit 1)) (Int.ofNat (nat_lit 3)),Prod.mk (Int.ofNat (nat_lit 1)) (Int.ofNat (nat_lit 2)),Prod.mk (Int.ofNat (nat_lit 1)) (Int.ofNat (nat_lit 1))],[Prod.mk (Int.ofNat (nat_lit 1)) (Int.ofNat (nat_lit 4)),Prod.mk (Int.ofNat (nat_lit 1)) (Int.ofNat (na … (70309 more characters)
def en (x : ℤ × ℤ) (s : Bool) (k : ℕ) := ((x, s), k)
def stN (k : ℕ) : ℕ := (if k < 16 then 2786207141784 else 2742019866718) / 6 ^ (k % 16) % 6
def nbN (k j : ℕ) : ℕ := (if k = 0 then 1185888 else if k = 1 then 1184899 else if k = 2 then 71843 else if k = 3 then 1184967 else if k = 4 then 143719 else if k = 5 then 1185035 else if k = 6 then 215595 else if k = 7 then 1185103 else if k = 8 then 287471 else if k = 9 then 1185171 else if k = 10 then 359347 else if k = 11 then 1185239 else if k = 12 then 431223 else if k = 13 then 1166794 else if k = 14 then 502538 else if k = 15 then 518346 else if k = 16 then 1170163 else if k = 17 then 610451 else if k = 18 then 629427 else if k = 19 then 1173532 else if k = 20 then 718364 else if k = 21 then 740508 else if k = 22 then 1176901 else if k = 23 then 826277 else if k = 24 then 851589 else if k = 25 then 1180270 else if k = 26 then 934190 else if k = 27 then 962670 else if k = 28 then 1183639 else if k = 29 then 1042103 else if k = 30 then 1073751 else if k = 31 then 1148860 else 0) / 33 ^ j % 33
def wN (k : ℕ) : ℕ := if k = 7 then 1 else 4
def DT (p : ℕ) : List (List (ℤ × ℤ) × List (((ℤ × ℤ) × Bool) × ℕ)) := if p = 0 then [Prod.mk [Prod.mk (Int.negSucc (nat_lit 1)) (Int.negSucc (nat_lit 0)),Prod.mk (Int.negSucc (nat_lit 1)) (Int.ofNat (nat_lit 0)),Prod.mk (Int.negSucc (nat_lit 0)) (Int.ofNat (nat_lit 0)),Prod.mk (Int.ofNat (nat_lit 0)) (Int.ofNat (nat_lit 0))] [en (Prod.mk (Int.negSucc (nat_lit 1)) (Int.negSucc (nat_lit 0))) false (nat_lit 0),en (Prod.mk (Int.negSucc (nat_lit 1)) (Int.negSucc (nat_lit 0))) true (nat_lit 2),en (Prod.mk (Int.negSucc (nat_lit 1)) (Int.ofNat (nat_lit 0))) true (nat_lit 1),en (Prod.mk (Int.negSucc (n … (143701 more characters)
end Tet

end

section -- T.Fill

/-! A partition of a square into small pieces, the deficient ones touching its boundary, extends to a tiling. -/
noncomputable section
namespace Tet
open Finset Problem
variable {P R R' G : Finset Site} {B B' : Site → Prop} {x y p : Site}

theorem adj_iff : Adjacent x y ↔ (x.1-y.1).natAbs + (x.2-y.2).natAbs = 1 := by
  simp only [Adjacent, Int.abs_eq_natAbs]; /-> ⊢ ↑(x.1 - y.1).natAbs + ↑(x.2 - y.2).natAbs = 1 ↔ (x.1 - y.1).natAbs + (x.2 - y.2).natAbs = 1 -/ omega
instance : Decidable (Adjacent x y) := decidable_of_iff' _ adj_iff
theorem conn_one : Connected {x} := by simp [Connected]; /-> ⊢ Relation.ReflTransGen (fun a b => b = x ∧ Adjacent a b) x x -/ rfl
theorem conn_insert (h : Connected P) (hx : x ∈ P) (ha : Adjacent x y) : Connected (insert y P) := by
  have h1 a (ha : a ∈ P) b (hb : b ∈ P) : Relation.ReflTransGen (fun a b => b ∈ insert y P ∧ Adjacent a b) a b := by
    have := h a ha b hb; clear hb
    --> this : Relation.ReflTransGen (fun a b => b ∈ P ∧ Adjacent a b) a b
    induction this with
    --> ⊢ Relation.ReflTransGen (fun a b => b ∈ insert y P ∧ Adjacent a b) a a
    | refl => rfl
    --> a✝ : Relation.ReflTransGen (fun a b => b ∈ P ∧ Adjacent a b) a b✝;  h : c✝ ∈ P ∧ Adjacent b✝ c✝
    --> ih : Relation.ReflTransGen (fun a b => b ∈ insert y P ∧ Adjacent a b) a b✝
    --> ⊢ Relation.ReflTransGen (fun a b => b ∈ insert y P ∧ Adjacent a b) a c✝
    | tail _ h ih => exact ih.tail (by simp [h])
  intro a h2 b h3
  --> a : Site;  h2 : a ∈ insert y P;  b : Site;  h3 : b ∈ insert y P
  --> ⊢ Relation.ReflTransGen (fun a b => b ∈ insert y P ∧ Adjacent a b) a b
  trans x
  --> ⊢ Relation.ReflTransGen (fun a b => b ∈ insert y P ∧ Adjacent a b) a x
  · obtain rfl | h2 := mem_insert.1 h2
    --> ha : Adjacent x a
    --> h1 : ∀ a_1 ∈ P, ∀ b ∈ P, Relation.ReflTransGen (fun a_2 b => b ∈ insert a P ∧ Adjacent a_2 b) a_1 b
    --> h2 : a ∈ insert a P;  h3 : b ∈ insert a P
    --> ⊢ Relation.ReflTransGen (fun a_1 b => b ∈ insert a P ∧ Adjacent a_1 b) a x
    exacts [.single ⟨by simp [hx], by rw [adj_iff] at *; omega⟩, h1 _ h2 _ hx]
  --> ⊢ Relation.ReflTransGen (fun a b => b ∈ insert y P ∧ Adjacent a b) x b
  · obtain rfl | h4 := mem_insert.1 h3
    --> ha : Adjacent x b
    --> h1 : ∀ a ∈ P, ∀ b_1 ∈ P, Relation.ReflTransGen (fun a b_2 => b_2 ∈ insert b P ∧ Adjacent a b_2) a b_1
    --> h2 : a ∈ insert b P;  h3 : b ∈ insert b P
    --> ⊢ Relation.ReflTransGen (fun a b_1 => b_1 ∈ insert b P ∧ Adjacent a b_1) x b
    exacts [.single ⟨h3, ha⟩, h1 _ hx _ h4]
def Iso (f : Site → Site) := ∀ x y, Adjacent x y → Adjacent (f x) (f y)
theorem conn_image {f} (hf : Iso f) (h : Connected P) : Connected (P.image f) := by
  simp only [Connected, forall_mem_image]
  --> ⊢ ∀ ⦃x : Site⦄, x ∈ P → ∀ ⦃x_1 : Site⦄, x_1 ∈ P → Relation.ReflTransGen (fun a b => b ∈ image f P ∧ Adjacent a b) (f x) (f x_1)
  intro a ha b hb
  --> a : Site;  ha : a ∈ P;  b : Site;  hb : b ∈ P
  --> ⊢ Relation.ReflTransGen (fun a b => b ∈ image f P ∧ Adjacent a b) (f a) (f b)
  have := h a ha b hb; clear hb
  --> this : Relation.ReflTransGen (fun a b => b ∈ P ∧ Adjacent a b) a b
  induction this with
  --> ⊢ Relation.ReflTransGen (fun a b => b ∈ image f P ∧ Adjacent a b) (f a) (f a)
  | refl => rfl
  --> a✝ : Relation.ReflTransGen (fun a b => b ∈ P ∧ Adjacent a b) a b✝;  h : c✝ ∈ P ∧ Adjacent b✝ c✝
  --> ih : Relation.ReflTransGen (fun a b => b ∈ image f P ∧ Adjacent a b) (f a) (f b✝)
  --> ⊢ Relation.ReflTransGen (fun a b => b ∈ image f P ∧ Adjacent a b) (f a) (f c✝)
  | tail _ h ih => exact ih.tail ⟨mem_image_of_mem _ h.1, hf _ _ h.2⟩
theorem conn_step (h : Connected P) (hx : x ∈ P) (hy : y ∈ P) (h1 : x ∈ R) (h2 : y ∉ R) :
    ∃ a ∈ R, ∃ b ∈ P, b ∉ R ∧ Adjacent a b := by
  have := h x hx y hy; clear hy
  --> this : Relation.ReflTransGen (fun a b => b ∈ P ∧ Adjacent a b) x y
  induction this <;> grind
def connL : List Site → Bool
  | [] => false
  | [_] => true
  | y::l => connL l && l.any (Adjacent · y)
theorem connL_ok {l} (h : connL l) : Connected l.toFinset := by
  fun_induction connL l
  --> h : false = true  ⊢ Connected [].toFinset
  · simp at h
  --> head✝ : Site;  h : true = true  ⊢ Connected [head✝].toFinset
  · exact conn_one
  --> y✝ : Site;  x✝ : l✝ = [] → False;  ih1✝ : connL l✝ = true → Connected l✝.toFinset
  --> h : (connL l✝ && l✝.any fun x => decide (Adjacent x y✝)) = true  ⊢ Connected (y✝ :: l✝).toFinset
  · simp [-Prod.exists] at h; obtain ⟨h, x, h1, h2⟩ := h
    --> h : connL l✝ = true;  x : Site;  h1 : x ∈ l✝;  h2 : Adjacent x y✝
    rw [List.toFinset_cons]; /-> ⊢ Connected (insert y✝ l✝.toFinset) -/ exact conn_insert (by simp [*]) (by simpa) h2

inductive Par (B : Site → Prop) : Finset Site → Prop
  | nil : Par B ∅
  | cons {R P : Finset Site} : Par B R → Connected P → Disjoint R P → #P ≤ 4 → (#P = 4 ∨ ∃ p ∈ P, B p) → Par B (R ∪ P)
theorem Par.mono (h : Par B R) (hB : ∀ x ∈ R, B x → B' x) : Par B' R := by
  induction h with
  --> hB : ∀ x ∈ ∅, B x → B' x  ⊢ Par B' ∅
  | nil => exact .nil
  --> a✝ : Par B R✝;  a : Connected P✝;  b : Disjoint R✝ P✝;  c : #P✝ ≤ 4;  d : #P✝ = 4 ∨ ∃ p ∈ P✝, B p
  --> ih : (∀ x ∈ R✝, B x → B' x) → Par B' R✝;  hB : ∀ x ∈ R✝ ∪ P✝, B x → B' x  ⊢ Par B' (R✝ ∪ P✝)
  | cons _ a b c d ih => exact .cons (ih (by grind)) a b c (by grind)
theorem Par.cast (h : Par B R) (e : ∀ x, x ∈ R ↔ x ∈ R') : Par B R' := Finset.ext e ▸ h
theorem Par.union (h : Par B R) (h' : Par B R') (hd : ∀ x ∈ R, x ∉ R') : Par B (R ∪ R') := by
  induction h' with
  --> hd : ∀ x ∈ R, x ∉ ∅  ⊢ Par B (R ∪ ∅)
  | nil => simpa
  --> a✝ : Par B R✝;  a : Connected P✝;  b : Disjoint R✝ P✝;  c : #P✝ ≤ 4;  d : #P✝ = 4 ∨ ∃ p ∈ P✝, B p
  --> ih : (∀ x ∈ R, x ∉ R✝) → Par B (R ∪ R✝);  hd : ∀ x ∈ R, x ∉ R✝ ∪ P✝  ⊢ Par B (R ∪ (R✝ ∪ P✝))
  | cons _ a b c d ih => rw [← union_assoc]; /-> ⊢ Par B (R ∪ R✝ ∪ P✝) -/ exact .cons (ih (by grind)) a (by grind [disjoint_left]) c d

theorem conn_path {γ : ℕ → Site} (h : Connected P) (h0 : γ 0 ∈ P) {e} (hγ : ∀ i < e, Adjacent (γ i) (γ (i+1))) :
    Connected (P ∪ (range e).image (γ <| ·+1)) ∧ γ e ∈ P ∪ (range e).image (γ <| ·+1) := by
  induction e with
  --> hγ : ∀ i < 0, Adjacent (γ i) (γ (i + 1))
  --> ⊢ Connected (P ∪ image (fun x => γ (x + 1)) (range 0)) ∧ γ 0 ∈ P ∪ image (fun x => γ (x + 1)) (range 0)
  | zero => simp [*]
  | succ e ih =>
    --> ih : (∀ i < e, Adjacent (γ i) (γ (i + 1))) → Connected (P ∪ image (fun x => γ (x + 1)) (range e)) ∧ γ e ∈ P ∪ image (fun x => γ (x + 1)) (range e)
    --> hγ : ∀ i < e + 1, Adjacent (γ i) (γ (i + 1))
    --> ⊢ Connected (P ∪ image (fun x => γ (x + 1)) (range (e + 1))) ∧ γ (e + 1) ∈ P ∪ image (fun x => γ (x + 1)) (range (e + 1))
    have := ih (by grind)
    --> this : Connected (P ∪ image (fun x => γ (x + 1)) (range e)) ∧ γ e ∈ P ∪ image (fun x => γ (x + 1)) (range e)
    simpa [range_add_one] using conn_insert this.1 this.2 (hγ e (by simp))
theorem Par.ext {γ : ℕ → Site} (h : Par (fun x => x = γ 0 ∨ B x) R) (hR : ∀ i < 3, γ (i+1) ∉ R)
    (hγ : ∀ e < 4, Adjacent (γ e) (γ (e+1)) ∧ #((range e).image (γ <| ·+1)) = e) :
    ∃ e < 4, Par B (R ∪ (range e).image (γ <| ·+1)) := by
  induction h with
  --> hR : ∀ i < 3, γ (i + 1) ∉ ∅  ⊢ ∃ e < 4, Par B (∅ ∪ image (fun x => γ (x + 1)) (range e))
  | nil => exact ⟨0, by simp, .nil⟩
  | @cons R P h a b c d ih =>
    --> P : Finset Site;  a : Connected P;  b : Disjoint R P;  c : #P ≤ 4
    --> d : #P = 4 ∨ ∃ p ∈ P, p = γ 0 ∨ B p
    --> ih : (∀ i < 3, γ (i + 1) ∉ R) → ∃ e < 4, Par B (R ∪ image (fun x => γ (x + 1)) (range e))
    --> hR : ∀ i < 3, γ (i + 1) ∉ R ∪ P  ⊢ ∃ e < 4, Par B (R ∪ P ∪ image (fun x => γ (x + 1)) (range e))
    rw [disjoint_left] at b
    --> b : ∀ ⦃a : Site⦄, a ∈ R → a ∉ P
    by_cases hp : γ 0 ∈ P
    --> hp : γ 0 ∈ P
    · have := card_pos.2 ⟨_, hp⟩
      --> this : 0 < #P
      have e : #(P ∪ (range (4-#P)).image (γ <| ·+1)) = 4 := by
        rw [card_union_of_disjoint (by grind [disjoint_right]), (hγ _ (by omega)).2]; /-> ⊢ #P + (4 - #P) = 4 -/ omega
      refine ⟨4-#P, by omega, ?_⟩
      --> ⊢ Par B (R ∪ P ∪ image (fun x => γ (x + 1)) (range (4 - #P)))
      rw [union_assoc]
      --> ⊢ Par B (R ∪ (P ∪ image (fun x => γ (x + 1)) (range (4 - #P))))
      exact .cons (h.mono (by grind)) (conn_path a hp (by grind)).1 (by clear ih hγ e; grind [disjoint_left]) e.le (.inl e)
    --> hp : γ 0 ∉ P
    · obtain ⟨e, he, h⟩ := ih (by grind)
      --> e : ℕ;  he : e < 4;  h : Par B (R ∪ image (fun x => γ (x + 1)) (range e))
      exact ⟨e, he, (h.cons a (by clear ih hγ; grind [disjoint_left]) c (by grind)).cast (by simp only [mem_union]; /-> ⊢ ∀ (x : Site), (x ∈ R ∨ x ∈ …) ∨ x ∈ P ↔ (x ∈ R ∨ x ∈ P) ∨ x ∈ image (fun x => γ (x + 1)) (range e) -/ tauto)⟩

theorem Par.inter (h : Connected P) (h4 : #P = 4) : Par (fun x => ∃ y ∉ R, Adjacent x y) (P ∩ R) := by
  by_cases hs : P ⊆ R
  --> hs : P ⊆ R
  · exact (Par.nil.cons h (by simp) h4.le (.inl h4)).cast (by grind)
  --> hs : ¬P ⊆ R
  obtain ⟨z, hz, hz'⟩ := not_subset.1 hs
  --> z : Site;  hz : z ∈ P;  hz' : z ∉ R
  suffices ∀ G ⊆ P ∩ R, (∀ a ∈ G, ∀ b ∈ P ∩ R, Adjacent a b → b ∈ G) → Par (fun x => ∃ y ∉ R, Adjacent x y) G from
    this _ le_rfl (by grind)
  --> ⊢ ∀ G ⊆ P ∩ R, (∀ a ∈ G, ∀ b ∈ P ∩ R, Adjacent a b → b ∈ G) → Par (fun x => ∃ y ∉ R, Adjacent x y) G
  intro G
  --> G : Finset Site
  --> ⊢ G ⊆ P ∩ R → (∀ a ∈ G, ∀ b ∈ P ∩ R, Adjacent a b → b ∈ G) → Par (fun x => ∃ y ∉ R, Adjacent x y) G
  induction G using strongInduction with | _ G ih
  --> ih : ∀ t ⊂ G, t ⊆ P ∩ R → (∀ a ∈ t, ∀ b ∈ P ∩ R, Adjacent a b → b ∈ t) → Par (fun x => ∃ y ∉ R, Adjacent x y) t
  intro hG hc
  --> hG : G ⊆ P ∩ R;  hc : ∀ a ∈ G, ∀ b ∈ P ∩ R, Adjacent a b → b ∈ G
  obtain rfl | ⟨x, hx⟩ := G.eq_empty_or_nonempty
  --> ih : ∀ t ⊂ ∅, t ⊆ P ∩ R → (∀ a ∈ t, ∀ b ∈ P ∩ R, Adjacent a b → b ∈ t) → Par (fun x => ∃ y ∉ R, Adjacent x y) t
  --> hG : ∅ ⊆ P ∩ R;  hc : ∀ a ∈ ∅, ∀ b ∈ P ∩ R, Adjacent a b → b ∈ ∅
  --> ⊢ Par (fun x => ∃ y ∉ R, Adjacent x y) ∅
  · exact .nil
  --> x : Site;  hx : x ∈ G
  classical
  obtain ⟨C, hC, hm⟩ := exists_max_image {C ∈ G.powerset | x ∈ C ∧ Connected C} card ⟨{x}, by simp [hx, conn_one]⟩
  --> C : Finset Site;  hC : C ∈ {C ∈ G.powerset | x ∈ C ∧ Connected C}
  --> hm : ∀ x' ∈ {C ∈ G.powerset | x ∈ C ∧ Connected C}, #x' ≤ #C
  simp only [mem_filter, mem_powerset] at hC hm
  --> hC : C ⊆ G ∧ x ∈ C ∧ Connected C
  --> hm : ∀ (x' : Finset Site), x' ⊆ G ∧ x ∈ x' ∧ Connected x' → #x' ≤ #C
  have cl a (ha : a ∈ C) b (hb : b ∈ G) (hab : Adjacent a b) : b ∈ C := by
    have := hm (insert b C) ⟨by grind, by grind, conn_insert hC.2.2 ha hab⟩; /-> this : #(insert b C) ≤ #C -/ grind
  have hP : C ⊆ P := by grind
  obtain ⟨a, ha, b, hb, hb', hab⟩ := conn_step h (hP hC.2.1) hz hC.2.1 (by grind)
  --> a : Site;  ha : a ∈ C;  b : Site;  hb : b ∈ P;  hb' : b ∉ C;  hab : Adjacent a b
  have sy a b (h : Adjacent a b) : Adjacent b a := by rw [adj_iff] at *; /-> hab : (a✝.1 - b✝.1).natAbs + (a✝.2 - b✝.2).natAbs = 1;  h : (a.1 - b.1).natAbs + (a.2 - b.2).natAbs = 1  ⊢ (b.1 - a.1).natAbs + (b.2 - a.2).natAbs = 1 -/ omega
  have := ih (G \ C) (sdiff_ssubset hC.1 ⟨x, hC.2.1⟩); clear ih hm
  --> this : G \ C ⊆ P ∩ R → (∀ a ∈ G \ C, ∀ b ∈ P ∩ R, Adjacent a b → b ∈ G \ C) → Par (fun x => ∃ y ∉ R, Adjacent x y) (G \ C)
  exact ((this (by grind) (by clear this; grind)).cons hC.2.2 sdiff_disjoint (h4 ▸ card_le_card hP)
    (.inr ⟨a, ha, b, by clear this; grind, hab⟩)).cast (by clear this; /-> ⊢ ∀ (x : Site), x ∈ G \ C ∪ C ↔ x ∈ G -/ grind)

theorem Par.image {f} (hf : Iso f) (hi : f.Injective) (h : Par (B ∘ f) R) : Par B (R.image f) := by
  induction h with
  --> ⊢ Par B (Finset.image f ∅)
  | nil => exact .nil
  | cons _ a b c d ih =>
    --> a✝ : Par (B ∘ f) R✝;  a : Connected P✝;  b : Disjoint R✝ P✝;  c : #P✝ ≤ 4
    --> d : #P✝ = 4 ∨ ∃ p ∈ P✝, (B ∘ f) p;  ih : Par B (Finset.image f R✝)
    --> ⊢ Par B (Finset.image f (R✝ ∪ P✝))
    rw [image_union]
    --> ⊢ Par B (Finset.image f R✝ ∪ Finset.image f P✝)
    refine ih.cons (conn_image hf a) ((disjoint_image hi).2 b) ?_ ?_ <;> rw [card_image_of_injective _ hi] <;> grind
theorem Par.list {l : List (List Site)} (hn : l.flatten.Nodup)
    (h : ∀ P ∈ l, connL P ∧ P.length ≤ 4 ∧ (P.length = 4 ∨ p ∈ P)) : Par (· = p) l.flatten.toFinset := by
  induction l with
  --> hn : [].flatten.Nodup;  h : ∀ P ∈ [], connL P = true ∧ P.length ≤ 4 ∧ (P.length = 4 ∨ p ∈ P)
  --> ⊢ Par (fun x => x = p) [].flatten.toFinset
  | nil => exact .nil
  | cons P l ih =>
    --> P : List Site
    --> ih : l.flatten.Nodup → (∀ P ∈ l, connL P = true ∧ P.length ≤ 4 ∧ (P.length = 4 ∨ p ∈ P)) → Par (fun x => x = p) l.flatten.toFinset
    --> hn : (P :: l).flatten.Nodup
    --> h : ∀ P_1 ∈ P :: l, connL P_1 = true ∧ P_1.length ≤ 4 ∧ (P_1.length = 4 ∨ p ∈ P_1)
    --> ⊢ Par (fun x => x = p) (P :: l).flatten.toFinset
    rw [List.flatten_cons, List.nodup_append'] at hn; rw [List.forall_mem_cons] at h
    --> hn : P.Nodup ∧ l.flatten.Nodup ∧ P.Disjoint l.flatten
    --> h : (connL P = true ∧ P.length ≤ 4 ∧ (P.length = 4 ∨ p ∈ P)) ∧ ∀ x ∈ l, connL x = true ∧ x.length ≤ 4 ∧ (x.length = 4 ∨ p ∈ x)
    rw [List.flatten_cons, List.toFinset_append, union_comm]
    --> ⊢ Par (fun x => x = p) (l.flatten.toFinset ∪ P.toFinset)
    refine (ih hn.2.1 h.2).cons (connL_ok h.1.1) ?_ ?_ ?_ <;> simp [List.toFinset_card_of_nodup hn.1, h.1, hn.2.2.symm]

def rect (a b c d : ℤ) : Finset Site := Ico a b ×ˢ Ico c d
@[simp] theorem mem_rect {a b c d} : x ∈ rect a b c d ↔ (a ≤ x.1 ∧ x.1 < b) ∧ c ≤ x.2 ∧ x.2 < d := by simp [rect]
def Move (G I : Site → Prop) (p : Site) :=
  ∀ ⦃B B' : Site → Prop⦄ ⦃R R'⦄, Par B R → B' p → (∀ x, (x ∈ R' ↔ x ∈ R ∨ G x) ∧ (x ∈ R → ¬G x ∧ (B x → I x ∨ B' x))) → Par B' R'
def pth (k : ℤ) (i : ℕ) : Site := if k < 2 then (k, i-1) else if i = 0 then (-1, 11) else (0, 12-i)
theorem gadget_ok : ∀ a < 4, ∀ b < 4, ∀ c < 4, let l := gadget.getD (16*a+4*b+c) []
    (∀ P ∈ l, connL P ∧ P.length ≤ 4 ∧ (P.length = 4 ∨ (1, 11) ∈ P)) ∧
    ((List.range a).map (pth 0 <| ·+1) ++ (List.range b).map (pth 1 <| ·+1) ++ (List.range c).map (pth 2 <| ·+1) ++ l.flatten).Perm
      (Int.range 0 2 ×ˢ Int.range 0 12) := by
  simp only [Nat.forall_lt_iff_fin]; /-> ⊢ ∀ (k k_1 k_2 : Fin 4), (∀ P ∈ gadget.getD (16 * ↑k + 4 * ↑k_1 + ↑k_2) [], …) ∧ (List.map (fun x => pth 0 (x + 1)) (List.range ↑k) ++ List.map (fun x => pth 1 (x + 1)) (List.range ↑k_1) ++ List.map (fun x => pth 2 (x + 1)) (List.range ↑k_2) ++ (gadget.getD (16 * ↑k + 4 * ↑k_1 + ↑k_2) []).flatten).Perm (Int.range 0 2 ×ˢ Int.range 0 12) -/ decide +kernel
theorem move_gadget : Move (· ∈ rect 0 2 0 12) (fun x => x = (0,-1) ∨ x = (1,-1) ∨ x = (-1,11)) (1,11) := by
  intro B B' R R' h hp H
  --> B B' : Site → Prop;  R R' : Finset Site;  h : Par B R;  hp : B' (1, 11)
  --> H : ∀ (x : Site), (x ∈ R' ↔ x ∈ R ∨ (fun x => x ∈ rect 0 2 0 12) x) ∧ (x ∈ R → ¬(fun x => x ∈ rect 0 2 0 12) x ∧ (B x → (fun x => x = (0, -1) ∨ x = (1, -1) ∨ x = (-1, 11)) x ∨ B' x))
  --> ⊢ Par B' R'
  have h0 : Par (fun x => x = pth 0 0 ∨ x = pth 1 0 ∨ x = pth 2 0 ∨ B' x) R := h.mono (by grind [pth])
  have hR x (h : x ∈ R) := mem_rect.not.1 ((H x).2 h).1
  --> hR : ∀ x ∈ R, ¬((0 ≤ x.1 ∧ x.1 < 2) ∧ 0 ≤ x.2 ∧ x.2 < 12)
  obtain ⟨a, ha, h1⟩ := h0.ext (by clear H; grind [pth]) (by decide)
  --> a : ℕ;  ha : a < 4
  --> h1 : Par (fun x => x = pth 1 0 ∨ x = pth 2 0 ∨ B' x) (R ∪ image (fun x => pth 0 (x + 1)) (range a))
  obtain ⟨b, hb, h2⟩ := h1.ext (by clear H; grind [pth]) (by decide)
  --> b : ℕ;  hb : b < 4
  --> h2 : Par (fun x => x = pth 2 0 ∨ B' x) (R ∪ image (fun x => pth 0 (x + 1)) (range a) ∪ image (fun x => pth 1 (x + 1)) (range b))
  obtain ⟨c, hc, h3⟩ := h2.ext (by clear H; grind [pth]) (by decide)
  --> c : ℕ;  hc : c < 4
  --> h3 : Par B' (R ∪ image (fun x => pth 0 (x + 1)) (range a) ∪ image (fun x => pth 1 (x + 1)) (range b) ∪ image (fun x => pth 2 (x + 1)) (range c))
  obtain ⟨g1, g2⟩ := gadget_ok a ha b hb c hc
  --> g1 : ∀ P ∈ gadget.getD (16 * a + 4 * b + c) [], connL P = true ∧ P.length ≤ 4 ∧ (P.length = 4 ∨ (1, 11) ∈ P)
  --> g2 : (List.map (fun x => pth 0 (x + 1)) (List.range a) ++ List.map (fun x => pth 1 (x + 1)) (List.range b) ++ List.map (fun x => pth 2 (x + 1)) (List.range c) ++ (gadget.getD (16 * a + 4 * b + c) []).flatten).Perm (Int.range 0 2 ×ˢ Int.range 0 12)
  have nd := List.nodup_append'.1 (g2.nodup_iff.2 (by decide +kernel))
  have h4 := (Par.list nd.2.1 g1).mono (B' := B') (by simp +contextual [-Prod.forall, hp])
  --> h4 : Par B' (gadget.getD (16 * a + 4 * b + c) []).flatten.toFinset
  have m x : _ ↔ x ∈ rect 0 2 0 12 := (g2.mem_iff (a := x)).trans (by cases x; /-> fst✝ snd✝ : ℤ  ⊢ (fst✝, snd✝) ∈ Int.range 0 2 ×ˢ Int.range 0 12 ↔ (fst✝, snd✝) ∈ rect 0 2 0 12 -/ simp [Int.mem_range_iff])
  --> m : ∀ (x : Site), x ∈ List.map (fun x => pth 0 (x + 1)) (List.range a) ++ List.map (fun x => pth 1 (x + 1)) (List.range b) ++ List.map (fun x => pth 2 (x + 1)) (List.range c) ++ (gadget.getD (16 * a + 4 * b + c) []).flatten ↔ x ∈ rect 0 2 0 12
  have d := nd.2.2
  --> d : (List.map (fun x => pth 0 (x + 1)) (List.range a) ++ List.map (fun x => pth 1 (x + 1)) (List.range b) ++ List.map (fun x => pth 2 (x + 1)) (List.range c)).Disjoint (gadget.getD (16 * a + 4 * b + c) []).flatten
  generalize List.flatten _ = l at m d h4
  --> l : List (ℤ × ℤ);  m : ∀ (x : Site), x ∈ … ++ l ↔ x ∈ rect 0 2 0 12
  --> d : (List.map (fun x => pth 0 (x + 1)) (List.range a) ++ List.map (fun x => pth 1 (x + 1)) (List.range b) ++ List.map (fun x => pth 2 (x + 1)) (List.range c)).Disjoint l
  --> h4 : Par B' l.toFinset
  simp only [List.Disjoint, List.mem_append, List.mem_map, List.mem_range] at m d
  --> m : ∀ (x : Site), (((∃ a_1 < a, pth 0 (a_1 + 1) = x) ∨ ∃ a < b, pth 1 (a + 1) = x) ∨ ∃ a < c, pth 2 (a + 1) = x) ∨ x ∈ l ↔ x ∈ rect 0 2 0 12
  --> d : ∀ ⦃a_1 : Site⦄, (((∃ a_2 < a, pth 0 (a_2 + 1) = a_1) ∨ ∃ a < b, pth 1 (a + 1) = a_1) ∨ ∃ a < c, pth 2 (a + 1) = a_1) → a_1 ∈ l → False
  refine (h3.union h4 fun x => ?_).cast fun x => ?_ <;> have := H x <;> have d := @d x <;>
    simp only [← m, mem_union, mem_image, mem_range, List.mem_toFinset] at this ⊢ <;> clear * - this d <;> grind
theorem Move.map {G I} (h : Move G I p) (f g : Site → Site) (hf : Iso f ∧ Iso g ∧ (∀ x, f (g x) = x) ∧ ∀ x, g (f x) = x) :
    Move (G ∘ g) (I ∘ g) (f p) := by
  obtain ⟨hf, hg, fg, gf⟩ := hf
  --> hf : Iso f;  hg : Iso g;  fg : ∀ (x : Site), f (g x) = x;  gf : ∀ (x : Site), g (f x) = x
  intro B B' R R' h0 hp H
  --> B B' : Site → Prop;  R R' : Finset Site;  h0 : Par B R;  hp : B' (f p)
  --> H : ∀ (x : Site), (x ∈ R' ↔ x ∈ R ∨ (G ∘ g) x) ∧ (x ∈ R → ¬(G ∘ g) x ∧ (B x → (I ∘ g) x ∨ B' x))
  --> ⊢ Par B' R'
  have e R x : x ∈ image g R ↔ f x ∈ R := by grind
  have := @h (B ∘ f) (B' ∘ f) _ (R'.image g) (.image hg (Function.LeftInverse.injective fg) (h0.mono (by grind))) hp
    fun x => by simpa [gf, e, -mem_image] using H (f x)
  --> this : Par (B' ∘ f) (image g R')
  exact (this.image hf (Function.LeftInverse.injective gf)).cast (by simp [image_image, Function.comp_def, fg])
macro "geo" : tactic => `(tactic| (simp [Iso, adj_iff] <;> (repeat' first | intro _ | constructor) <;> omega))
theorem move_slab (n : ℕ) : Move (· ∈ rect 0 (2*n) 0 12) (fun x => x ∈ rect 0 (2*n) (-1) 0 ∨ x = (-1,11)) (2*n-1,11) := by
  induction n with
  --> ⊢ Move (fun x => x ∈ rect 0 (2 * ↑0) 0 12) (fun x => x ∈ rect 0 (2 * ↑0) (-1) 0 ∨ x = (-1, 11)) (2 * ↑0 - 1, 11)
  | zero => exact fun B B' R R' h hp H => (h.mono (by grind [mem_rect])).cast (by grind [mem_rect])
  | succ n ih =>
    --> ih : Move (fun x => x ∈ rect 0 (2 * ↑n) 0 12) (fun x => x ∈ rect 0 (2 * ↑n) (-1) 0 ∨ x = (-1, 11)) (2 * ↑n - 1, 11)
    --> ⊢ Move (fun x => x ∈ rect 0 (2 * ↑(n + 1)) 0 12) (fun x => x ∈ rect 0 (2 * ↑(n + 1)) (-1) 0 ∨ x = (-1, 11)) (2 * ↑(n + 1) - 1, 11)
    intro B B' R R' h hp H
    --> B B' : Site → Prop;  R R' : Finset Site;  h : Par B R;  hp : B' (2 * ↑(n + 1) - 1, 11)
    --> H : ∀ (x : Site), (x ∈ R' ↔ x ∈ R ∨ (fun x => x ∈ rect 0 (2 * ↑(n + 1)) 0 12) x) ∧ (x ∈ R → ¬(fun x => x ∈ rect 0 (2 * ↑(n + 1)) 0 12) x ∧ (B x → (fun x => x ∈ rect 0 (2 * ↑(n + 1)) (-1) 0 ∨ x = (-1, 11)) x ∨ B' x))
    --> ⊢ Par B' R'
    have := @ih B (fun x => x = (2*(n:ℤ)-1,11) ∨ x ∈ rect (2*n) (2*n+2) (-1) 0 ∨ B' x) R (R ∪ rect 0 (2*n) 0 12) h (by simp)
      (by grind [mem_rect])
    --> this : Par (fun x => x = (2 * ↑n - 1, 11) ∨ x ∈ rect (2 * ↑n) (2 * ↑n + 2) (-1) 0 ∨ B' x) (R ∪ rect 0 (2 * ↑n) 0 12)
    refine move_gadget.map (fun x => (x.1+2*n, x.2)) (fun x => (x.1-2*n, x.2)) (by geo) this (by grind) fun x => ?_
    --> x : Site
    --> ⊢ (x ∈ R' ↔ x ∈ R ∪ rect 0 (2 * ↑n) 0 12 ∨ ((fun x => x ∈ rect 0 2 0 12) ∘ fun x => (x.1 - 2 * ↑n, x.2)) x) ∧ (x ∈ R ∪ rect 0 (2 * ↑n) 0 12 → ¬((fun x => x ∈ rect 0 2 0 12) ∘ fun x => (x.1 - 2 * ↑n, x.2)) x ∧ (x = (2 * ↑n - 1, 11) ∨ x ∈ rect (2 * ↑n) (2 * ↑n + 2) (-1) 0 ∨ B' x → ((fun x => x = (0, -1) ∨ x = (1, -1) ∨ x = (-1, 11)) ∘ fun x => (x.1 - 2 * ↑n, x.2)) x ∨ B' x))
    have := H x; clear * - this; /-> this : (x ∈ R' ↔ x ∈ R ∨ (fun x => x ∈ rect 0 (2 * ↑(n + 1)) 0 12) x) ∧ (x ∈ R → ¬(fun x => x ∈ rect 0 (2 * ↑(n + 1)) 0 12) x ∧ (B x → (fun x => x ∈ rect 0 (2 * ↑(n + 1)) (-1) 0 ∨ x = (-1, 11)) x ∨ B' x)) -/ grind (splits := 40) [mem_rect]

theorem fill (n : ℕ) {U} (hU : U ⊆ rect 0 (2*n) 0 (2*n))
    (h : Par (fun x => x.1 = 0 ∨ x.2 = 0 ∨ x.1 = 2*n-1 ∨ x.2 = 2*n-1) (rect 0 (2*n) 0 (2*n) \ U)) :
    Par (· = (-12, 2*(n:ℤ)+11)) (rect (-12) (2*n+12) (-12) (2*n+12) \ U) := by
  have u a b := @hU (a, b)
  --> u : ∀ (a b : ℤ), (a, b) ∈ U → (a, b) ∈ rect 0 (2 * ↑n) 0 (2 * ↑n)
  set L : ℤ := 2*n
  --> ⊢ Par (fun x => x = (-12, L + 11)) (rect (-12) (L + 12) (-12) (L + 12) \ U)
  have h1 : Par (fun x => x.2 < L ∧ (x.1 = 0 ∨ x.2 = 0) ∨ x.1 = L-1) (rect 0 L 0 (L+12) \ U) := by
    refine (move_slab n).map (fun x => (x.1, x.2+L)) (fun x => (x.1, x.2-L)) (by geo) h (by geo) fun (a, b) => ?_
    --> x✝ : Site;  a b : ℤ  ⊢ (long)
    revert u; intro u; have := u a b; revert this; by_cases h : (a, b) ∈ U <;> simp [h] <;> omega
  have h2 : Par (fun x => x.1 = 0 ∨ x.2 = 0) (rect 0 (L+12) 0 (L+12) \ U) := by
    refine (move_slab (n+6)).map (fun x => (x.2+L, L+11-x.1)) (fun x => (L+11-x.2, x.1-L)) (by geo) h1 (by simp; omega) fun (a, b) => ?_
    --> x✝ : Site;  a b : ℤ  ⊢ (long)
    have := u a b; revert this; by_cases h : (a, b) ∈ U <;> simp [h] <;> omega
  have h3 : Par (fun x => x.1 = 0) (rect 0 (L+12) (-12) (L+12) \ U) := by
    refine (move_slab (n+6)).map (fun x => (L+11-x.1, -1-x.2)) (fun x => (L+11-x.1, -1-x.2)) (by geo) h2 (by simp; omega) fun (a, b) => ?_
    --> x✝ : Site;  a b : ℤ  ⊢ (long)
    have := u a b; revert this; by_cases h : (a, b) ∈ U <;> simp [h] <;> omega
  refine (move_slab (n+12)).map (fun x => (-1-x.2, x.1-12)) (fun x => (x.2+12, -1-x.1)) (by geo) h3 (by simp; omega) fun (a, b) => ?_
  --> x✝ : Site;  a b : ℤ  ⊢ (long)
  have := u a b; revert this; by_cases h : (a, b) ∈ U <;> simp [h] <;> omega

theorem Par.dvd (h : Par (fun _ => False) R) : 4 ∣ #R := by
  induction h <;> simp_all
theorem Par.close (h : Par (· = p) R) (h4 : 4 ∣ #R) : Par (fun _ => False) R := by
  induction h with
  --> h4 : 4 ∣ #∅  ⊢ Par (fun x => False) ∅
  | nil => exact .nil
  | @cons R P h a b c d ih =>
    --> P : Finset Site;  a : Connected P;  b : Disjoint R P;  c : #P ≤ 4;  d : #P = 4 ∨ ∃ p_1 ∈ P, p_1 = p
    --> ih : 4 ∣ #R → Par (fun x => False) R;  h4 : 4 ∣ #(R ∪ P)  ⊢ Par (fun x => False) (R ∪ P)
    rw [card_union_of_disjoint b] at h4
    --> h4 : 4 ∣ #R + #P
    have : #P = 4 := d.elim id fun d => by have := (h.mono (by grind [disjoint_left])).dvd; obtain ⟨x, hx, _⟩ := d; have := card_pos.2 ⟨x, hx⟩; /-> x : Site;  hx : x ∈ P;  right✝ : x = p;  this : 0 < #P  ⊢ #P = 4 -/ omega
    exact (ih (by omega)).cons a b c (.inl this)

abbrev Til (R : Finset Site) := {T : Finpartition R // ∀ P ∈ T.parts, P.card = 4 ∧ Connected P}
def NT (R : Finset Site) : ℕ := Nat.card (Til R)
open Classical in
def tils (R : Finset Site) : Finset (Finset (Finset Site)) := {T ∈ R.powerset.powerset |
  (∀ P ∈ T, #P = 4 ∧ Connected P) ∧ (∀ x ∈ R, ∃ P ∈ T, x ∈ P) ∧ ∀ P ∈ T, ∀ Q ∈ T, ∀ x ∈ P, x ∈ Q → P = Q}
theorem mem_tils {T} : T ∈ tils R ↔ (∀ P ∈ T, ∀ x ∈ P, x ∈ R) ∧
    (∀ P ∈ T, #P = 4 ∧ Connected P) ∧ (∀ x ∈ R, ∃ P ∈ T, x ∈ P) ∧ ∀ P ∈ T, ∀ Q ∈ T, ∀ x ∈ P, x ∈ Q → P = Q := by
  simp [tils, subset_iff]
theorem NT_eq : NT R = #(tils R) := by
  rw [← Nat.card_eq_finsetCard]
  --> ⊢ NT R = Nat.card ↥(tils R)
  refine Nat.card_eq_of_bijective (fun T => ⟨T.1.parts, mem_tils.2 ⟨fun P h => T.1.le h, T.2, fun _ => T.1.exists_mem,
    fun _ a _ b _ => T.1.eq_of_mem_parts a b⟩⟩) ⟨fun a b h => by ext : 2; simpa using h, fun T => ?_⟩
  --> T : ↥(tils R)  ⊢ ∃ a, (fun T => ⟨(↑T).parts, ⋯⟩) a = T
  obtain ⟨a, b, c, d⟩ := mem_tils.1 T.2
  --> a : ∀ P ∈ ↑T, ∀ x ∈ P, x ∈ R;  b : ∀ P ∈ ↑T, #P = 4 ∧ Connected P;  c : ∀ x ∈ R, ∃ P ∈ ↑T, x ∈ P
  --> d : ∀ P ∈ ↑T, ∀ Q ∈ ↑T, ∀ x ∈ P, x ∈ Q → P = Q
  exact ⟨⟨.ofExistsUnique T a (fun x h => existsUnique_of_exists_of_unique (c x h) (by grind)) (by grind), b⟩, rfl⟩
open Classical in
def tets (R : Finset Site) (x : Site) := {P ∈ R.powerset | x ∈ P ∧ #P = 4 ∧ Connected P}
theorem mem_tets : P ∈ tets R x ↔ P ⊆ R ∧ x ∈ P ∧ #P = 4 ∧ Connected P := by simp [tets]
theorem NT_rec (hx : x ∈ R) : NT R = ∑ P ∈ tets R x, NT (R \ P) := by
  simp only [NT_eq, ← card_sigma]
  --> ⊢ #(tils R) = #((tets R x).sigma fun a => tils (R \ a))
  refine (card_bij (fun p _ => insert p.1 p.2) ?_ ?_ ?_).symm <;> simp only [mem_sigma, mem_tils, mem_tets, Sigma.forall]
  --> ⊢ ∀ (a : Finset Site) (b : Finset (Finset Site)), ((a ⊆ R ∧ x ∈ a ∧ #a = 4 ∧ Connected a) ∧ (∀ P ∈ b, ∀ x ∈ P, x ∈ R \ a) ∧ (∀ P ∈ b, #P = 4 ∧ Connected P) ∧ (∀ x ∈ R \ a, ∃ P ∈ b, x ∈ P) ∧ ∀ P ∈ b, ∀ Q ∈ b, ∀ x ∈ P, x ∈ Q → P = Q) → (∀ P ∈ insert a b, ∀ x ∈ P, x ∈ R) ∧ (∀ P ∈ insert a b, #P = 4 ∧ Connected P) ∧ (∀ x ∈ R, ∃ P ∈ insert a b, x ∈ P) ∧ ∀ P ∈ insert a b, ∀ Q ∈ insert a b, ∀ x ∈ P, x ∈ Q → P = Q
  · intro P T ⟨h, a, b, c, d⟩; refine ⟨?_, ?_, ?_, ?_⟩ <;> grind
  · intro P T ⟨h, a, _⟩ P' T' ⟨h', a', _⟩ e
    --> P : Finset Site;  T : Finset (Finset Site);  h : P ⊆ R ∧ x ∈ P ∧ #P = 4 ∧ Connected P
    --> a : ∀ P_1 ∈ T, ∀ x ∈ P_1, x ∈ R \ P
    --> right✝¹ : (∀ P ∈ T, #P = 4 ∧ Connected P) ∧ (∀ x ∈ R \ P, ∃ P ∈ T, x ∈ P) ∧ ∀ P ∈ T, ∀ Q ∈ T, ∀ x ∈ P, x ∈ Q → P = Q
    --> P' : Finset Site;  T' : Finset (Finset Site);  h' : P' ⊆ R ∧ x ∈ P' ∧ #P' = 4 ∧ Connected P'
    --> a' : ∀ P ∈ T', ∀ x ∈ P, x ∈ R \ P'
    --> right✝ : (∀ P ∈ T', #P = 4 ∧ Connected P) ∧ (∀ x ∈ R \ P', ∃ P ∈ T', x ∈ P) ∧ ∀ P ∈ T', ∀ Q ∈ T', ∀ x ∈ P, x ∈ Q → P = Q
    --> e : insert P T = insert P' T'  ⊢ ⟨P, T⟩ = ⟨P', T'⟩
    have : P ∈ insert P' T' := by simp [← e]
    obtain rfl : P = P' := by grind
    --> ⊢ ⟨P, T⟩ = ⟨P, T'⟩
    rw [← erase_insert (a := P) (s := T) (by grind), e, erase_insert (by grind)]
  · intro T ⟨a, b, c, d⟩
    --> T : Finset (Finset Site);  a : ∀ P ∈ T, ∀ x ∈ P, x ∈ R;  b : ∀ P ∈ T, #P = 4 ∧ Connected P
    --> c : ∀ x ∈ R, ∃ P ∈ T, x ∈ P;  d : ∀ P ∈ T, ∀ Q ∈ T, ∀ x ∈ P, x ∈ Q → P = Q
    --> ⊢ ∃ a, ∃ (_ : (a.fst ⊆ R ∧ x ∈ a.fst ∧ #a.fst = 4 ∧ Connected a.fst) ∧ (∀ P ∈ a.snd, ∀ x ∈ P, x ∈ R \ a.fst) ∧ (∀ P ∈ a.snd, #P = 4 ∧ Connected P) ∧ (∀ x ∈ R \ a.fst, ∃ P ∈ a.snd, x ∈ P) ∧ ∀ P ∈ a.snd, ∀ Q ∈ a.snd, ∀ x ∈ P, x ∈ Q → P = Q), insert a.fst a.snd = T
    obtain ⟨P, h1, h2⟩ := c x hx
    --> P : Finset Site;  h1 : P ∈ T;  h2 : x ∈ P
    refine ⟨⟨P, T.erase P⟩, ⟨⟨a P h1, h2, b P h1⟩, ?_, ?_, ?_, ?_⟩, insert_erase h1⟩ <;> grind
theorem NT_empty : NT ∅ = 1 := by
  rw [NT_eq, card_eq_one]
  --> ⊢ ∃ a, tils ∅ = {a}
  refine ⟨∅, eq_singleton_iff_unique_mem.2 ⟨by simp [mem_tils], fun T h => eq_empty_of_forall_notMem fun P hP => ?_⟩⟩
  --> T : Finset (Finset Site);  h : T ∈ tils ∅;  P : Finset Site;  hP : P ∈ T  ⊢ False
  obtain ⟨a, b, _⟩ := mem_tils.1 h
  --> a : ∀ P ∈ T, ∀ x ∈ P, x ∈ ∅;  b : ∀ P ∈ T, #P = 4 ∧ Connected P
  --> right✝ : (∀ x ∈ ∅, ∃ P ∈ T, x ∈ P) ∧ ∀ P ∈ T, ∀ Q ∈ T, ∀ x ∈ P, x ∈ Q → P = Q
  simpa [subset_empty.1 (a P hP)] using b P hP
theorem Par.pos (h : Par (fun _ => False) R) : 0 < NT R := by
  induction h with
  --> ⊢ 0 < NT ∅
  | nil => simp [NT_empty]
  | @cons R P h a b c d ih =>
    --> P : Finset Site;  a : Connected P;  b : Disjoint R P;  c : #P ≤ 4;  d : #P = 4 ∨ ∃ p ∈ P, False
    --> ih : 0 < NT R  ⊢ 0 < NT (R ∪ P)
    simp at d
    --> d : #P = 4
    obtain ⟨x, hx⟩ := card_pos.1 (by omega : 0 < #P)
    --> x : Site;  hx : x ∈ P
    rw [NT_rec (mem_union_right _ hx), sum_pos_iff]
    --> ⊢ ∃ x_1 ∈ tets (R ∪ P) x, 0 < NT ((R ∪ P) \ x_1)
    exact ⟨P, by simp [mem_tets, *], by rwa [union_sdiff_cancel_right b]⟩
theorem NT_image {f} (hf : Iso f) (hi : f.Injective) : NT R ≤ NT (R.image f) := by
  simp only [NT_eq]
  --> ⊢ #(tils R) ≤ #(tils (image f R))
  refine card_le_card_of_injOn (image (image f)) (fun T h => ?_) (image_injective (image_injective hi)).injOn
  --> T : Finset (Finset Site);  h : T ∈ ↑(tils R)  ⊢ image (image f) T ∈ ↑(tils (image f R))
  obtain ⟨a, b, c, d⟩ := mem_tils.1 h
  --> a : ∀ P ∈ T, ∀ x ∈ P, x ∈ R;  b : ∀ P ∈ T, #P = 4 ∧ Connected P;  c : ∀ x ∈ R, ∃ P ∈ T, x ∈ P
  --> d : ∀ P ∈ T, ∀ Q ∈ T, ∀ x ∈ P, x ∈ Q → P = Q
  simp only [mem_coe, mem_tils, forall_mem_image, exists_mem_image, hi.mem_finset_image, card_image_of_injective _ hi]
  --> ⊢ (∀ ⦃x : Finset Site⦄, x ∈ T → ∀ ⦃x_1 : Site⦄, x_1 ∈ x → x_1 ∈ R) ∧ (∀ ⦃x : Finset Site⦄, x ∈ T → #x = 4 ∧ Connected (image f x)) ∧ (∀ ⦃x : Site⦄, x ∈ R → ∃ x_1 ∈ T, x ∈ x_1) ∧ ∀ ⦃x : Finset Site⦄, x ∈ T → ∀ ⦃x_1 : Finset Site⦄, x_1 ∈ T → ∀ ⦃x_2 : Site⦄, x_2 ∈ x → x_2 ∈ x_1 → image f x = image f x_1
  exact ⟨a, fun P h => (b P h).imp id (conn_image hf), c, by grind⟩
end Tet

end
end

section -- T.Tiles

/-! Tilings against locally consistent colourings of half cells. -/
noncomputable section
namespace Tet
open Finset Problem
abbrev Atom := Site × Bool
abbrev Colr := Atom → Fin 32
def tgt (p : ℕ) (h : Atom) (j : ℕ) : Atom := if j = 4 then (h.1, !h.2) else
  let i := (p + h.1.1 + h.1.2) % 2 + if h.2 then 2 else 0
  ((h.1.1 - i/2 + (i+j)%4/2, h.1.2 - (i+1)%4/2 + (i+j+1)%4/2), 2 ≤ (i+j)%4)
abbrev act (k j : ℕ) := j = 4 ∨ nbN k j < 32
abbrev alw (k j k' : ℕ) := if j = 4 then stN k + stN k' = 5 else nbN k j = k'
def sh (x : Site) (h : Atom) : Atom := (x + h.1, h.2)
def par (x : Site) : ℕ := ((x.1+x.2)%2).toNat
theorem par_lt (x) : par x < 2 := by unfold par; /-> ⊢ ((x.1 + x.2) % 2).toNat < 2 -/ omega
theorem tgt_sh (x h j) : tgt 0 (sh x h) j = sh x (tgt (par x) h j) := by
  have : (x.1+h.1.1+(x.2+h.1.2))%2 = (par x+h.1.1+h.1.2)%2 := by unfold par; /-> ⊢ (x.1 + h.1.1 + (x.2 + h.1.2)) % 2 = (↑((x.1 + x.2) % 2).toNat + h.1.1 + h.1.2) % 2 -/ omega
  by_cases h : j = 4 <;> simp [tgt, sh, h, this, Prod.ext_iff]; /-> this : (x.1 + h✝.1.1 + (x.2 + h✝.1.2)) % 2 = (↑(par x) + h✝.1.1 + h✝.1.2) % 2;  h : ¬j = 4  ⊢ (long) -/ grind
def Val (R : Finset Atom) (c : Colr) := ∀ h ∈ R, ∀ j < 5, act (c h) j → tgt 0 h j ∈ R → alw (c h) j (c (tgt 0 h j))
def wc (k : ℕ) : ℝ := wN k / 4
theorem wc_pos (k) : 0 < wc k := by unfold wc wN; /-> ⊢ 0 < ↑(if k = 7 then 1 else 4) / 4 -/ positivity
theorem wc_le (k) : wc k ≤ 1 := by unfold wc wN; /-> ⊢ ↑(if k = 7 then 1 else 4) / 4 ≤ 1 -/ split <;> norm_num
instance (R c) : Decidable (Val R c) := Classical.dec _
def wV (R S : Finset Atom) (c : Colr) : ℝ := if Val R c then ∏ h ∈ S, wc (c h) else 0
theorem wV_nonneg (R S c) : 0 ≤ wV R S c := ite_nonneg (prod_nonneg fun _ _ => (wc_pos _).le) le_rfl
theorem sum_wV (R S c0) : ∑ c ∈ cyl S c0, wV R S c ≤ 32 ^ #S := by
  refine le_trans (sum_le_sum fun c _ => ?_) ((sum_cyl_emb (σ := c0) (e := fun i : S => i.1) Subtype.val_injective
    (by simp [-Prod.forall, -Prod.exists]) fun _ => 1).trans_le (by simp))
  --> c : Atom → Fin 32;  x✝ : c ∈ cyl S c0  ⊢ wV R S c ≤ 1
  exact ite_le_one (prod_le_one (fun _ _ => (wc_pos _).le) fun _ _ => wc_le _) zero_le_one
def QQ (R : Finset Atom) : ℝ := ∑ c ∈ cyl R 0, wV R R c

abbrev near (y : Site) := y.1.natAbs ≤ 3 ∧ y.2.natAbs ≤ 3
def srch (p : ℕ) : ℕ → List (List (Atom × ℕ)) → Bool
  | _, [] => false
  | 0, _ => true
  | n+1, K::l => K[n]?.any fun g => (K.drop (n+1)).any fun e => (List.range 5).any fun j => decide (act e.2 j) && decide (tgt p e.1 j = g.1) &&
      decide (near e.1.1) && decide (near g.1.1) && decide (∀ k ∈ List.range 32, alw e.2 j k → srch p n ((K::l).filter (·.drop n = (g.1, k) :: K.drop (n+1))))
def back (p : ℕ) : List (Atom × ℕ) → Bool
  | [] => true
  | e::K => back p K ∧ (e.1.1 = 0 ∨ ∃ j ∈ List.range 5, act e.2 j ∧ ∃ g ∈ K, alw e.2 j g.2 ∧ g.1 = tgt p e.1 j)
def nbs (l : List Site) : List Site := (l.flatMap fun x => [(x.1+1,x.2),(x.1-1,x.2),(x.1,x.2+1),(x.1,x.2-1)]).filter (· ∉ l)
def wD (K : List (Atom × ℕ)) := (K.map (wN ·.2)).prod
theorem dt1 : ∀ p < 2, ∀ k < 32, srch p 7 (((DT p).map (·.2)).filter (·.drop 7 = [(((0,0),false),k)])) := by decide +kernel
theorem dt2 : ∀ p < 2, ∀ τ ∈ DT p, τ.1.Nodup ∧ τ.1.length = 4 ∧ connL τ.1 ∧ 0 ∈ τ.1 ∧ ∀ y ∈ τ.1, near y := by decide +kernel
theorem dt3 : ∀ p < 2, ∀ τ ∈ DT p, (τ.2.map (·.1)).Perm (τ.1 ×ˢ [false, true]) ∧ back p τ.2 := by decide +kernel
def clo (p : ℕ) (K : List (Atom × ℕ)) : Bool := ∀ e ∈ K, ∀ j ∈ List.range 5, act e.2 j → ∃ g ∈ K, alw e.2 j g.2 ∧ g.1 = tgt p e.1 j
theorem dt4 : ∀ p < 2, ∀ τ ∈ DT p, clo p τ.2 := by decide +kernel
theorem dt5 : ∀ p < 2, (DT p).Pairwise fun a b => ∃ e ∈ (a.2.zip b.2).reverse, e.1.2 ≠ e.2.2 ∧ e.1.1 = e.2.1 := by decide +kernel
theorem dt6 : ∀ p < 2, ∀ a ∈ nbs [0], ∀ b ∈ nbs [a,0], ∀ c ∈ nbs [b,a,0],
    ((DT p).map fun τ => if [c,b,a,0] ⊆ τ.1 then wD τ.2 else 0).sum = 4^8 := by decide +kernel

variable {c c0 : Colr} {x : Site} {R U P : Finset Site} {τ τ' : List Site × List (Atom × ℕ)}
def Ext (c : Colr) (x : Site) (K : List (Atom × ℕ)) := ∀ e ∈ K, (c (sh x e.1) : ℕ) = e.2
instance (K) : Decidable (Ext c x K) := Classical.dec _
def ats (R : Finset Site) : Finset Atom := R ×ˢ univ
@[simp, grind =] theorem mem_ats {h} : h ∈ ats R ↔ h.1 ∈ R := by simp [ats]
theorem srch_ok (hv : Val (ats R) c) (hR : ∀ y, near y → x + y ∈ R) {n l} (h : srch (par x) n l)
    (he : ∀ K ∈ l, Ext c x (K.drop n)) : ∃ K ∈ l, Ext c x K := by
  induction n generalizing l with
  --> h : srch (par x) 0 l = true;  he : ∀ K ∈ l, Ext c x (List.drop 0 K)
  | zero => cases l <;> simp_all [srch]
  | succ n ih =>
    --> ih : ∀ {l : List (List (Atom × ℕ))}, srch (par x) n l = true → (∀ K ∈ l, Ext c x (List.drop n K)) → ∃ K ∈ l, Ext c x K
    --> h : srch (par x) (n + 1) l = true;  he : ∀ K ∈ l, Ext c x (List.drop (n + 1) K)
    obtain _ | ⟨K, l⟩ := l
    --> h : srch (par x) (n + 1) [] = true;  he : ∀ K ∈ [], Ext c x (List.drop (n + 1) K)
    --> ⊢ ∃ K ∈ [], Ext c x K
    · simp [srch] at h
    --> K : List (Atom × ℕ);  h : srch (par x) (n + 1) (K :: l) = true
    --> he : ∀ K_1 ∈ K :: l, Ext c x (List.drop (n + 1) K_1)  ⊢ ∃ K_1 ∈ K :: l, Ext c x K_1
    simp only [srch, Option.any_eq_true, decide_eq_true_eq, List.mem_range, List.any_eq_true, Bool.and_eq_true] at h
    --> h : ∃ y, K[n]? = some y ∧ ∃ x_1 ∈ List.drop (n + 1) K, ∃ x_2 < 5, (((act x_1.2 x_2 ∧ tgt (par x) x_1.1 x_2 = y.1) ∧ near x_1.1.1) ∧ near y.1.1) ∧ ∀ k < 32, alw x_1.2 x_2 k → srch (par x) n (List.filter (fun x => decide (List.drop n x = (y.1, k) :: List.drop (n + 1) K)) (K :: l)) = true
    obtain ⟨g, -, e, h1, j, hj, ⟨⟨⟨h2, h3⟩, h4⟩, h5⟩, h6⟩ := h
    --> g e : Atom × ℕ;  h1 : e ∈ List.drop (n + 1) K;  j : ℕ;  hj : j < 5
    --> h6 : ∀ k < 32, alw e.2 j k → srch (par x) n (List.filter (fun x => decide (List.drop n x = (g.1, k) :: List.drop (n + 1) K)) (K :: l)) = true
    --> h5 : near g.1.1;  h4 : near e.1.1;  h2 : act e.2 j;  h3 : tgt (par x) e.1 j = g.1
    have hK := he K (by simp)
    --> hK : Ext c x (List.drop (n + 1) K)
    have := hv (sh x e.1) (mem_ats.2 (hR _ h4)) j hj
    --> this : act (↑(c (sh x e.1))) j → tgt 0 (sh x e.1) j ∈ ats R → alw (↑(c (sh x e.1))) j ↑(c (tgt 0 (sh x e.1) j))
    rw [hK e h1, tgt_sh, h3] at this
    --> this : act e.2 j → sh x g.1 ∈ ats R → alw e.2 j ↑(c (sh x g.1))
    obtain ⟨K', h7, h8⟩ := ih (h6 _ (Fin.is_lt _) (this h2 (mem_ats.2 (hR _ h5)))) fun K' h => by
      --> K' : List (Atom × ℕ)
      --> h : K' ∈ List.filter (fun x_1 => decide (List.drop n x_1 = (g.1, ↑(c (sh x g.1))) :: List.drop (n + 1) K)) (K :: l)
      --> ⊢ Ext c x (List.drop n K')
      rw [of_decide_eq_true (List.mem_filter.1 h).2]; /-> ⊢ Ext c x ((g.1, ↑(c (sh x g.1))) :: List.drop (n + 1) K) -/ exact List.forall_mem_cons.2 ⟨rfl, hK⟩
    --> K' : List (Atom × ℕ)
    --> h7 : K' ∈ List.filter (fun x_1 => decide (List.drop n x_1 = (g.1, ↑(c (sh x g.1))) :: List.drop (n + 1) K)) (K :: l)
    --> h8 : Ext c x K'
    exact ⟨K', List.mem_of_mem_filter h7, h8⟩
theorem tile_ex (hv : Val (ats R) c) (hR : ∀ y, near y → x + y ∈ R) : ∃ τ ∈ DT (par x), Ext c x τ.2 := by
  obtain ⟨K, h1, h2⟩ := srch_ok hv hR (dt1 _ (par_lt x) _ (c (sh x ((0,0),false))).2) fun K h => by
    --> K : List (Atom × ℕ)
    --> h : K ∈ List.filter (fun x_1 => decide (List.drop 7 x_1 = [(((0, 0), false), ↑(c (sh x ((0, 0), false))))])) (List.map (fun x => x.2) (DT (par x)))
    --> ⊢ Ext c x (List.drop 7 K)
    rw [of_decide_eq_true (List.mem_filter.1 h).2]; /-> ⊢ Ext c x [(((0, 0), false), ↑(c (sh x ((0, 0), false))))] -/ simp [Ext]
  --> K : List (Atom × ℕ)
  --> h1 : K ∈ List.filter (fun x_1 => decide (List.drop 7 x_1 = [(((0, 0), false), ↑(c (sh x ((0, 0), false))))])) (List.map (fun x => x.2) (DT (par x)))
  --> h2 : Ext c x K
  obtain ⟨τ, h, rfl⟩ := List.mem_map.1 (List.mem_of_mem_filter h1)
  --> τ : List (ℤ × ℤ) × List (((ℤ × ℤ) × Bool) × ℕ);  h : τ ∈ DT (par x)
  --> h1 : τ.2 ∈ List.filter (fun x_1 => decide (List.drop 7 x_1 = [(((0, 0), false), ↑(c (sh x ((0, 0), false))))])) (List.map (fun x => x.2) (DT (par x)))
  --> h2 : Ext c x τ.2
  exact ⟨τ, h, h2⟩
theorem tile_un (h : τ ∈ DT (par x)) (h' : τ' ∈ DT (par x)) : Ext c x τ.2 → Ext c x τ'.2 → τ = τ' := by
  have : (DT (par x)).Pairwise fun a b => Ext c x a.2 → ¬ Ext c x b.2 := (dt5 _ (par_lt x)).imp fun ⟨e, h1, h2, h3⟩ a b => by
    --> a✝ b✝ : List (ℤ × ℤ) × List (((ℤ × ℤ) × Bool) × ℕ)
    --> x✝ : ∃ e ∈ (a✝.2.zip b✝.2).reverse, e.1.2 ≠ e.2.2 ∧ e.1.1 = e.2.1;  a : Ext c x a✝.2
    --> b : Ext c x b✝.2;  e : (((ℤ × ℤ) × Bool) × ℕ) × ((ℤ × ℤ) × Bool) × ℕ
    --> h1 : e ∈ (a✝.2.zip b✝.2).reverse;  h2 : e.1.2 ≠ e.2.2;  h3 : e.1.1 = e.2.1  ⊢ False
    have := List.of_mem_zip (List.mem_reverse.1 h1)
    --> this : e.1 ∈ a✝.2 ∧ e.2 ∈ b✝.2
    exact h2 (by rw [← a _ this.1, ← b _ this.2, h3])
  exact List.Pairwise.forall_of_forall_of_flip (R := fun a b => Ext c x a.2 → Ext c x b.2 → a = b) (by simp)
    (this.imp (by tauto)) (this.imp (by unfold flip; tauto)) h h'
def cells (x : Site) (τ : List Site × List (Atom × ℕ)) := τ.1.toFinset.image (x + ·)
theorem cells_tet (h : τ ∈ DT (par x)) : x ∈ cells x τ ∧ #(cells x τ) = 4 ∧ Connected (cells x τ) := by
  obtain ⟨a, b, c, d, -⟩ := dt2 _ (par_lt x) τ h
  --> a : τ.1.Nodup;  b : τ.1.length = 4;  c : connL τ.1 = true;  d : 0 ∈ τ.1
  exact ⟨by simpa [cells], by rwa [cells, card_image_of_injective _ (add_right_injective x), List.toFinset_card_of_nodup a],
    conn_image (by geo) (connL_ok c)⟩
theorem cells_sub (h : τ ∈ DT (par x)) (hR : ∀ y, near y → x + y ∈ R) : cells x τ ⊆ R :=
  image_subset_iff.2 fun y hy => hR _ ((dt2 _ (par_lt x) τ h).2.2.2.2 y (by simpa using hy))
theorem sh_inj : (sh x).Injective := fun a b => by simp [sh, Prod.ext_iff]
theorem mem_cells (h : τ ∈ DT (par x)) {a : Atom} : a.1 ∈ cells x τ ↔ ∃ e ∈ τ.2, sh x e.1 = a := by
  obtain ⟨⟨y, s⟩, rfl⟩ : ∃ b, sh x b = a := ⟨sh (-x) a, by simp [sh]⟩
  --> ⊢ (sh x (y, s)).1 ∈ cells x τ ↔ ∃ e ∈ τ.2, sh x e.1 = sh x (y, s)
  simp only [sh_inj.eq_iff, ← List.mem_map, (dt3 _ (par_lt x) τ h).1.mem_iff]
  --> ⊢ (sh x (y, s)).1 ∈ cells x τ ↔ (y, s) ∈ τ.1 ×ˢ [false, true]
  simp [cells, sh]
theorem keys_nodup (h : τ ∈ DT (par x)) : (τ.2.map (sh x ·.1)).Nodup := by
  have := ((dt3 _ (par_lt x) τ h).1.nodup_iff.2 ((dt2 _ (par_lt x) τ h).1.product (by simp))).map (@sh_inj x)
  --> this : (List.map (sh x) (List.map (fun x => x.1) τ.2)).Nodup
  rwa [List.map_map] at this
theorem tile_put (h : τ ∈ DT (par x)) (c0) : ∃ c ∈ cyl (ats (cells x τ)) c0, Ext c x τ.2 := by
  have (a : Atom) : ∃ k : Fin 32, (a.1 ∉ cells x τ → k = c0 a) ∧ ∀ e ∈ τ.2, sh x e.1 = a → k.1 = e.2 := by
    rw [mem_cells h]
    --> ⊢ ∃ k, ((¬∃ e ∈ τ.2, sh x e.1 = a) → k = c0 a) ∧ ∀ e ∈ τ.2, sh x e.1 = a → ↑k = e.2
    by_cases ha : ∃ e ∈ τ.2, sh x e.1 = a
    --> ha : ∃ e ∈ τ.2, sh x e.1 = a
    · obtain ⟨e, he, rfl⟩ := id ha
      --> e : Atom × ℕ;  he : e ∈ τ.2;  ha : ∃ e_1 ∈ τ.2, sh x e_1.1 = sh x e.1
      --> ⊢ ∃ k, ((¬∃ e_1 ∈ τ.2, sh x e_1.1 = sh x e.1) → k = c0 (sh x e.1)) ∧ ∀ e_1 ∈ τ.2, sh x e_1.1 = sh x e.1 → ↑k = e_1.2
      exact ⟨⟨e.2, (by decide +kernel : ∀ p < 2, ∀ τ ∈ DT p, ∀ e ∈ τ.2, e.2 < 32) _ (par_lt x) _ h _ he⟩, (absurd ha ·),
        fun g hg h1 => by rw [List.inj_on_of_nodup_map (keys_nodup h) hg he h1]⟩
    --> ha : ¬∃ e ∈ τ.2, sh x e.1 = a
    · exact ⟨c0 a, fun _ => rfl, fun e h h1 => (ha ⟨e, h, h1⟩).elim⟩
  choose c a b using this
  --> c : Atom → Fin 32;  a : ∀ (a : Atom), a.1 ∉ cells x τ → c a = c0 a
  --> b : ∀ (a : Atom), ∀ e ∈ τ.2, sh x e.1 = a → ↑(c a) = e.2
  exact ⟨c, mem_cyl.2 (by grind), fun e he => b _ e he rfl⟩
theorem tile_w (h : τ ∈ DT (par x)) (he : Ext c x τ.2) : ∏ a ∈ ats (cells x τ), wc (c a) = wD τ.2 / 4^8 := by
  have : ats (cells x τ) = (τ.2.map (sh x ·.1)).toFinset := by ext; /-> a✝ : Atom  ⊢ a✝ ∈ ats (cells x τ) ↔ a✝ ∈ (List.map (fun x_1 => sh x x_1.1) τ.2).toFinset -/ simp [mem_cells h]
  have l : τ.2.length = 8 := by simpa [List.length_product, (dt2 _ (par_lt x) τ h).2.1] using (dt3 _ (par_lt x) τ h).1.length_eq
  rw [this, List.prod_toFinset _ (keys_nodup h), List.map_map, List.map_congr_left (g := (wc ·.2)) fun e h => by simp [he e h]]
  --> ⊢ (List.map (fun x => wc x.2) τ.2).prod = ↑(wD τ.2) / 4 ^ 8
  simp [wc, wD, div_eq_mul_inv, l, Function.comp_def]; /-> ⊢ 4⁻¹ * (4⁻¹ * (4⁻¹ * (4⁻¹ * (4⁻¹ * (4⁻¹ * (4⁻¹ * 4⁻¹)))))) = (4 ^ 8)⁻¹ ∨ ∃ a b, (∃ b_1, (((a, b), false), b_1) ∈ τ.2 ∧ wN b_1 = 0) ∨ ∃ b_1, (((a, b), true), b_1) ∈ τ.2 ∧ wN b_1 = 0 -/ norm_num
def Cl (U : Finset Site) (c : Colr) := ∀ h : Atom, h.1 ∈ U → ∀ j < 5, act (c h) j → (tgt 0 h j).1 ∈ U ∧ alw (c h) j (c (tgt 0 h j))
theorem Cl.congr (h : Cl U c0) (hc : c ∈ cyl (ats P) c0) (hP : P ⊆ R \ U) : Cl U c := by
  have (a : Atom) (h : a.1 ∈ U) := mem_cyl.1 hc a (by grind)
  --> this : ∀ (a : Atom), a.1 ∈ U → c a = c0 a
  intro a ha j hj; rw [this a ha]; intro h1
  --> a : Atom;  ha : a.1 ∈ U;  j : ℕ;  hj : j < 5;  h1 : act (↑(c0 a)) j
  --> ⊢ (tgt 0 a j).1 ∈ U ∧ alw (↑(c0 a)) j ↑(c (tgt 0 a j))
  have h2 := h a ha j hj h1; /-> h2 : (tgt 0 a j).1 ∈ U ∧ alw (↑(c0 a)) j ↑(c0 (tgt 0 a j)) -/ rwa [this _ h2.1]
theorem Cl.add (hU : Cl U c) (h : τ ∈ DT (par x)) (he : Ext c x τ.2) : Cl (U ∪ cells x τ) c := by
  intro a ha j hj h1
  --> a : Atom;  ha : a.1 ∈ U ∪ cells x τ;  j : ℕ;  hj : j < 5;  h1 : act (↑(c a)) j
  --> ⊢ (tgt 0 a j).1 ∈ U ∪ cells x τ ∧ alw (↑(c a)) j ↑(c (tgt 0 a j))
  obtain ha | ha := mem_union.1 ha
  --> ha : a.1 ∈ U
  · exact (hU a ha j hj h1).imp_left (mem_union_left _)
  --> ha : a.1 ∈ cells x τ
  obtain ⟨e, h2, rfl⟩ := (mem_cells h).1 ha
  --> e : Atom × ℕ;  h2 : e ∈ τ.2;  ha✝ : (sh x e.1).1 ∈ U ∪ cells x τ;  h1 : act (↑(c (sh x e.1))) j
  --> ha : (sh x e.1).1 ∈ cells x τ
  --> ⊢ (tgt 0 (sh x e.1) j).1 ∈ U ∪ cells x τ ∧ alw (↑(c (sh x e.1))) j ↑(c (tgt 0 (sh x e.1) j))
  rw [he e h2] at h1 ⊢
  --> h1 : act e.2 j  ⊢ (tgt 0 (sh x e.1) j).1 ∈ U ∪ cells x τ ∧ alw e.2 j ↑(c (tgt 0 (sh x e.1) j))
  obtain ⟨g, h3, h4, h5⟩ := of_decide_eq_true (dt4 _ (par_lt x) τ h) e h2 j (by simpa) h1
  --> g : Atom × ℕ;  h3 : g ∈ τ.2;  h4 : alw e.2 j g.2;  h5 : g.1 = tgt (par x) e.1 j
  rw [tgt_sh, ← h5, he g h3]
  --> ⊢ (sh x g.1).1 ∈ U ∪ cells x τ ∧ alw e.2 j g.2
  exact ⟨mem_union_right _ ((mem_cells h).2 ⟨g, h3, rfl⟩), h4⟩
theorem Cl.disj (hU : Cl U c) (h : τ ∈ DT (par x)) (he : Ext c x τ.2) (hx : x ∉ U) {y} (hy : y ∈ cells x τ) : y ∉ U := by
  have : ∀ K, back (par x) K → Ext c x K → ∀ e ∈ K, (sh x e.1).1 ∉ U := by
    intro K; induction K with
    --> ⊢ back (par x) [] = true → Ext c x [] → ∀ e ∈ [], (sh x e.1).1 ∉ U
    | nil => simp
    | cons e K ih =>
      --> e : Atom × ℕ;  K : List (Atom × ℕ)
      --> ih : back (par x) K = true → Ext c x K → ∀ e ∈ K, (sh x e.1).1 ∉ U
      --> ⊢ back (par x) (e :: K) = true → Ext c x (e :: K) → ∀ e_1 ∈ e :: K, (sh x e_1.1).1 ∉ U
      simp only [back, decide_eq_true_eq, Ext, List.forall_mem_cons]
      --> ⊢ back (par x) K = true ∧ (e.1.1 = 0 ∨ ∃ j ∈ List.range 5, act e.2 j ∧ ∃ g ∈ K, alw e.2 j g.2 ∧ g.1 = tgt (par x) e.1 j) → (↑(c (sh x e.1)) = e.2 ∧ ∀ x_1 ∈ K, ↑(c (sh x x_1.1)) = x_1.2) → (sh x e.1).1 ∉ U ∧ ∀ x_1 ∈ K, (sh x x_1.1).1 ∉ U
      intro ⟨a, b⟩ ⟨d, f⟩
      --> a : back (par x) K = true
      --> b : e.1.1 = 0 ∨ ∃ j ∈ List.range 5, act e.2 j ∧ ∃ g ∈ K, alw e.2 j g.2 ∧ g.1 = tgt (par x) e.1 j
      --> d : ↑(c (sh x e.1)) = e.2;  f : ∀ x_1 ∈ K, ↑(c (sh x x_1.1)) = x_1.2
      refine ⟨fun h1 => ?_, ih a f⟩
      --> h1 : (sh x e.1).1 ∈ U  ⊢ False
      obtain b | ⟨j, hj, h2, g, h3, -, h4⟩ := b
      --> b : e.1.1 = 0
      · simp [sh, b, hx] at h1
      --> j : ℕ;  hj : j ∈ List.range 5;  h2 : act e.2 j;  g : Atom × ℕ;  h3 : g ∈ K
      --> h4 : g.1 = tgt (par x) e.1 j
      · exact ih a f g h3 (by rw [h4, ← tgt_sh]; /-> ⊢ (tgt 0 (sh x e.1) j).1 ∈ U -/ exact (hU _ h1 j (by simpa using hj) (d ▸ h2)).1)
  obtain ⟨e, h1, h2⟩ := (mem_cells h (a := (y, true))).1 hy
  --> e : Atom × ℕ;  h1 : e ∈ τ.2;  h2 : sh x e.1 = (y, true)
  simpa [h2] using this _ (dt3 _ (par_lt x) τ h).2 he e h1

def DF (x : Site) : Finset (List Site × List (Atom × ℕ)) := ⟨DT (par x), (dt5 _ (par_lt x)).imp fun {a b} ⟨e, h1, h2, _⟩ h => by
  --> ⊢ False
  obtain ⟨i, hi, rfl⟩ := List.getElem_of_mem h1
  --> i : ℕ;  hi : i < (a.2.zip b.2).reverse.length;  h1 : (a.2.zip b.2).reverse[i] ∈ (a.2.zip b.2).reverse
  --> h2 : (a.2.zip b.2).reverse[i].1.2 ≠ (a.2.zip b.2).reverse[i].2.2
  --> right✝ : (a.2.zip b.2).reverse[i].1.1 = (a.2.zip b.2).reverse[i].2.1
  simp [h] at h2⟩
theorem tile_sum (hx : x ∈ P) (h4 : #P = 4) (hc : Connected P) : ∑ τ ∈ DF x, (if cells x τ = P then wD τ.2 else 0) = 4^8 := by
  have st (l : List Site) (hl : l.length < 4) (h0 : 0 ∈ l) : ∃ a ∈ nbs l, a ∉ l ∧ x + a ∈ P := by
    obtain ⟨y, h1, h2⟩ := exists_mem_notMem_of_card_lt_card (s := l.toFinset.image (x + ·)) (t := P)
      (by grw [card_image_le, List.toFinset_card_le]; /-> ⊢ l.length < #P -/ omega)
    --> y : Site;  h1 : y ∈ P;  h2 : y ∉ image (fun x_1 => x + x_1) l.toFinset
    obtain ⟨a, ha, b, hb, h3, h5⟩ := conn_step hc hx h1 (by simpa) h2
    --> a : Site;  ha : a ∈ image (fun x_1 => x + x_1) l.toFinset;  b : Site;  hb : b ∈ P
    --> h3 : b ∉ image (fun x_1 => x + x_1) l.toFinset;  h5 : Adjacent a b
    simp [adj_iff] at ha h3 h5
    --> ha : -x + a ∈ l;  h3 : -x + b ∉ l;  h5 : (a.1 - b.1).natAbs + (a.2 - b.2).natAbs = 1
    refine ⟨-x+b, List.mem_filter.2 ⟨List.mem_flatMap.2 ⟨_, ha, by simp [Prod.ext_iff]; omega⟩, by simpa⟩, h3, by simpa⟩
  obtain ⟨a, ha, a1, a2⟩ := st [0] (by simp) (by simp)
  --> a : Site;  ha : a ∈ nbs [0];  a1 : a ∉ [0];  a2 : x + a ∈ P
  obtain ⟨b, hb, b1, b2⟩ := st [a,0] (by simp) (by simp)
  --> b : Site;  hb : b ∈ nbs [a, 0];  b1 : b ∉ [a, 0];  b2 : x + b ∈ P
  obtain ⟨d, hd, d1, d2⟩ := st [b,a,0] (by simp) (by simp)
  --> d : Site;  hd : d ∈ nbs [b, a, 0];  d1 : d ∉ [b, a, 0];  d2 : x + d ∈ P
  have e : [d,b,a,0].toFinset.image (x + ·) = P := eq_of_subset_of_card_le (by simp [insert_subset_iff, *]) (by
    --> ⊢ #P ≤ #(image (fun x_1 => x + x_1) [d, b, a, 0].toFinset)
    rw [card_image_of_injective _ (add_right_injective x), List.toFinset_card_of_nodup (.cons d1 (.cons b1 (.cons a1 (by simp)))), h4]; /-> ⊢ 4 ≤ [d, b, a, 0].length -/ rfl)
  rw [← dt6 _ (par_lt x) a ha b hb d hd]
  --> ⊢ … = (List.map (fun τ => if [d, b, a, 0] ⊆ τ.1 then wD τ.2 else 0) (DT (par x))).sum
  refine congrArg List.sum (List.map_congr_left fun τ h => if_congr ?_ rfl rfl)
  --> τ : List Site × List (Atom × ℕ);  h : τ ∈ DT (par x)  ⊢ cells x τ = P ↔ [d, b, a, 0] ⊆ τ.1
  rw [eq_comm, ← subset_iff_eq_of_card_le (by simp [cells_tet h, h4]), ← e, cells, image_subset_image_iff (add_right_injective x)]
  --> ⊢ [d, b, a, 0].toFinset ⊆ τ.1.toFinset ↔ [d, b, a, 0] ⊆ τ.1
  simp [insert_subset_iff]
theorem NT_rec' (hx : x ∈ R) : (NT R : ℝ) = ∑ τ ∈ DF x with cells x τ ⊆ R, (wD τ.2 : ℝ) / 4^8 * NT (R \ cells x τ) := by
  rw [NT_rec hx]
  --> ⊢ ↑(∑ P ∈ tets R x, NT (R \ P)) = ∑ τ ∈ DF x with cells x τ ⊆ R, ↑(wD τ.2) / 4 ^ 8 * ↑(NT (R \ cells x τ))
  trans ∑ P ∈ tets R x, (∑ τ ∈ DF x, if cells x τ = P then wD τ.2 else 0 : ℕ) / 4^8 * (NT (R \ P) : ℝ)
  --> ⊢ ↑(∑ P ∈ tets R x, NT (R \ P)) = ∑ P ∈ tets R x, ↑(∑ τ ∈ DF x, if cells x τ = P then wD τ.2 else 0) / 4 ^ 8 * ↑(NT (R \ P))
  · rw [Nat.cast_sum]; refine sum_congr rfl fun P h => ?_
    --> P : Finset Site;  h : P ∈ tets R x
    --> ⊢ ↑(NT (R \ P)) = ↑(∑ τ ∈ DF x, if cells x τ = P then wD τ.2 else 0) / 4 ^ 8 * ↑(NT (R \ P))
    obtain ⟨-, a, b, c⟩ := mem_tets.1 h
    --> a : x ∈ P;  b : #P = 4;  c : Connected P
    rw [tile_sum a b c]; /-> ⊢ ↑(NT (R \ P)) = ↑(4 ^ 8) / 4 ^ 8 * ↑(NT (R \ P)) -/ norm_num
  --> ⊢ ∑ P ∈ tets R x, ↑(∑ τ ∈ DF x, if cells x τ = P then wD τ.2 else 0) / 4 ^ 8 * ↑(NT (R \ P)) = …
  · simp only [Nat.cast_sum, sum_div, sum_mul, sum_filter]; rw [sum_comm]
    --> ⊢ ∑ y ∈ DF x, ∑ x_1 ∈ tets R x, ↑(if cells x y = x_1 then wD y.2 else 0) / 4 ^ 8 * ↑(NT (R \ x_1)) = ∑ a ∈ DF x, if cells x a ⊆ R then ↑(wD a.2) / 4 ^ 8 * ↑(NT (R \ cells x a)) else 0
    exact sum_congr rfl fun τ h => by simp [ite_div, mem_tets, cells_tet h]

def MM (R U : Finset Site) (c0 : Colr) := ∑ c ∈ cyl (ats (R \ U)) c0, wV (ats R) (ats (R \ U)) c
theorem MM_step (hU : Cl U c0) (h : τ ∈ DT (par x)) (hs : cells x τ ⊆ R \ U) : ∃ c1, Cl (U ∪ cells x τ) c1 ∧
    #(R \ (U ∪ cells x τ)) < #(R \ U) ∧
    ∑ c ∈ cyl (ats (R \ U)) c0, (if Ext c x τ.2 then wV (ats R) (ats (R \ U)) c else 0) = wD τ.2 / 4^8 * MM R (U ∪ cells x τ) c1 := by
  obtain ⟨c1, h1, h2⟩ := tile_put h c0
  --> c1 : Atom → Fin 32;  h1 : c1 ∈ cyl (ats (cells x τ)) c0;  h2 : Ext c1 x τ.2
  have hx := (cells_tet h).1
  --> hx : x ∈ cells x τ
  refine ⟨c1, (hU.congr h1 hs).add h h2, card_lt_card ⟨by grind, fun h => by have := @h x; grind⟩, ?_⟩
  --> ⊢ (∑ c ∈ cyl (ats (R \ U)) c0, if Ext c x τ.2 then wV (ats R) (ats (R \ U)) c else 0) = ↑(wD τ.2) / 4 ^ 8 * MM R (U ∪ cells x τ) c1
  have e : ats (R \ U) = ats (cells x τ) ∪ ats (R \ (U ∪ cells x τ)) := by grind
  have d : Disjoint (ats (cells x τ)) (ats (R \ (U ∪ cells x τ))) := by grind [disjoint_left]
  have k {c c'} (hc : c ∈ cyl (ats (R \ (U ∪ cells x τ))) c') : Ext c x τ.2 ↔ Ext c' x τ.2 :=
    forall₂_congr fun e he => by rw [mem_cyl.1 hc _ (by simp [(mem_cells h).2 ⟨e, he, rfl⟩])]
  rw [e, sum_cyl_union d, sum_eq_single_of_mem c1 h1, MM, mul_sum]
  --> ⊢ (∑ τ_1 ∈ cyl (ats (R \ (U ∪ cells x τ))) c1, if Ext τ_1 x τ.2 then wV (ats R) (ats (cells x τ) ∪ ats (R \ (U ∪ cells x τ))) τ_1 else 0) = ∑ i ∈ cyl (ats (R \ (U ∪ cells x τ))) c1, ↑(wD τ.2) / 4 ^ 8 * wV (ats R) (ats (R \ (U ∪ cells x τ))) i
  · exact sum_congr rfl fun c hc => by simp [k hc, h2, wV, prod_union d, tile_w h ((k hc).2 h2)]
  --> ⊢ ∀ b ∈ cyl (ats (cells x τ)) c0, b ≠ c1 → (∑ τ_1 ∈ cyl (ats (R \ (U ∪ cells x τ))) b, if Ext τ_1 x τ.2 then wV (ats R) (ats (cells x τ) ∪ ats (R \ (U ∪ cells x τ))) τ_1 else 0) = 0
  refine fun c2 h3 ne => sum_eq_zero fun c hc => if_neg fun h4 => ne (funext fun a => ?_)
  --> c2 : Atom → Fin 32;  h3 : c2 ∈ cyl (ats (cells x τ)) c0;  ne : c2 ≠ c1;  c : Atom → Fin 32
  --> hc : c ∈ cyl (ats (R \ (U ∪ cells x τ))) c2;  h4 : Ext c x τ.2;  a : Atom  ⊢ c2 a = c1 a
  by_cases ha : a.1 ∈ cells x τ
  --> ha : a.1 ∈ cells x τ
  · obtain ⟨e, he, rfl⟩ := (mem_cells h).1 ha
    --> e : Atom × ℕ;  he : e ∈ τ.2;  ha : (sh x e.1).1 ∈ cells x τ  ⊢ c2 (sh x e.1) = c1 (sh x e.1)
    exact Fin.ext (by rw [h2 e he, (k hc).1 h4 e he])
  --> ha : a.1 ∉ cells x τ
  · rw [mem_cyl.1 h1 a (by simpa), mem_cyl.1 h3 a (by simpa)]
theorem sum_ext (w : ℝ) : ∑ τ ∈ DF x with cells x τ ⊆ R, (if Ext c x τ.2 then w else 0) =
    if ∃ τ ∈ {τ ∈ DF x | cells x τ ⊆ R}, Ext c x τ.2 then w else 0 :=
  sum_ite_zero _ _ (fun _ a _ b => tile_un (mem_filter.1 a).1 (mem_filter.1 b).1) _
theorem MM_ge (R U c0) (hU : Cl U c0) : NT (R \ U) ≤ MM R U c0 := by
  obtain h | ⟨x, hx⟩ := (R \ U).eq_empty_or_nonempty
  --> h : R \ U = ∅
  · have : Val (ats R) c0 := fun a ha j hj h1 _ => (hU a (sdiff_eq_empty_iff_subset.1 h (mem_ats.1 ha)) j hj h1).2
    rw [MM, h, show ats ∅ = ∅ from rfl, cyl_empty, sum_singleton]; /-> ⊢ ↑(NT ∅) ≤ wV (ats R) ∅ c0 -/ simp [NT_empty, wV, this]
  --> x : Site;  hx : x ∈ R \ U
  trans ∑ τ ∈ DF x with cells x τ ⊆ R \ U, ∑ c ∈ cyl (ats (R \ U)) c0, if Ext c x τ.2 then wV (ats R) (ats (R \ U)) c else 0
  --> ⊢ ↑(NT (R \ U)) ≤ ∑ τ ∈ DF x with cells x τ ⊆ R \ U, ∑ c ∈ cyl (ats (R \ U)) c0, if Ext c x τ.2 then wV (ats R) (ats (R \ U)) c else 0
  · rw [NT_rec' hx]; gcongr with τ h
    --> τ : List Site × List (Atom × ℕ);  h : τ ∈ {τ ∈ DF x | cells x τ ⊆ R \ U}
    --> ⊢ ↑(wD τ.2) / 4 ^ 8 * ↑(NT ((R \ U) \ cells x τ)) ≤ …
    obtain ⟨c1, a, b, e⟩ := MM_step hU (mem_filter.1 h).1 (mem_filter.1 h).2
    --> c1 : Colr;  a : Cl (U ∪ cells x τ) c1;  b : #(R \ (U ∪ cells x τ)) < #(R \ U)
    --> e : (∑ c ∈ cyl (ats (R \ U)) c0, if Ext c x τ.2 then wV (ats R) (ats (R \ U)) c else 0) = ↑(wD τ.2) / 4 ^ 8 * MM R (U ∪ cells x τ) c1
    grw [e, ← MM_ge R _ _ a, sdiff_sdiff_left]; /-> ⊢ ↑(wD τ.2) / 4 ^ 8 * ↑(NT (R \ (U ⊔ cells x τ))) ≤ ↑(wD τ.2) / 4 ^ 8 * ↑(NT (R \ (U ∪ cells x τ))) -/ rfl
  --> ⊢ (∑ τ ∈ DF x with cells x τ ⊆ R \ U, ∑ c ∈ cyl (ats (R \ U)) c0, if Ext c x τ.2 then wV (ats R) (ats (R \ U)) c else 0) ≤ MM R U c0
  · rw [sum_comm, MM]; gcongr; rw [sum_ext]; /-> y : Atom → Fin 32;  a✝ : y ∈ cyl (ats (R \ U)) c0  ⊢ (if ∃ τ ∈ {τ ∈ DF x | cells x τ ⊆ R \ U}, Ext y x τ.2 then wV (ats R) (ats (R \ U)) y else 0) ≤ wV (ats R) (ats (R \ U)) y -/ split <;> simp [wV_nonneg]
termination_by #(R \ U)

def sqr (n k : ℤ) := rect (-k) (2*n+k) (-k) (2*n+k)
theorem par_of_val {S} (hv : Val (ats R) c) (hR : ∀ x ∈ S, ∀ y, near y → x + y ∈ R) (U) (hU : Cl U c) :
    Par (fun x => ∃ y ∉ S, Adjacent x y) (S \ U) := by
  obtain h | ⟨x, hx⟩ := (S \ U).eq_empty_or_nonempty
  --> h : S \ U = ∅
  · exact h ▸ .nil
  --> x : Site;  hx : x ∈ S \ U
  obtain ⟨h1, h2⟩ := mem_sdiff.1 hx
  --> h1 : x ∈ S;  h2 : x ∉ U
  obtain ⟨τ, h, he⟩ := tile_ex hv (hR x h1)
  --> τ : List (ℤ × ℤ) × List (((ℤ × ℤ) × Bool) × ℕ);  h : τ ∈ DT (par x);  he : Ext c x τ.2
  obtain ⟨a, b, d⟩ := cells_tet h
  --> a : x ∈ cells x τ;  b : #(cells x τ) = 4;  d : Connected (cells x τ)
  have : #(S \ (U ∪ cells x τ)) < #(S \ U) := card_lt_card ⟨by grind, fun h => by have := h hx; /-> h : S \ U ⊆ S \ (U ∪ cells x τ);  this : x ∈ S \ (U ∪ cells x τ)  ⊢ False -/ grind⟩
  have k y := hU.disj h he h2 (y := y)
  --> k : ∀ y ∈ cells x τ, y ∉ U
  exact ((par_of_val hv hR _ (hU.add h he)).union (.inter d b) (by grind)).cast (by grind)
termination_by #(S \ U)
theorem MM_le (n : ℕ) (U c0) (hU : Cl U c0) (hs : U ⊆ rect 0 (2*n) 0 (2*n)) (h4 : 4 ∣ #U) :
    MM (sqr n 4) U c0 ≤ 32 ^ #(ats (sqr n 4 \ sqr n (-3))) * NT (sqr n 12 \ U) := by
  have nr : ∀ x ∈ rect 0 (2*n) 0 (2*n), ∀ y, near y → x + y ∈ sqr n 4 := by unfold sqr; /-> ⊢ ∀ x ∈ rect 0 (2 * ↑n) 0 (2 * ↑n), ∀ (y : Site), near y → x + y ∈ rect (-4) (2 * ↑n + 4) (-4) (2 * ↑n + 4) -/ geo
  by_cases h : sqr n (-3) ⊆ U
  --> h : sqr (↑n) (-3) ⊆ U
  · by_cases h0 : MM (sqr n 4) U c0 = 0
    --> h0 : MM (sqr (↑n) 4) U c0 = 0
    · rw [h0]; /-> ⊢ 0 ≤ 32 ^ #(ats (sqr (↑n) 4 \ sqr (↑n) (-3))) * ↑(NT (sqr (↑n) 12 \ U)) -/ positivity
    --> h0 : ¬MM (sqr (↑n) 4) U c0 = 0
    obtain ⟨c, hc, h1⟩ := exists_ne_zero_of_sum_ne_zero h0
    --> c : Atom → Fin 32;  hc : c ∈ cyl (ats (sqr (↑n) 4 \ U)) c0
    --> h1 : wV (ats (sqr (↑n) 4)) (ats (sqr (↑n) 4 \ U)) c ≠ 0
    have := ((fill n hs ((par_of_val (ite_ne_right_iff.1 h1).1 nr U (hU.congr hc le_rfl)).mono fun x h ⟨y, a, b⟩ => by
      --> x : Site;  h : x ∈ rect 0 (2 * ↑n) 0 (2 * ↑n) \ U
      --> x✝ : ∃ y ∉ rect 0 (2 * ↑n) 0 (2 * ↑n), Adjacent x y;  y : Site;  a : y ∉ rect 0 (2 * ↑n) 0 (2 * ↑n)
      --> b : Adjacent x y  ⊢ x.1 = 0 ∨ x.2 = 0 ∨ x.1 = 2 * ↑n - 1 ∨ x.2 = 2 * ↑n - 1
      rw [adj_iff] at b; rw [mem_rect] at a; have := mem_rect.1 (mem_sdiff.1 h).1; omega)).close (by
      --> ⊢ 4 ∣ #(rect (-12) (2 * ↑n + 12) (-12) (2 * ↑n + 12) \ U)
      rw [card_sdiff_of_subset (hs.trans (by simp only [subset_iff, sqr]; /-> ⊢ ∀ ⦃x : Site⦄, x ∈ rect 0 (2 * ↑n) 0 (2 * ↑n) → x ∈ rect (-12) (2 * ↑n + 12) (-12) (2 * ↑n + 12) -/ geo))]
      --> ⊢ 4 ∣ #(rect (-12) (2 * ↑n + 12) (-12) (2 * ↑n + 12)) - #U
      exact Nat.dvd_sub (by simp only [rect, card_product, Int.card_Ico]; exact mul_dvd_mul (a := 2) (c := 2) (by omega) (by omega)) h4)).pos
    --> this : 0 < NT (rect (-12) (2 * ↑n + 12) (-12) (2 * ↑n + 12) \ U)
    grw [MM, sum_wV, ← show 1 ≤ NT (sqr n 12 \ U) from this, Nat.cast_one, mul_one, ats, ats]
    --> ⊢ 32 ^ #((sqr (↑n) 4 \ U) ×ˢ univ) ≤ 32 ^ #((sqr (↑n) 4 \ sqr (↑n) (-3)) ×ˢ univ)
    gcongr; /-> ⊢ 1 ≤ 32 -/ simp
  --> h : ¬sqr (↑n) (-3) ⊆ U
  obtain ⟨x, hx, h2⟩ := not_subset.1 h
  --> x : Site;  hx : x ∈ sqr (↑n) (-3);  h2 : x ∉ U
  have n1 : ∀ y, near y → x + y ∈ rect 0 (2*n) 0 (2*n) := by revert hx; unfold sqr; /-> ⊢ x ∈ rect (- -3) (2 * ↑n + -3) (- -3) (2 * ↑n + -3) → ∀ (y : Site), near y → x + y ∈ rect 0 (2 * ↑n) 0 (2 * ↑n) -/ geo
  have s k (h : 0 ≤ k) : rect 0 (2*n) 0 (2*n) ⊆ sqr n k := by rw [subset_iff, sqr]; /-> ⊢ ∀ ⦃x : Site⦄, x ∈ rect 0 (2 * ↑n) 0 (2 * ↑n) → x ∈ rect (-k) (2 * ↑n + k) (-k) (2 * ↑n + k) -/ geo
  have x1 := n1 0 (by decide); rw [add_zero] at x1
  --> x1 : x ∈ rect 0 (2 * ↑n) 0 (2 * ↑n)
  trans ∑ τ ∈ DF x with cells x τ ⊆ sqr n 12 \ U, ∑ c ∈ cyl (ats (sqr n 4 \ U)) c0, if Ext c x τ.2 then wV (ats (sqr n 4)) (ats (sqr n 4 \ U)) c else 0
  --> ⊢ MM (sqr (↑n) 4) U c0 ≤ ∑ τ ∈ DF x with cells x τ ⊆ sqr (↑n) 12 \ U, ∑ c ∈ cyl (ats (sqr (↑n) 4 \ U)) c0, if Ext c x τ.2 then wV (ats (sqr (↑n) 4)) (ats (sqr (↑n) 4 \ U)) c else 0
  · rw [sum_comm, MM]; gcongr with c hc
    --> c : Atom → Fin 32;  hc : c ∈ cyl (ats (sqr (↑n) 4 \ U)) c0
    --> ⊢ … ≤ ∑ x_1 ∈ DF x with cells x x_1 ⊆ sqr (↑n) 12 \ U, if Ext c x x_1.2 then wV (ats (sqr (↑n) 4)) (ats (sqr (↑n) 4 \ U)) c else 0
    by_cases hv : Val (ats (sqr n 4)) c
    swap; /-> hv : ¬Val (ats (sqr (↑n) 4)) c -/ simp [wV, hv]
    --> hv : Val (ats (sqr (↑n) 4)) c
    obtain ⟨τ, h, he⟩ := tile_ex hv (nr x x1)
    --> τ : List (ℤ × ℤ) × List (((ℤ × ℤ) × Bool) × ℕ);  h : τ ∈ DT (par x);  he : Ext c x τ.2
    rw [sum_ext, if_pos ⟨τ, mem_filter.2 ⟨h, fun y hy => mem_sdiff.2 ⟨s _ (by simp) (cells_sub h n1 hy), (hU.congr hc le_rfl).disj h he h2 hy⟩⟩, he⟩]
  --> ⊢ (∑ τ ∈ DF x with cells x τ ⊆ sqr (↑n) 12 \ U, ∑ c ∈ cyl (ats (sqr (↑n) 4 \ U)) c0, if Ext c x τ.2 then wV (ats (sqr (↑n) 4)) (ats (sqr (↑n) 4 \ U)) c else 0) ≤ …
  rw [NT_rec' (mem_sdiff.2 ⟨s _ (by simp) x1, h2⟩), mul_sum]; gcongr with τ h
  --> τ : List Site × List (Atom × ℕ);  h : τ ∈ {τ ∈ DF x | cells x τ ⊆ sqr (↑n) 12 \ U}
  --> ⊢ (∑ c ∈ cyl (ats (sqr (↑n) 4 \ U)) c0, …) ≤ … * (↑(wD τ.2) / 4 ^ 8 * ↑(NT ((sqr (↑n) 12 \ U) \ cells x τ)))
  obtain ⟨h, h3⟩ := mem_filter.1 h
  --> h : τ ∈ DF x;  h3 : cells x τ ⊆ sqr (↑n) 12 \ U
  have d := (subset_sdiff.1 h3).2
  --> d : Disjoint (cells x τ) U
  obtain ⟨c1, a, b, e⟩ := MM_step hU h (subset_sdiff.2 ⟨cells_sub h (nr x x1), d⟩)
  --> c1 : Colr;  a : Cl (U ∪ cells x τ) c1;  b : #(sqr (↑n) 4 \ (U ∪ cells x τ)) < #(sqr (↑n) 4 \ U)
  --> e : (∑ c ∈ cyl (ats (sqr (↑n) 4 \ U)) c0, if Ext c x τ.2 then wV (ats (sqr (↑n) 4)) (ats (sqr (↑n) 4 \ U)) c else 0) = ↑(wD τ.2) / 4 ^ 8 * MM (sqr (↑n) 4) (U ∪ cells x τ) c1
  grw [e, MM_le n _ _ a (union_subset hs (cells_sub h n1)) (by simp [d.symm, cells_tet h, h4]), sdiff_sdiff_left, mul_left_comm]; /-> ⊢ … * (↑(wD τ.2) / 4 ^ 8 * ↑(NT (sqr (↑n) 12 \ (U ∪ cells x τ)))) ≤ 32 ^ #(ats (sqr (↑n) 4 \ sqr (↑n) (-3))) * (↑(wD τ.2) / 4 ^ 8 * ↑(NT (sqr (↑n) 12 \ (U ⊔ cells x τ)))) -/ rfl
termination_by #(sqr n 4 \ U)
end Tet

end
end

section -- T.Comb


/-! The entropy against free boxes of the vertex model. -/
noncomputable section
namespace Tet
open Finset Problem Real Filter
theorem QQ_pos (R) : 0 ≤ QQ R := sum_nonneg fun _ _ => wV_nonneg ..
open Classical in
theorem QQ_emb {κ : Type} [Fintype κ] [DecidableEq κ] {e : κ → Atom} {R : Finset Atom} (he : e.Injective)
    (hs : ∀ i, i ∈ R ↔ ∃ k, e k = i) (c0) : ∑ c ∈ cyl R c0, wV R R c = ∑ γ : κ → Fin 32,
    @ite _ (∀ a b, ∀ j < 5, tgt 0 (e a) j = e b → act (γ a) j → alw (γ a) j (γ b)) (dec _) (∏ a, wc (γ a)) 0 := by
  rw [← sum_cyl_emb (σ := c0) he hs]; perm 0
  --> x✝ : x✝¹ ∈ cyl R c0
  --> ⊢ wV R R x✝¹ = if ∀ (a b : κ), ∀ j < 5, tgt 0 (e a) j = e b → act (↑((x✝¹ ∘ e) a)) j → alw (↑((x✝¹ ∘ e) a)) j ↑((x✝¹ ∘ e) b) then ∏ a, wc ↑((x✝¹ ∘ e) a) else 0
  obtain rfl : R = univ.image e := by ext; /-> a✝ : Atom  ⊢ a✝ ∈ R ↔ a✝ ∈ image e univ -/ simp [hs]
  --> ⊢ wV (image e univ) (image e univ) x✝¹ = …
  refine @if_congr _ _ _ (_) (_) _ _ _ _ ?_ (prod_image he.injOn) rfl
  --> ⊢ Val (image e univ) x✝¹ ↔ …
  simp only [Val, forall_mem_image, mem_univ, true_imp_iff]; simp only [hs]
  --> ⊢ (∀ ⦃x : κ⦄, ∀ j < 5, act (↑(x✝¹ (e x))) j → (∃ k, e k = tgt 0 (e x) j) → alw (↑(x✝¹ (e x))) j ↑(x✝¹ (tgt 0 (e x) j))) ↔ …
  exact forall_congr' fun a => ⟨fun h b j hj e h1 => by simpa only [e] using! h j hj h1 ⟨b, e.symm⟩, fun h j hj h1 ⟨b, e⟩ => e ▸ h b j hj e.symm h1⟩
theorem QQ_sh {x} (hx : par x = 0) (R c0) : QQ (R.image (sh x)) = ∑ c ∈ cyl R c0, wV R R c := by
  rw [QQ, QQ_emb (κ := R) Subtype.val_injective (R := R) (by simp [-Prod.forall, -Prod.exists]),
    QQ_emb (κ := R) ((@sh_inj x).comp Subtype.val_injective) (by simp [-Prod.forall, -Prod.exists])]
  --> ⊢ (∑ γ, if ∀ (a b : ↥R), ∀ j < 5, tgt 0 ((sh x ∘ Subtype.val) a) j = (sh x ∘ Subtype.val) b → act (↑(γ a)) j → alw (↑(γ a)) j ↑(γ b) then ∏ a, wc ↑(γ a) else 0) = ∑ γ, if ∀ (a b : ↥R), ∀ j < 5, tgt 0 (↑a) j = ↑b → act (↑(γ a)) j → alw (↑(γ a)) j ↑(γ b) then ∏ a, wc ↑(γ a) else 0
  simp only [Function.comp, tgt_sh, hx, sh_inj.eq_iff]; /-> ⊢ (∑ x, if ∀ (a b : ↥R), ∀ j < 5, tgt 0 (↑a) j = ↑b → act (↑(x a)) j → alw (↑(x a)) j ↑(x b) then ∏ a, wc ↑(x a) else 0) = … -/ congr!
theorem QQ_union {R S} (h : Disjoint R S) : QQ (R ∪ S) ≤ QQ R * QQ S := by
  rw [QQ, sum_cyl_union h, QQ, sum_mul]; refine sum_le_sum fun c _ => ?_
  --> c : Atom → Fin 32;  x✝ : c ∈ cyl R 0  ⊢ ∑ τ ∈ cyl S c, wV (R ∪ S) (R ∪ S) τ ≤ wV R R c * QQ S
  rw [QQ, ← QQ_sh (x := 0) rfl, QQ_sh rfl S c, mul_sum]; gcongr with d hd
  --> d : Atom → Fin 32;  hd : d ∈ cyl S c  ⊢ wV (R ∪ S) (R ∪ S) d ≤ wV R R c * wV S S d
  have e a (ha : a ∈ R) := mem_cyl.1 hd a (disjoint_left.1 h ha)
  --> e : ∀ a ∈ R, d a = c a
  rw [wV]; split_ifs with hv
  --> hv : Val (R ∪ S) d  ⊢ ∏ h ∈ R ∪ S, wc ↑(d h) ≤ wV R R c * wV S S d
  · rw [wV, wV, if_pos, if_pos, prod_union h]
    --> ⊢ (∏ x ∈ R, wc ↑(d x)) * ∏ x ∈ S, wc ↑(d x) ≤ (∏ h ∈ R, wc ↑(c h)) * ∏ h ∈ S, wc ↑(d h)
    · simp +contextual only [e, le_rfl]
    --> ⊢ Val S d
    · exact fun a ha j hj h1 h2 => hv a (by simp [ha]) j hj h1 (by simp [h2])
    --> ⊢ Val R c
    · exact fun a ha j hj h1 h2 => e _ ha ▸ e _ h2 ▸ hv a (by simp [ha]) j hj (e _ ha ▸ h1) (by simp [h2])
  --> hv : ¬Val (R ∪ S) d  ⊢ 0 ≤ wV R R c * wV S S d
  exact mul_nonneg (wV_nonneg ..) (wV_nonneg ..)
theorem QQ_cover {R R0 B : Finset Atom} {a : ℝ} (ha : 0 ≤ a) (hB : QQ B ≤ exp a ^ #B) (f : Atom → Site)
    (hf : ∀ h, par (f h) = 0 ∧ ∀ g, f g = f h ↔ sh (-f h) g ∈ B) (h0 : ∀ h ∈ R0, ∀ g x, sh x h ∈ B → sh x g ∈ B → g ∈ R) :
    QQ R ≤ exp (a * #R + 31 * (#R - #R0)) := by
  have h1 h hh g (e : f g = f h) := h0 h hh g _ (((hf h).2 h).1 rfl) (((hf h).2 g).1 e)
  --> h1 : ∀ h ∈ R0, ∀ (g : Atom), f g = f h → g ∈ R
  have (J : Finset Site) : QQ {h ∈ R | f h ∈ J} ≤ ∏ h ∈ R with f h ∈ J, exp (a + if h ∈ R0 then 0 else 31) := by
    induction J using Finset.induction with
    --> ⊢ QQ ({h ∈ R | f h ∈ ∅}) ≤ ∏ h ∈ R with f h ∈ ∅, rexp (a + if h ∈ R0 then 0 else 31)
    | empty => simpa [QQ] using! sum_wV ∅ ∅ 0
    | insert x J hx ih =>
      --> x : Site;  hx : x ∉ J
      --> ih : QQ ({h ∈ R | f h ∈ J}) ≤ ∏ h ∈ R with f h ∈ J, rexp (a + if h ∈ R0 then 0 else 31)
      --> ⊢ QQ ({h ∈ R | f h ∈ insert x J}) ≤ ∏ h ∈ R with f h ∈ insert x J, rexp (a + if h ∈ R0 then 0 else 31)
      have d : Disjoint {h ∈ R | f h = x} {h ∈ R | f h ∈ J} := disjoint_filter.2 fun _ _ h => h ▸ hx
      simp only [mem_insert, filter_or]; grw [QQ_union d, prod_union d]
      --> ⊢ QQ ({h ∈ R | f h = x}) * QQ ({h ∈ R | f h ∈ J}) ≤ (∏ x ∈ R with f x = x, rexp (a + if x ∈ R0 then 0 else 31)) * ∏ x ∈ R with f x ∈ J, rexp (a + if x ∈ R0 then 0 else 31)
      refine mul_le_mul ?_ ih (QQ_pos _) (by positivity)
      --> ⊢ QQ ({h ∈ R | f h = x}) ≤ ∏ x ∈ R with f x = x, rexp (a + if x ∈ R0 then 0 else 31)
      by_cases h : ∃ h ∈ R0, f h = x
      --> h : ∃ h ∈ R0, f h = x
      · obtain ⟨h, hh, rfl⟩ := h
        --> h : Atom;  hh : h ∈ R0;  hx : f h ∉ J;  d : Disjoint ({h_1 ∈ R | f h_1 = f h}) ({h ∈ R | f h ∈ J})
        --> ⊢ QQ ({h_1 ∈ R | f h_1 = f h}) ≤ ∏ x ∈ R with f x = f h, rexp (a + if x ∈ R0 then 0 else 31)
        have : {g ∈ R | f g = f h} = B.image (sh (f h)) := by
          ext g; rw [mem_filter, and_iff_right_of_imp (h1 h hh g), (hf h).2, ← (@sh_inj (f h)).mem_finset_image]; /-> g : Atom  ⊢ sh (f h) (sh (-f h) g) ∈ image (sh (f h)) B ↔ g ∈ image (sh (f h)) B -/ simp only [sh, add_neg_cancel_left]
        grw [this, QQ_sh (hf h).1 _ 0, ← QQ, hB, prod_image sh_inj.injOn, ← prod_const]; gcongr; /-> _x : Atom;  a✝ : _x ∈ B  ⊢ a ≤ a + if sh (f h) _x ∈ R0 then 0 else 31 -/ split <;> simp
      --> h : ¬∃ h ∈ R0, f h = x
      · grw [QQ, sum_wV, ← prod_const]; gcongr with g hg
        --> g : Atom;  hg : g ∈ {h ∈ R | f h = x}  ⊢ 32 ≤ rexp (a + if g ∈ R0 then 0 else 31)
        grw [if_neg fun e => h ⟨g, e, (mem_filter.1 hg).2⟩, ← add_one_le_exp]; /-> ⊢ 32 ≤ a + 31 + 1 -/ linarith
  have s : R0 ⊆ R := fun h hh => h1 h hh h rfl
  have := this (R.image f); rw [filter_true_of_mem fun _ => mem_image_of_mem f, ← exp_sum] at this
  --> this : QQ R ≤ rexp (∑ x ∈ R, (a + if x ∈ R0 then 0 else 31))
  simpa [sum_add_distrib, sum_ite, filter_notMem_eq_sdiff, cast_card_sdiff s, mul_comm] using this

def leg (v : Site × Fin 4) : Atom := ((v.1.1 - v.1.2 + v.2.1/2, v.1.1 + v.1.2 + (v.2.1+1)%4/2), 2 ≤ v.2.1)
def vx (h : Atom) : Site := ((h.1.1+h.1.2 - h.2.toNat)/2, (h.1.2-h.1.1 + h.2.toNat)/2)
theorem vx_leg (v i) : vx (leg (v,i)) = v := by fin_cases i <;> simp [vx, leg, Prod.ext_iff] <;> omega
theorem leg_inj : leg.Injective := fun (v,i) (w,j) h => by
  --> ⊢ (v, i) = (w, j)
  obtain rfl : v = w := by simpa [vx_leg] using congrArg vx h
  --> ⊢ (v, i) = (v, j)
  fin_cases i <;> fin_cases j <;> simp [leg] at h ⊢
theorem leg_vx (h) : ∃ i, leg (vx h,i) = h := by
  obtain ⟨⟨x, y⟩, _ | _⟩ := h <;> simp [Fin.exists_fin_succ, leg, vx] <;> omega
def dia (R : Finset Site) := (R ×ˢ univ).image leg
@[simp] theorem mem_dia {R h} : h ∈ dia R ↔ vx h ∈ R := by
  obtain ⟨i, e⟩ := leg_vx h; nth_rw 1 [← e, dia, leg_inj.mem_finset_image]; /-> i : Fin 4;  e : leg (vx h, i) = h  ⊢ (vx h, i) ∈ R ×ˢ univ ↔ vx h ∈ R -/ simp
theorem card_dia (R) : #(dia R) = #R * 4 := by simp [dia, card_image_of_injective _ leg_inj]
theorem card_ats (R) : #(ats R) = #R * 2 := by simp [ats]
theorem card_rect (a b c d) : (#(rect a b c d) : ℝ) = max (b-a : ℝ) 0 * max (d-c : ℝ) 0 := by
  rw [← Int.cast_natCast]; /-> ⊢ ↑↑(#(rect a b c d)) = max (↑b - ↑a) 0 * max (↑d - ↑c) 0 -/ simp [rect, -Int.cast_natCast]
theorem tgt_leg (v) (i j : Fin 4) : tgt 0 (leg (v,i)) j = leg (v,i+j) := by
  have : ((0:ℕ) + (leg (v,i)).1.1 + (leg (v,i)).1.2) % 2 = i.1 % 2 := by fin_cases i <;> simp [leg] <;> omega
  simp only [tgt, this]; fin_cases i <;> fin_cases j <;> simp [leg]
theorem tgt_four (v w i j) : tgt 0 (leg (v,i)) 4 = leg (w,j) ↔ j = i+2 ∧ ![v = w+(1,0), w = v+(0,1), w = v+(1,0), v = w+(0,1)] i := by
  fin_cases i <;> fin_cases j <;> simp [leg, tgt, Prod.ext_iff] <;> omega
def st6 (k : Fin 32) : Le := ⟨stN k, Nat.mod_lt _ (by simp)⟩
def wX (γ : Fin 4 → Fin 32) : ℝ := if ∀ i j : Fin 4, act (γ i) j → alw (γ i) j (γ (i+j)) then ∏ i, wc (γ i) else 0
def IsT (t : Ten) := Rep univ univ t wX (fun γ => pI (st6 (γ 0))) (fun γ => pP (st6 (γ 2))) (fun γ => pP (pI (st6 (γ 3)))) (fun γ => st6 (γ 1))
theorem fin_next {n} (p : Fin (n+1) → Fin (n+1) → Prop) : (∀ i : Fin n, p i.castSucc i.succ) ↔ ∀ i j, (j.1 : ℤ) = i.1+1 → p i j :=
  ⟨fun h i j e => by convert h ⟨i, by omega⟩ <;> ext <;> simp; omega, fun h i => h _ _ rfl⟩
set_option synthInstance.maxSize 2000 in
theorem IsT.eq {t} (h : IsT t) (n m : ℕ) : QQ (dia (rect 0 (n+1) 0 (m+1))) = Zf t (n+1) (m+1) := by
  have := (Rep.chain h n).chain m fun _ _ _ _ => 1
  --> this : ∑ x, cw (cw wX (fun γ => pI (st6 (γ 0))) fun γ => pP (st6 (γ 2))) (fun x => List.ofFn fun i => pP (pI (st6 (x i 3)))) (fun x => List.ofFn fun i => st6 (x i 1)) x * 1 = ∑ k ∈ words (n + 1), ∑ l ∈ words (n + 1), ∑ i ∈ words (m + 1), ∑ j ∈ words (m + 1), (fun k l i j => chain (words (n + 1)) (fun k l i j => chain univ t i j k l) i j k l) i j k l * 1
  simp only [mul_one] at this
  --> this : ∑ x, … = ∑ x ∈ words (n + 1), ∑ x_1 ∈ words (n + 1), ∑ x_2 ∈ words (m + 1), ∑ x_3 ∈ words (m + 1), chain (words (n + 1)) … x x_1 x_2 x_3
  refine Eq.trans ?_ this; clear this h
  --> ⊢ … = ∑ x, cw (cw wX (fun γ => pI (st6 (γ 0))) fun γ => pP (st6 (γ 2))) (fun x => List.ofFn fun i => pP (pI (st6 (x i 3)))) (fun x => List.ofFn fun i => st6 (x i 1)) x
  rw [QQ, QQ_emb (e := fun x : Fin (m+1) × Fin (n+1) × Fin 4 => leg ((x.2.1.1, x.1.1), x.2.2))]
  rotate_left
  --> ⊢ Function.Injective fun x => leg ((↑↑x.2.1, ↑↑x.1), x.2.2)
  · intro a b h; have := leg_inj h; simp [Prod.ext_iff] at this ⊢; /-> a b : Fin (m + 1) × Fin (n + 1) × Fin 4;  h : (fun x => leg ((↑↑x.2.1, ↑↑x.1), x.2.2)) a = (fun x => leg ((↑↑x.2.1, ↑↑x.1), x.2.2)) b;  this : (↑a.2.1 = ↑b.2.1 ∧ ↑a.1 = ↑b.1) ∧ a.2.2 = b.2.2  ⊢ a.1 = b.1 ∧ a.2.1 = b.2.1 ∧ a.2.2 = b.2.2 -/ omega
  --> ⊢ ∀ (i : Atom), i ∈ dia (rect 0 (↑n + 1) 0 (↑m + 1)) ↔ ∃ k, leg ((↑↑k.2.1, ↑↑k.1), k.2.2) = i
  · refine fun h => ⟨fun e => ?_, by rintro ⟨k, rfl⟩; simp [vx_leg]; /-> k : Fin (m + 1) × Fin (n + 1) × Fin 4  ⊢ ↑k.2.1 ≤ n ∧ ↑k.1 ≤ m -/ omega⟩
    --> h : Atom;  e : h ∈ dia (rect 0 (↑n + 1) 0 (↑m + 1))  ⊢ ∃ k, leg ((↑↑k.2.1, ↑↑k.1), k.2.2) = h
    obtain ⟨i, hi⟩ := leg_vx h; simp at e
    --> i : Fin 4;  hi : leg (vx h, i) = h;  e : (0 ≤ (vx h).1 ∧ (vx h).1 ≤ ↑n) ∧ 0 ≤ (vx h).2 ∧ (vx h).2 ≤ ↑m
    exact ⟨(⟨(vx h).2.toNat, by omega⟩, ⟨(vx h).1.toNat, by omega⟩, i), by simp [e, hi]⟩
  --> ⊢ (∑ γ, if ∀ (a b : Fin (m + 1) × Fin (n + 1) × Fin 4), ∀ j < 5, tgt 0 (leg ((↑↑a.2.1, ↑↑a.1), a.2.2)) j = leg ((↑↑b.2.1, ↑↑b.1), b.2.2) → act (↑(γ a)) j → alw (↑(γ a)) j ↑(γ b) then ∏ a, wc ↑(γ a) else 0) = …
  refine Fintype.sum_equiv ⟨fun γ y x i => γ (y,x,i), fun γ p => γ p.1 p.2.1 p.2.2, fun _ => rfl, fun _ => rfl⟩ _ _ fun γ => ?_
  --> γ : Fin (m + 1) × Fin (n + 1) × Fin 4 → Fin 32
  --> ⊢ (if … then ∏ a, wc ↑(γ a) else 0) = cw … … … ({ toFun := fun γ y x i => γ (y, x, i), invFun := fun γ p => γ p.1 p.2.1 p.2.2, left_inv := ⋯, right_inv := ⋯ } γ)
  simp only [cw, wX, Equiv.coe_fn_mk, Fintype.prod_ite_zero, ← ite_and, Fintype.prod_prod_type]
  have pz (p : Fin (m+1) → Prop) {d : ∀ i, Decidable (p i)} (f : _ → ℝ) : ∏ i, @ite _ (p i) (d i) (f i) 0 = @ite _ (∀ i, p i) (Classical.dec _) (∏ i, f i) 0 := by
    rw [Fintype.prod_ite_zero]; /-> ⊢ (if ∀ (i : Fin (m + 1)), p i then ∏ i, f i else 0) = if ∀ (i : Fin (m + 1)), p i then ∏ i, f i else 0 -/ congr!
  --> pz : ∀ (p : Fin (m + 1) → Prop) {d : (i : Fin (m + 1)) → Decidable (p i)} (f : Fin (m + 1) → ℝ), (∏ i, if p i then f i else 0) = if ∀ (i : Fin (m + 1)), p i then ∏ i, f i else 0
  --> ⊢ (long)
  refine Eq.trans ?_ (congrArg (ite _ · 0) (pz _ _)).symm
  rw [← @ite_and _ _ _ (_) _ _ (_)]; refine @if_congr _ _ _ (_) (_) _ _ _ _ ?_ rfl rfl
  --> ⊢ (∀ (a b : Fin (m + 1) × Fin (n + 1) × Fin 4), …) ↔ (∀ (i : Fin m), (List.ofFn fun i_1 => st6 (γ (i.castSucc, i_1, 1))) = List.ofFn fun i_1 => pP (pI (st6 (γ (i.succ, i_1, 3))))) ∧ ∀ (i : Fin (m + 1)), (∀ (i_1 : Fin n), pP (st6 (γ (i, i_1.castSucc, 2))) = pI (st6 (γ (i, i_1.succ, 0)))) ∧ ∀ (i_1 : Fin (n + 1)) (i_2 j : Fin 4), act ↑(γ (i, i_1, i_2)) ↑j → alw ↑(γ (i, i_1, i_2)) ↑j ↑(γ (i, i_1, i_2 + j))
  have e : ∀ a b, (pP a = pI b ↔ a.1 + b.1 = 5) ∧ (a = pP (pI b) ↔ a.1 + b.1 = 5) := by decide
  simp only [List.ofFn_inj, funext_iff, e, st6, Nat.forall_lt_succ_right (n := 4)]
  simp only [Nat.forall_lt_iff_fin, tgt_leg, tgt_four, leg_inj.eq_iff, Prod.forall, Prod.mk_add_mk, Prod.mk.injEq, add_zero, Nat.cast_inj, Fin.val_inj,
    fin_next fun y z => ∀ x, stN (γ (y,x,1)) + stN (γ (z,x,3)) = 5, fun y => fin_next fun x z => stN (γ (y,x,2)) + stN (γ (y,z,0)) = 5]
  refine ⟨fun h => ⟨fun y z e x => (h y x 1 z x 3).2 ⟨rfl, rfl, e⟩ (.inl rfl), fun y => ⟨fun x z e => (h y x 2 y z 0).2 ⟨rfl, e, rfl⟩ (.inl rfl),
    fun x i j => (h y x i y x _).1 j (by simp)⟩⟩, fun ⟨a, b⟩ y x i z w k => ⟨by rintro j ⟨⟨rfl, rfl⟩, rfl⟩; apply (b _).2, ?_⟩⟩
  --> x✝ : (∀ (i j : Fin (m + 1)), ↑↑j = ↑↑i + 1 → ∀ (x : Fin (n + 1)), stN ↑(γ (i, x, 1)) + stN ↑(γ (j, x, 3)) = 5) ∧ ∀ (i : Fin (m + 1)), (∀ (i_1 j : Fin (n + 1)), ↑↑j = ↑↑i_1 + 1 → stN ↑(γ (i, i_1, 2)) + stN ↑(γ (i, j, 0)) = 5) ∧ ∀ (i_1 : Fin (n + 1)) (i_2 j : Fin 4), act ↑(γ (i, i_1, i_2)) ↑j → alw ↑(γ (i, i_1, i_2)) ↑j ↑(γ (i, i_1, i_2 + j))
  --> y : Fin (m + 1);  x : Fin (n + 1);  i : Fin 4;  z : Fin (m + 1);  w : Fin (n + 1);  k : Fin 4
  --> a : ∀ (i j : Fin (m + 1)), ↑↑j = ↑↑i + 1 → ∀ (x : Fin (n + 1)), stN ↑(γ (i, x, 1)) + stN ↑(γ (j, x, 3)) = 5
  --> b : ∀ (i : Fin (m + 1)), (∀ (i_1 j : Fin (n + 1)), ↑↑j = ↑↑i_1 + 1 → stN ↑(γ (i, i_1, 2)) + stN ↑(γ (i, j, 0)) = 5) ∧ ∀ (i_1 : Fin (n + 1)) (i_2 j : Fin 4), act ↑(γ (i, i_1, i_2)) ↑j → alw ↑(γ (i, i_1, i_2)) ↑j ↑(γ (i, i_1, i_2 + j))
  --> ⊢ k = i + 2 ∧ ![↑↑x = ↑↑w + 1 ∧ y = z, w = x ∧ ↑↑z = ↑↑y + 1, ↑↑w = ↑↑x + 1 ∧ z = y, x = w ∧ ↑↑y = ↑↑z + 1] i → act (↑(γ (y, x, i))) 4 → alw (↑(γ (y, x, i))) 4 ↑(γ (z, w, k))
  replace b y := (b y).1
  --> b : ∀ (y : Fin (m + 1)) (i j : Fin (n + 1)), ↑↑j = ↑↑i + 1 → stN ↑(γ (y, i, 2)) + stN ↑(γ (y, j, 0)) = 5
  rintro ⟨rfl, h⟩ -; fin_cases i
  --> h : ![↑↑x = ↑↑w + 1 ∧ y = z, w = x ∧ ↑↑z = ↑↑y + 1, ↑↑w = ↑↑x + 1 ∧ z = y, x = w ∧ ↑↑y = ↑↑z + 1] ((fun i => i) ⟨0, ⋯⟩)
  --> ⊢ alw (↑(γ (y, x, (fun i => i) ⟨0, ⋯⟩))) 4 ↑(γ (z, w, (fun i => i) ⟨0, ⋯⟩ + 2))
  exacts [h.2 ▸ (add_comm ..).trans (b _ _ _ h.1), h.1 ▸ a _ _ h.2 _, h.2 ▸ b _ _ _ h.1, h.1 ▸ (add_comm ..).trans (a _ _ h.2 _)]

theorem count_le (n : ℕ) : count n ≤ QQ (ats (rect 0 n 0 n)) := by
  simpa [MM] using! MM_ge (rect 0 n 0 n) ∅ 0 (by simp [Cl])
theorem le_count (n : ℕ) : QQ (ats (sqr (n+3) 4)) ≤ exp (5000*(n+15)) * count (2*(n+15)) := by
  have h := MM_le (n+3) ∅ 0 (by simp [Cl]) (by simp) (by simp)
  --> h : MM (sqr (↑(n + 3)) 4) ∅ 0 ≤ 32 ^ #(ats (sqr (↑(n + 3)) 4 \ sqr (↑(n + 3)) (-3))) * ↑(NT (sqr (↑(n + 3)) 12 \ ∅))
  simp only [MM, sdiff_empty] at h
  --> h : ∑ x ∈ cyl (ats (sqr (↑(n + 3)) 4)) 0, wV (ats (sqr (↑(n + 3)) 4)) (ats (sqr (↑(n + 3)) 4)) x ≤ … * ↑(NT (sqr (↑(n + 3)) 12))
  refine h.trans (mul_le_mul ?_ ?_ (by simp) (by positivity))
  --> ⊢ 32 ^ #(ats (sqr (↑(n + 3)) 4 \ sqr (↑(n + 3)) (-3))) ≤ rexp (5000 * (↑n + 15))
  · grw [show 32 ≤ exp 31 by linarith [add_one_le_exp 31], ← exp_nat_mul, card_ats, Nat.cast_mul, cast_card_sdiff (by simp only [subset_iff, sqr, mem_rect]; /-> ⊢ ∀ ⦃x : Site⦄, (- -3 ≤ x.1 ∧ x.1 < 2 * ↑(n + 3) + -3) ∧ - -3 ≤ x.2 ∧ x.2 < 2 * ↑(n + 3) + -3 → (-4 ≤ x.1 ∧ x.1 < 2 * ↑(n + 3) + 4) ∧ -4 ≤ x.2 ∧ x.2 < 2 * ↑(n + 3) + 4 -/ omega)]
    --> ⊢ rexp ((↑(#(sqr (↑(n + 3)) 4)) - ↑(#(sqr (↑(n + 3)) (-3)))) * ↑2 * 31) ≤ rexp (5000 * (↑n + 15))
    simp [card_ats, sqr, card_rect]; rw [max_eq_left (by positivity), max_eq_left (by linarith)]; /-> ⊢ ((2 * (↑n + 3) + 4 + 4) * (2 * (↑n + 3) + 4 + 4) - (2 * (↑n + 3) + -3 - 3) * (2 * (↑n + 3) + -3 - 3)) * 2 * 31 ≤ 5000 * (↑n + 15) -/ nlinarith
  --> ⊢ ↑(NT (sqr (↑(n + 3)) 12)) ≤ ↑(count (2 * (n + 15)))
  refine Nat.cast_le.2 ((NT_image (f := (· + (12,12))) (by geo) (add_left_injective _)).trans_eq (congrArg NT ?_))
  --> ⊢ image (fun x => x + (12, 12)) (sqr (↑(n + 3)) 12) = square (2 * (n + 15))
  ext; simp [sqr, square]; /-> a✝ : Site  ⊢ (0 ≤ a✝.1 ∧ a✝.1 < 2 * (↑n + 3) + 12 + 12) ∧ 0 ≤ a✝.2 ∧ a✝.2 < 2 * (↑n + 3) + 12 + 12 ↔ (0 ≤ a✝.1 ∧ a✝.1 < 2 * (↑n + 15)) ∧ 0 ≤ a✝.2 ∧ a✝.2 < 2 * (↑n + 15) -/ omega
theorem ev_le {a : ℝ} (C : ℝ) (h : ∀ᶠ n : ℕ in atTop, count n ≤ exp (a*n^2 + C*n)) (h0 : 0 ≤ a) {b} (hb : a < b) :
    ∀ᶠ n : ℕ in atTop, log (count (2*n)) / (2*n)^2 ≤ b := by
  suffices ∀ᶠ n : ℕ in atTop, log (count n) / n^2 ≤ b from mod_cast (tendsto_id.const_mul_atTop' two_pos).eventually this
  filter_upwards [h, tendsto_natCast_atTop_atTop.eventually_ge_atTop (C/(b-a))] with n h h1
  --> n : ℕ;  h : ↑(count n) ≤ rexp (a * ↑n ^ 2 + C * ↑n);  h1 : C / (b - a) ≤ ↑n
  refine div_le_of_le_mul₀ (by simp) (by linarith) ?_
  --> ⊢ log ↑(count n) ≤ b * ↑n ^ 2
  obtain e | e := (count n).eq_zero_or_pos
  --> e : count n = 0
  · simp [e]; /-> ⊢ 0 ≤ b * ↑n ^ 2 -/ nlinarith
  --> e : count n > 0
  rw [div_le_iff₀ (by linarith)] at h1
  --> h1 : C ≤ ↑n * (b - a)
  grw [h, log_exp, h1]; /-> ⊢ a * ↑n ^ 2 + ↑n * (b - a) * ↑n ≤ b * ↑n ^ 2 -/ linarith
theorem IsT.upper {t} (h : IsT t) {a} (ha : 0 ≤ a) (n m : ℕ) (hz : Zf t (n+1) (m+1) ≤ exp (2*a*(n+1)*(m+1))) : value ≤ a := by
  refine le_of_forall_gt_imp_ge_of_dense fun b hb => limsup_le_of_le (isCoboundedUnder_le_of_le _ (x := 0) fun _ => by positivity)
    (ev_le (250*(n+m+3)) ?_ ha hb)
  --> b : ℝ;  hb : a < b
  --> ⊢ ∀ᶠ (n_1 : ℕ) in atTop, ↑(count n_1) ≤ rexp (a * ↑n_1 ^ 2 + 250 * (↑n + ↑m + 3) * ↑n_1)
  filter_upwards [tendsto_natCast_atTop_atTop.eventually_ge_atTop (2*(n+m+3) : ℝ)] with L hL
  --> L : ℕ;  hL : 2 * (↑n + ↑m + 3) ≤ ↑L  ⊢ ↑(count L) ≤ rexp (a * ↑L ^ 2 + 250 * (↑n + ↑m + 3) * ↑L)
  have k (n : ℕ) (x y : ℤ) : x/(n+1)*(n+1) = y/(n+1)*(n+1) ↔ _ := (mul_left_inj' (by omega)).trans (Int.ediv_eq_iff_of_pos (by omega))
  --> k : ∀ (n : ℕ) (x y : ℤ), x / (↑n + 1) * (↑n + 1) = y / (↑n + 1) * (↑n + 1) ↔ y / (↑n + 1) * (↑n + 1) ≤ x ∧ x < y / (↑n + 1) * (↑n + 1) + (↑n + 1)
  grw [count_le, QQ_cover (a := a/2) (B := dia (rect 0 (n+1) 0 (m+1))) (R0 := ats (rect (n+m+3) (L-(n+m+3)) (n+m+3) (L-(n+m+3))))
    (by linarith) _ (fun h => (leg (((vx h).1/(n+1)*(n+1), (vx h).2/(m+1)*(m+1)), 0)).1)]
  --> ⊢ rexp (a / 2 * ↑(#(ats (rect 0 (↑L) 0 ↑L))) + 31 * (↑(#(ats (rect 0 (↑L) 0 ↑L))) - ↑(#(ats (rect (↑n + ↑m + 3) (↑L - (↑n + ↑m + 3)) (↑n + ↑m + 3) (↑L - (↑n + ↑m + 3))))))) ≤ …
  · simp [card_ats, card_rect]; rw [max_eq_left (by linarith)]; /-> ⊢ a / 2 * (↑L * ↑L * 2) + 31 * (↑L * ↑L * 2 - (↑L - (↑n + ↑m + 3) - (↑n + ↑m + 3)) * (↑L - (↑n + ↑m + 3) - (↑n + ↑m + 3)) * 2) ≤ a * ↑L ^ 2 + 250 * (↑n + ↑m + 3) * ↑L -/ nlinarith [show (0:ℝ) < n+m+3 by positivity]
  --> ⊢ ∀ (h : Atom), par (leg (((vx h).1 / (↑n + 1) * (↑n + 1), (vx h).2 / (↑m + 1) * (↑m + 1)), 0)).1 = 0 ∧ ∀ (g : Atom), (leg (((vx g).1 / (↑n + 1) * (↑n + 1), (vx g).2 / (↑m + 1) * (↑m + 1)), 0)).1 = (leg (((vx h).1 / (↑n + 1) * (↑n + 1), (vx h).2 / (↑m + 1) * (↑m + 1)), 0)).1 ↔ sh (-(leg (((vx h).1 / (↑n + 1) * (↑n + 1), (vx h).2 / (↑m + 1) * (↑m + 1)), 0)).1) g ∈ dia (rect 0 (↑n + 1) 0 (↑m + 1))
  · refine fun h => ⟨by simp [par, leg]; omega, fun g => ?_⟩
    --> h g : Atom
    have h1 := k n (vx g).1 (vx h).1; have h2 := k m (vx g).2 (vx h).2
    --> h1 : (vx g).1 / (↑n + 1) * (↑n + 1) = (vx h).1 / (↑n + 1) * (↑n + 1) ↔ (vx h).1 / (↑n + 1) * (↑n + 1) ≤ (vx g).1 ∧ (vx g).1 < (vx h).1 / (↑n + 1) * (↑n + 1) + (↑n + 1)
    --> h2 : (vx g).2 / (↑m + 1) * (↑m + 1) = (vx h).2 / (↑m + 1) * (↑m + 1) ↔ (vx h).2 / (↑m + 1) * (↑m + 1) ≤ (vx g).2 ∧ (vx g).2 < (vx h).2 / (↑m + 1) * (↑m + 1) + (↑m + 1)
    simp [leg, vx, sh, -mul_eq_mul_right_iff] at h1 h2 ⊢; omega
  --> ⊢ ∀ h ∈ ats (rect (↑n + ↑m + 3) (↑L - (↑n + ↑m + 3)) (↑n + ↑m + 3) (↑L - (↑n + ↑m + 3))), ∀ (g : Atom) (x : Site), sh x h ∈ dia (rect 0 (↑n + 1) 0 (↑m + 1)) → sh x g ∈ dia (rect 0 (↑n + 1) 0 (↑m + 1)) → g ∈ ats (rect 0 (↑L) 0 ↑L)
  · simp only [mem_ats, mem_dia, mem_rect, vx, sh, Prod.fst_add, Prod.snd_add]; intro h _ g; have := h.2.toNat_le; have := g.2.toNat_le; /-> h : Atom;  a✝ : (↑n + ↑m + 3 ≤ h.1.1 ∧ h.1.1 < ↑L - (↑n + ↑m + 3)) ∧ ↑n + ↑m + 3 ≤ h.1.2 ∧ h.1.2 < ↑L - (↑n + ↑m + 3);  g : Atom;  this✝ : h.2.toNat ≤ 1;  this : g.2.toNat ≤ 1  ⊢ (long) -/ omega
  --> ⊢ QQ (dia (rect 0 (↑n + 1) 0 (↑m + 1))) ≤ rexp (a / 2) ^ #(dia (rect 0 (↑n + 1) 0 (↑m + 1)))
  · grw [h.eq, hz, ← exp_nat_mul]; simp [card_dia, card_rect, add_nonneg]; /-> ⊢ 2 * a * (↑n + 1) * (↑m + 1) ≤ (↑n + 1) * (↑m + 1) * 4 * (a / 2) -/ linarith
theorem IsT.lower {t} (h : IsT t) {a} (ha : 0 < a) (hv : value < a) :
    ∃ K : ℝ, ∀ n m : ℕ, K ≤ n → K ≤ m → Zf t n m ≤ exp (2*a*n*m + 124*K*(n+m)) := by
  obtain ⟨b, hb, ba⟩ := exists_between (max_lt ha hv); simp at hb
  --> b : ℝ;  ba : b < a;  hb : 0 < b ∧ value < b
  obtain ⟨j, h1, h2⟩ := (((tendsto_add_atTop_nat 15).eventually (eventually_lt_of_limsup_lt hb.2 ⟨63, ev_le (a := 62) 0 (.of_forall fun n => by
    --> n : ℕ  ⊢ ↑(count n) ≤ rexp (62 * ↑n ^ 2 + 0 * ↑n)
    grw [count_le, QQ, sum_wV, show 32 ≤ exp 31 by linarith [add_one_le_exp 31], ← exp_nat_mul]
    --> ⊢ rexp (↑(#(ats (rect 0 (↑n) 0 ↑n))) * 31) ≤ rexp (62 * ↑n ^ 2 + 0 * ↑n)
    simp [card_ats, card_rect]; linarith) (by simp) (by norm_num)⟩)).and (tendsto_natCast_atTop_atTop.eventually_ge_atTop ((9000+99*b)/(a-b)))).exists
  --> j : ℕ;  h1 : log ↑(count (2 * (j + 15))) / (2 * ↑(j + 15)) ^ 2 < b
  --> h2 : (9000 + 99 * b) / (a - b) ≤ ↑j
  rw [div_le_iff₀ (by linarith)] at h2; rw [div_lt_iff₀ (by positivity)] at h1
  --> h1 : log ↑(count (2 * (j + 15))) < b * (2 * ↑(j + 15)) ^ 2;  h2 : 9000 + 99 * b ≤ ↑j * (a - b)
  refine ⟨4*j+32, fun n m hn hm => ?_⟩
  --> n m : ℕ;  hn : 4 * ↑j + 32 ≤ ↑n;  hm : 4 * ↑j + 32 ≤ ↑m
  --> ⊢ Zf t n m ≤ rexp (2 * a * ↑n * ↑m + 124 * (4 * ↑j + 32) * (↑n + ↑m))
  obtain _ | n := n; /-> hn : 4 * ↑j + 32 ≤ ↑0  ⊢ Zf t 0 m ≤ rexp (2 * a * ↑0 * ↑m + 124 * (4 * ↑j + 32) * (↑0 + ↑m)) -/ norm_cast at hn
  --> hn : 4 * ↑j + 32 ≤ ↑(n + 1)
  --> ⊢ Zf t (n + 1) m ≤ rexp (2 * a * ↑(n + 1) * ↑m + 124 * (4 * ↑j + 32) * (↑(n + 1) + ↑m))
  obtain _ | m := m; /-> hm : 4 * ↑j + 32 ≤ ↑0  ⊢ Zf t (n + 1) 0 ≤ rexp (2 * a * ↑(n + 1) * ↑0 + 124 * (4 * ↑j + 32) * (↑(n + 1) + ↑0)) -/ norm_cast at hm
  --> hm : 4 * ↑j + 32 ≤ ↑(m + 1)
  --> ⊢ Zf t (n + 1) (m + 1) ≤ rexp (2 * a * ↑(n + 1) * ↑(m + 1) + 124 * (4 * ↑j + 32) * (↑(n + 1) + ↑(m + 1)))
  have k (x y : ℤ) : x/(2*j+14)*(j+7) = y/(2*j+14)*(j+7) ↔ _ := (mul_left_inj' (by omega)).trans (Int.ediv_eq_iff_of_pos (by omega))
  --> k : ∀ (x y : ℤ), x / (2 * ↑j + 14) * (↑j + 7) = y / (2 * ↑j + 14) * (↑j + 7) ↔ y / (2 * ↑j + 14) * (2 * ↑j + 14) ≤ x ∧ x < y / (2 * ↑j + 14) * (2 * ↑j + 14) + (2 * ↑j + 14)
  simp only [show ∀ x : ℤ, x*(2*j+14) = 2*(x*(j+7)) by intro; ring] at k
  --> k : ∀ (x y : ℤ), … ↔ 2 * (y / (2 * ↑j + 14) * (↑j + 7)) ≤ x ∧ x < 2 * (y / (2 * ↑j + 14) * (↑j + 7)) + (2 * ↑j + 14)
  grw [← h.eq, QQ_cover (a := a/2) (B := ats (sqr (j+3) 4)) (R0 := dia (rect (2*j+16) (n-2*j-15) (2*j+16) (m-2*j-15)))
    (by linarith) _ (fun h => (2*((h.1.1+4)/(2*j+14)*(j+7)), 2*((h.1.2+4)/(2*j+14)*(j+7))))]
  --> ⊢ rexp (a / 2 * ↑(#(dia (rect 0 (↑n + 1) 0 (↑m + 1)))) + 31 * (↑(#(dia (rect 0 (↑n + 1) 0 (↑m + 1)))) - ↑(#(dia (rect (2 * ↑j + 16) (↑n - 2 * ↑j - 15) (2 * ↑j + 16) (↑m - 2 * ↑j - 15)))))) ≤ …
  · simp [card_dia, card_rect, add_nonneg] at hn hm ⊢; rw [max_eq_left (by linarith), max_eq_left (by linarith)]; /-> hn : 4 * ↑j + 32 ≤ ↑n + 1;  hm : 4 * ↑j + 32 ≤ ↑m + 1  ⊢ a / 2 * ((↑n + 1) * (↑m + 1) * 4) + 31 * ((↑n + 1) * (↑m + 1) * 4 - (↑n - 2 * ↑j - 15 - (2 * ↑j + 16)) * (↑m - 2 * ↑j - 15 - (2 * ↑j + 16)) * 4) ≤ 2 * a * (↑n + 1) * (↑m + 1) + 124 * (4 * ↑j + 32) * (↑n + 1 + (↑m + 1)) -/ nlinarith [sq_nonneg (j+8 : ℝ)]
  · refine fun h => ⟨by simp [par], fun g => ?_⟩
    --> h g : Atom
    --> ⊢ (2 * ((g.1.1 + 4) / (2 * ↑j + 14) * (↑j + 7)), 2 * ((g.1.2 + 4) / (2 * ↑j + 14) * (↑j + 7))) = (2 * ((h.1.1 + 4) / (2 * ↑j + 14) * (↑j + 7)), 2 * ((h.1.2 + 4) / (2 * ↑j + 14) * (↑j + 7))) ↔ sh (-(2 * ((h.1.1 + 4) / (2 * ↑j + 14) * (↑j + 7)), 2 * ((h.1.2 + 4) / (2 * ↑j + 14) * (↑j + 7)))) g ∈ ats (sqr (↑j + 3) 4)
    have h1 := k (g.1.1+4) (h.1.1+4); have h2 := k (g.1.2+4) (h.1.2+4)
    --> h1 : (g.1.1 + 4) / (2 * ↑j + 14) * (↑j + 7) = (h.1.1 + 4) / (2 * ↑j + 14) * (↑j + 7) ↔ 2 * ((h.1.1 + 4) / (2 * ↑j + 14) * (↑j + 7)) ≤ g.1.1 + 4 ∧ g.1.1 + 4 < 2 * ((h.1.1 + 4) / (2 * ↑j + 14) * (↑j + 7)) + (2 * ↑j + 14)
    --> h2 : (g.1.2 + 4) / (2 * ↑j + 14) * (↑j + 7) = (h.1.2 + 4) / (2 * ↑j + 14) * (↑j + 7) ↔ 2 * ((h.1.2 + 4) / (2 * ↑j + 14) * (↑j + 7)) ≤ g.1.2 + 4 ∧ g.1.2 + 4 < 2 * ((h.1.2 + 4) / (2 * ↑j + 14) * (↑j + 7)) + (2 * ↑j + 14)
    simp [sqr, sh, -mul_eq_mul_right_iff]; /-> ⊢ (g.1.1 + 4) / (2 * ↑j + 14) * (↑j + 7) = (h.1.1 + 4) / (2 * ↑j + 14) * (↑j + 7) ∧ (g.1.2 + 4) / (2 * ↑j + 14) * (↑j + 7) = (h.1.2 + 4) / (2 * ↑j + 14) * (↑j + 7) ↔ (… ≤ g.1.1 + 4 ∧ g.1.1 < … + (2 * (↑j + 3) + 4)) ∧ … ≤ g.1.2 + 4 ∧ g.1.2 < 2 * ((h.1.2 + 4) / (2 * ↑j + 14) * (↑j + 7)) + (2 * (↑j + 3) + 4) -/ omega
  --> ⊢ ∀ h ∈ dia (rect (2 * ↑j + 16) (↑n - 2 * ↑j - 15) (2 * ↑j + 16) (↑m - 2 * ↑j - 15)), ∀ (g : Atom) (x : Site), sh x h ∈ ats (sqr (↑j + 3) 4) → sh x g ∈ ats (sqr (↑j + 3) 4) → g ∈ dia (rect 0 (↑n + 1) 0 (↑m + 1))
  · simp only [mem_ats, mem_dia, sqr, mem_rect, vx, sh, Prod.fst_add, Prod.snd_add]; intro h _ g; have := h.2.toNat_le; have := g.2.toNat_le; omega
  --> ⊢ QQ (ats (sqr (↑j + 3) 4)) ≤ rexp (a / 2) ^ #(ats (sqr (↑j + 3) 4))
  · grw [le_count, le_exp_of_log_le h1.le, ← exp_nat_mul, ← exp_add]; simp [card_ats, sqr, card_rect, add_nonneg]
    --> ⊢ 5000 * (↑j + 15) + b * (2 * (↑j + 15)) ^ 2 ≤ max (2 * (↑j + 3) + 4 + 4) 0 * max (2 * (↑j + 3) + 4 + 4) 0 * 2 * (a / 2)
    have j0 := j.cast_nonneg (α := ℝ); rw [max_eq_left (by positivity)]; /-> j0 : 0 ≤ ↑j  ⊢ 5000 * (↑j + 15) + b * (2 * (↑j + 15)) ^ 2 ≤ (2 * (↑j + 3) + 4 + 4) * (2 * (↑j + 3) + 4 + 4) * 2 * (a / 2) -/ nlinarith [mul_le_mul_of_nonneg_left h2 j0, mul_nonneg hb.1.le j0]
end Tet

end
end

section -- T.Coarse



/-! All the theory put together. -/
noncomputable section
namespace Tet
open Finset Matrix Real Filter
set_option maxHeartbeats 600000
attribute [local irreducible] cyl
variable {V Φ : Type} [Fintype V] [DecidableEq V] [Zero V] [Fintype Φ] [DecidableEq Φ] {F : Front V Φ} {t : Ten}
set_option synthInstance.maxSize 2000
macro "nn" : tactic => `(tactic| repeat' with_reducible first | refine sum_nonneg fun _ _ => ?_ | apply mul_nonneg | apply exp_nonneg | assumption)
structure Col (t : Ten) (F : Front V Φ) where
  g : Good t
  fr : Φ → List Le
  len : ∀ x, (fr x).length = 14
  sum : ∀ f : List Le → ℝ, ∑ w ∈ words 14, f w = ∑ x, f (fr x)
  eq : ∀ a x y, F.C a x y = ch t (pI a.1) a.2 (fr x) (fr y)
  b : ∀ s x, 0 ≤ F.b s x ∧ 0 < F.b (5,0) x
def Zv (t : Ten) (n m : ℕ) (u : List Le) := ∑ d ∈ words n, ∑ l ∈ words (14*m), ∑ r ∈ words (14*m), box t n d u l r
theorem Zf_eq (n m) : Zf t n (14*m) = ∑ u ∈ words n, Zv t n m u := sum_comm
theorem wp_app {A R : Type} [Fintype R] [DecidableEq R] (M : A → Mat R) (u w) : wp M (u++w) = wp M u * wp M w := by simp [wp]
theorem lin_ex {A R T : Type} [Fintype A] [Fintype R] [Fintype T] (k : ℝ) (G : Matrix A R ℝ) (v : T → ℝ) (M : Matrix R T ℝ) :
    k * ∑ a, (G *ᵥ M *ᵥ v) a = ∑ x : R × T, (k * (∑ a, G a x.1) * v x.2) * M x.1 x.2 := by
  simp only [mulVec, dotProduct, Finset.mul_sum, Finset.sum_mul, Fintype.sum_prod_type]; perm 2 0 0; /-> x✝⁵ : A;  x✝⁴ : x✝⁵ ∈ univ;  x✝³ : R;  x✝² : x✝³ ∈ univ;  x✝¹ : T;  x✝ : x✝¹ ∈ univ  ⊢ k * (G x✝⁵ x✝³ * (M x✝³ x✝¹ * v x✝¹)) = k * G x✝⁵ x✝³ * v x✝¹ * M x✝³ x✝¹ -/ ring
theorem split_ex (C : Cut F) (G) : ∃ (P : Type) (_ : Fintype P) (c : P → P → Φ × Φ → ℝ) (e : Bool → P → V × V → ℝ) (f : ℕ → P → List Le → ℝ),
    (∀ p w, f 0 p w = ∑ a, e true p a * wp F.S w a.1 a.2) ∧
    (∀ m q u, f (m+1) q u = ∑ p, ∑ x, c p q x * ∑ d ∈ words u.length, f m p d * wp F.C (zp d u) x.1 x.2) ∧
    ∀ m n, F.ζ G (vv C) m (n+8) = ∑ p, ∑ a, e false p a * ∑ w ∈ words n, f m p w * wp F.S (iv w) a.1 a.2 := by
  let W := {w : List Le // w ∈ words (α := Le) 4}
  have l (w : W) := mem_words.1 w.2
  --> l : ∀ (w : W), (↑w).length = 4
  have s n (f : Ends V → List Le → ℝ) : ∑ p, ∑ w ∈ words (4+(n+4)), f p w = ∑ p : Ends V × W × W, ∑ w ∈ words n, f p.1 (p.2.1.1++(w++p.2.2.1)) := by
    rw [Fintype.sum_prod_type (α₁ := Ends V)]; perm 0; simp only [sum_app (n := 4), sum_app (n := n), ← sum_coe_sort (words 4), Fintype.sum_prod_type]; /-> x✝¹ : Ends V;  x✝ : x✝¹ ∈ univ  ⊢ ∑ i, ∑ x ∈ words n, ∑ i_1, f x✝¹ (↑i ++ (x ++ ↑i_1)) = ∑ x, ∑ x_1, ∑ x_2 ∈ words n, f x✝¹ (↑x ++ (x_2 ++ ↑x_1)) -/ perm 0 1
  have a (p q : Ends V × W × W) : ∃ c : Φ × Φ → ℝ, ∀ u : List Le, ∀ d ∈ words u.length,
      F.Kr G p.1 q.1 (p.2.1.1++(d++p.2.2.1)) (q.2.1.1++(u++q.2.2.1)) = ∑ x, c x * wp F.C (zp d u) x.1 x.2 := by
    constructor; intro u d h
    --> u d : List Le;  h : d ∈ words u.length
    --> ⊢ F.Kr G p.1 q.1 (↑p.2.1 ++ (d ++ ↑p.2.2)) (↑q.2.1 ++ (u ++ ↑q.2.2)) = ∑ x, ?w x * wp F.C (zp d u) x.1 x.2
    rw [Front.Kr, show zp _ _ = zp p.2.1 q.2.1 ++ (zp d u ++ zp p.2.2 q.2.2) by simp [zp, iv, List.zip_append, l, mem_words.1 h],
      List.take_left' (by simp [zp, l]), List.drop_left' (by simp [zp, l]), wp_app, ← mulVec_mulVec]; /-> ⊢ rg p.1.2 * rg q.1.2 * ∑ a, (G p.1.1 q.1.1 (zp ↑p.2.1 ↑q.2.1) *ᵥ wp F.C (zp d u) *ᵥ wp F.C (zp ↑p.2.2 ↑q.2.2) *ᵥ F.Pr 0 (-p.1.2.2.1, q.1.2.2.1) *ᵥ F.b (pI p.1.2.1, q.1.2.1)) a = ∑ x, ?w✝ x * wp F.C (zp d u) x.1 x.2 -/ apply lin_ex
  have b d (p : Ends V × W × W) : ∃ e : V × V → ℝ, ∀ w, vv C d p.1 (p.2.1.1++(w++p.2.2.1)) = ∑ a, e a * wp F.S (bif d then w else iv w) a.1 a.2 := by
    let o w := bif d then w else iv w
    have a u w : o (u++w) = o u ++ o w ∧ (o u).length = u.length := by cases d <;> simp [o, iv]
    constructor; intro w
    --> w : List Le
    --> ⊢ vv C d p.1 (↑p.2.1 ++ (w ++ ↑p.2.2)) = ∑ a, ?w a * wp F.S (bif d then w else iv w) a.1 a.2
    have k : (o p.2.1 ++ o w).length = (p.2.1.1++(w++p.2.2.1)).length-4 := by simp [(a _ w).2, l, add_comm]
    rw [vv, show (bif d then _ else iv _) = o (p.2.1.1++(w++p.2.2.1)) from rfl, (a ..).1, (a ..).1, ← List.append_assoc (o _), List.take_left' k, List.drop_left' k,
      show (p.2.1.1++_).headD 0 = p.2.1.1.headD 0 by have := l p.2.1; revert this; cases p.2.1.1 <;> simp, wp_app, ← mulVec_mulVec, mulVec_mulVec]; /-> ⊢ √C.zE⁻¹ * rg p.1.2 * ∑ a, ((C.P0 d p.1.1 ((↑p.2.1).headD 0) * wp F.S (o ↑p.2.1)) *ᵥ wp F.S (o w) *ᵥ F.y (o ↑p.2.2) (bif d then p.1.2.1 else pI p.1.2.1)) a = ∑ a, ?w✝ a * … -/ apply lin_ex
  choose c a using a; choose e b using b
  --> c : Ends V × W × W → Ends V × W × W → Φ × Φ → ℝ
  --> a : ∀ (p q : Ends V × W × W) (u d : List Le), d ∈ words u.length → … = ∑ x, c p q x * wp F.C (zp d u) x.1 x.2
  --> e : Bool → Ends V × W × W → V × V → ℝ
  --> b : ∀ (d : Bool) (p : Ends V × W × W) (w : List Le), … = ∑ a, e d p a * …
  refine ⟨_, inferInstance, c, e, fun m p w => F.it G (vv C true) m p.1 (p.2.1.1++(w++p.2.2.1)), b true, fun m q u => ?_, fun m n => ?_⟩
  --> m : ℕ;  q : Ends V × W × W;  u : List Le
  --> ⊢ (fun m p w => F.it G (vv C true) m p.1 (↑p.2.1 ++ (w ++ ↑p.2.2))) (m + 1) q u = ∑ p, ∑ x, c p q x * ∑ d ∈ words u.length, (fun m p w => F.it G (vv C true) m p.1 (↑p.2.1 ++ (w ++ ↑p.2.2))) m p d * wp F.C (zp d u) x.1 x.2
  · simp +contextual only [Front.it, List.length_append, l, s, a, Finset.mul_sum]; perm 0 1 0; /-> x✝⁴ : x✝⁵ ∈ univ;  x✝² : x✝³ ∈ words u.length;  x✝¹ : Φ × Φ;  x✝ : x✝¹ ∈ univ  ⊢ F.it G (vv C true) m x✝⁵.1 (↑x✝⁵.2.1 ++ (x✝³ ++ ↑x✝⁵.2.2)) * (c x✝⁵ q x✝¹ * wp F.C (zp x✝³ u) x✝¹.1 x✝¹.2) = c x✝⁵ q x✝¹ * (F.it G (vv C true) m x✝⁵.1 (↑x✝⁵.2.1 ++ (x✝³ ++ ↑x✝⁵.2.2)) * wp F.C (zp x✝³ u) x✝¹.1 x✝¹.2) -/ ring
  --> m n : ℕ
  --> ⊢ F.ζ G (vv C) m (n + 8) = ∑ p, ∑ a, e false p a * ∑ w ∈ words n, (fun m p w => F.it G (vv C true) m p.1 (↑p.2.1 ++ (w ++ ↑p.2.2))) m p w * wp F.S (iv w) a.1 a.2
  · rw [show n+8 = 4+(n+4) by ring]; simp only [Front.ζ, s, b, Finset.mul_sum, cond]; perm 0 1 0; /-> x✝⁵ : Ends V × W × W;  x✝⁴ : x✝⁵ ∈ univ;  x✝³ : List Le;  x✝² : x✝³ ∈ words n;  x✝¹ : V × V;  x✝ : x✝¹ ∈ univ  ⊢ F.it G (vv C true) m x✝⁵.1 (↑x✝⁵.2.1 ++ (x✝³ ++ ↑x✝⁵.2.2)) * (e false x✝⁵ x✝¹ * wp F.S (iv x✝³) x✝¹.1 x✝¹.2) = e false x✝⁵ x✝¹ * (F.it G (vv C true) m x✝⁵.1 (↑x✝⁵.2.1 ++ (x✝³ ++ ↑x✝⁵.2.2)) * wp F.S (iv x✝³) x✝¹.1 x✝¹.2) -/ ring
theorem mem_comb {ι A : Type} [Fintype ι] {S : Submodule ℝ (A → ℝ)} {c : ι → ℝ} {f : ι → A → ℝ} (h : ∀ i, f i ∈ S) : (fun a => ∑ i, c i * f i a) ∈ S := by
  simpa [sum_fn] using S.sum_smul_mem (t := univ) c fun i _ => h i
theorem span_map {ι A B : Type} {g : ι → A → ℝ} {S : Submodule ℝ (B → ℝ)} {s : B → Finset A} {k : A → B → ℝ} {f} (H : f ∈ Submodule.span ℝ (Set.range g))
    (h : ∀ i, (fun b => ∑ a ∈ s b, g i a * k a b) ∈ S) : (fun b => ∑ a ∈ s b, f a * k a b) ∈ S :=
  (Submodule.span_le (p := S.comap ⟨⟨fun (f : A → ℝ) b => ∑ a ∈ s b, f a * k a b, by simp [add_mul, sum_add_distrib, Pi.add_def]⟩,
    by simp [funext_iff, Finset.mul_sum, mul_assoc]⟩ (σ₁₂ := .id ℝ))).2 (Set.range_subset_iff.2 h) H
namespace Col
variable (H : Col t F)
include H
theorem wp_eq {n d u} (h : d.length = n) (k : u.length = n) (x y) : wp F.C (zp d u) x y = box t n d u (H.fr x) (H.fr y) := by
  rw [H.g.box_tr h k (H.len _) (H.len _)]; subst k
  --> h : d.length = u.length  ⊢ wp F.C (zp d u) x y = box t 14 (H.fr x) (H.fr y) d u
  induction d generalizing u x <;> cases u <;> simp at h
  --> h : True  ⊢ wp F.C (zp [] []) x y = box t 14 (H.fr x) (H.fr y) [] []
  · have := H.sum (if H.fr x = · then 1 else 0); simp [H.len] at this
    --> this : 1 = ↑(#{x_1 | H.fr x = H.fr x_1})
    have := card_le_one.1 (mod_cast this.ge) x (by simp) y; simp at this; simp [wp, zp, one_apply]; /-> this : H.fr x = H.fr y → x = y  ⊢ (if x = y then 1 else 0) = if H.fr x = H.fr y then 1 else 0 -/ grind
  --> head✝¹ : Le
  --> tail_ih✝ : ∀ {u : List Le} (x : Φ), tail✝¹.length = u.length → wp F.C (zp tail✝¹ u) x y = box t 14 (H.fr x) (H.fr y) tail✝¹ u
  --> head✝ : Le;  h : tail✝¹.length = tail✝.length
  --> ⊢ wp F.C (zp (head✝¹ :: tail✝¹) (head✝ :: tail✝)) x y = box t 14 (H.fr x) (H.fr y) (head✝¹ :: tail✝¹) (head✝ :: tail✝)
  · rename_i ih _ _; simp only [box_cons, H.sum, ← ih _ h]; /-> ih : ∀ {u : List Le} (x : Φ), tail✝¹.length = u.length → wp F.C (zp tail✝¹ u) x y = box t 14 (H.fr x) (H.fr y) tail✝¹ u  ⊢ … = ∑ x_1, ch t head✝¹ head✝ (H.fr x) (H.fr x_1) * wp F.C (zp tail✝¹ tail✝) x_1 y -/ simp [wp, zp, mul_apply, H.eq]
theorem box_app {n d u l r} (h : d ∈ words n) (k : u.length = n) (e : l.length = r.length) (x y) :
    box t n d u (l ++ H.fr x) (r ++ H.fr y) = ∑ w ∈ words n, box t n d w l r * wp F.C (zp w u) x y :=
  (chain_app h e).trans (sum_congr rfl fun w h => by rw [H.wp_eq (mem_words.1 h) k]; /-> ⊢ chain (words n) (fun c d a b => ch t a b c d) d w l r * chain (words n) (fun c d a b => ch t a b c d) w u (H.fr x) (H.fr y) = box t n d w l r * box t n w u (H.fr x) (H.fr y) -/ rfl)
theorem wp_pos (w x y) : 0 ≤ wp F.C w x y := by
  induction w generalizing x; simp [wp, one_apply]; positivity; /-> head✝ : L2;  tail_ih✝ : ∀ (x : Φ), 0 ≤ wp F.C tail✝ x y  ⊢ 0 ≤ wp F.C (head✝ :: tail✝) x y -/ exact sum_nonneg fun _ _ => mul_nonneg ((chain_nonneg H.g.pos).trans (H.eq ..).ge) (by tauto)
theorem Zv_succ (m) (u : List Le) : Zv t u.length (m+1) u = ∑ x : Φ × Φ, ∑ d ∈ words u.length, Zv t u.length m d * wp F.C (zp d u) x.1 x.2 := by
  simp only [Zv, mul_add_one, sum_app (m := 14) (n := 14*m), H.sum, Fintype.sum_prod_type, Finset.sum_mul]; perm 3 3 0 2 0; /-> x✝⁸ : x✝⁹ ∈ words u.length;  x✝⁶ : x✝⁷ ∈ words (14 * m);  x✝⁵ : Φ;  x✝⁴ : x✝⁵ ∈ univ;  x✝² : x✝³ ∈ words (14 * m);  x✝¹ : Φ;  x✝ : x✝¹ ∈ univ  ⊢ box t u.length x✝⁹ u (x✝⁷ ++ H.fr x✝⁵) (x✝³ ++ H.fr x✝¹) = ∑ x ∈ words u.length, box t u.length x✝⁹ x x✝⁷ x✝³ * wp F.C (zp x u) x✝⁵ x✝¹ -/ apply H.box_app <;> simp_all
theorem le_free (C : Cut F) (G) : (∀ m, (fun n => F.ζ G (vv C) m (n+8)) ∈ Gen t F.S (14*m)) ∧ ∃ c, ∀ n, ∃ D, ∀ m : ℕ, F.ζ G (vv C) m (n+8) ≤ exp (c*m+D) * Zf t n (14*m) := by
  obtain ⟨P, _, c, e, f, f0, f1, z⟩ := split_ex C G
  --> P : Type;  w✝ : Fintype P;  c : P → P → Φ × Φ → ℝ;  e : Bool → P → V × V → ℝ;  f : ℕ → P → List Le → ℝ
  --> f0 : ∀ (p : P) (w : List Le), f 0 p w = ∑ a, e true p a * wp F.S w a.1 a.2
  --> f1 : ∀ (m : ℕ) (q : P) (u : List Le), f (m + 1) q u = ∑ p, ∑ x, c p q x * ∑ d ∈ words u.length, f m p d * wp F.C (zp d u) x.1 x.2
  --> z : ∀ (m n : ℕ), F.ζ G (vv C) m (n + 8) = ∑ p, ∑ a, e false p a * ∑ w ∈ words n, f m p w * wp F.S (iv w) a.1 a.2
  have sm {A : Type} {S : Submodule ℝ (A → ℝ)} {f : P → A → ℝ} (h : ∀ i, f i ∈ S) : (fun a => ∑ i, f i a) ∈ S := by simpa using mem_comb (c := 1) h
  have sp m p : f m p ∈ Submodule.span ℝ (Set.range fun (i : Ix V (14*m) × {w : List Le // w ∈ words (α := Le) (14*m)}) u => ∑ d ∈ words u.length, box t u.length d u i.1.1 i.2 * wp F.S d i.1.2.1 i.1.2.2) := by
    induction m generalizing p with
    --> ⊢ f 0 p ∈ Submodule.span ℝ (Set.range fun i u => ∑ d ∈ words u.length, box t u.length d u ↑i.1.1 ↑i.2 * wp F.S d i.1.2.1 i.1.2.2)
    | zero => rw [funext (f0 p)]; /-> ⊢ (fun x => ∑ a, e true p a * wp F.S x a.1 a.2) ∈ … -/ exact mem_comb fun a => Submodule.subset_span ⟨((⟨[], by simp⟩, a), ⟨[], by simp⟩), by simp⟩
    | succ m h =>
      --> h : ∀ (p : P), f m p ∈ Submodule.span ℝ (Set.range fun i u => ∑ d ∈ words u.length, box t u.length d u ↑i.1.1 ↑i.2 * wp F.S d i.1.2.1 i.1.2.2)
      --> ⊢ f (m + 1) p ∈ …
      rw [funext (f1 m p)]; refine sm fun q => mem_comb fun x => span_map (h q) fun ((⟨l, a⟩, i), ⟨r, b⟩) => Submodule.subset_span ?_
      --> q : P;  x : Φ × Φ;  x✝ : Ix V (14 * m) × ↥(words (14 * m));  l : List Le;  a : l ∈ words (14 * m)
      --> i : V × V;  r : List Le;  b : r ∈ words (14 * m)
      --> ⊢ (fun b_1 => ∑ a_1 ∈ words b_1.length, (∑ d ∈ words a_1.length, box t a_1.length d a_1 ↑((⟨l, a⟩, i), ⟨r, b⟩).1.1 ↑((⟨l, a⟩, i), ⟨r, b⟩).2 * wp F.S d ((⟨l, a⟩, i), ⟨r, b⟩).1.2.1 ((⟨l, a⟩, i), ⟨r, b⟩).1.2.2) * wp F.C (zp a_1 b_1) x.1 x.2) ∈ Set.range …
      have a := mem_words.1 a; have b := mem_words.1 b
      --> a : l.length = 14 * m;  b : r.length = 14 * m
      --> ⊢ (fun b => ∑ a ∈ words b.length, (∑ d ∈ words a.length, box t a.length d a ↑((⟨l, a✝⟩, i), ⟨r, b✝⟩).1.1 ↑((⟨l, a✝⟩, i), ⟨r, b✝⟩).2 * wp F.S d ((⟨l, a✝⟩, i), ⟨r, b✝⟩).1.2.1 ((⟨l, a✝⟩, i), ⟨r, b✝⟩).1.2.2) * wp F.C (zp a b) x.1 x.2) ∈ …
      refine ⟨((⟨l ++ H.fr x.1, by simp [a, H.len, mul_add]⟩, i), ⟨r ++ H.fr x.2, by simp [b, H.len, mul_add]⟩), funext fun u => ?_⟩
      --> u : List Le
      --> ⊢ (fun i u => …) ((⟨l ++ H.fr x.1, ⋯⟩, i), ⟨r ++ H.fr x.2, ⋯⟩) u = ∑ a ∈ words u.length, (∑ d ∈ words a.length, box t a.length d a ↑((⟨l, a✝⟩, i), ⟨r, b✝⟩).1.1 ↑((⟨l, a✝⟩, i), ⟨r, b✝⟩).2 * wp F.S d ((⟨l, a✝⟩, i), ⟨r, b✝⟩).1.2.1 ((⟨l, a✝⟩, i), ⟨r, b✝⟩).1.2.2) * wp F.C (zp a u) x.1 x.2
      simp +contextual only [H.box_app, a, b, Finset.sum_mul]; rw [sum_comm]; refine sum_congr rfl fun w h => ?_; rw [mem_words.1 h]; perm 0; /-> w : List Le;  h : w ∈ words u.length;  x✝ : x✝¹ ∈ words u.length  ⊢ box t u.length x✝¹ w l r * wp F.C (zp w u) x.1 x.2 * wp F.S x✝¹ i.1 i.2 = box t u.length x✝¹ w l r * wp F.S x✝¹ i.1 i.2 * wp F.C (zp w u) x.1 x.2 -/ ring
  simp only [z]; refine ⟨fun m => sm fun p => mem_comb fun a => span_map (sp m p) fun i => Submodule.subset_span
    ⟨((i.1.1, i.1.2.1, a.1), (i.2, i.1.2.2, a.2)), funext fun n => sum_comm.trans (sum_congr rfl fun w h => by simp [mem_words.1 h, Finset.sum_mul, mul_assoc])⟩, ?_⟩
  --> ⊢ ∃ c, ∀ (n : ℕ), ∃ D, ∀ (m : ℕ), ∑ p, ∑ a, e false p a * ∑ w ∈ words n, f m p w * wp F.S (iv w) a.1 a.2 ≤ rexp (c * ↑m + D) * Zf t n (14 * m)
  have ex {A : Type} [Finite A] (f : A → ℝ) : ∃ c, ∀ a, |f a| ≤ exp c := (eventually_all.2 fun _ => tendsto_exp_atTop.eventually_ge_atTop _).exists
  have cd (A : Type) [Fintype A] : Fintype.card A ≤ exp (Fintype.card A) := by linarith [add_one_le_exp (Fintype.card A)]
  have z0 n m u : 0 ≤ Zv t n m u := by unfold Zv; nn; /-> x✝⁴ : x✝⁵ ∈ words n;  x✝² : x✝³ ∈ words (14 * m);  x✝ : x✝¹ ∈ words (14 * m)  ⊢ 0 ≤ box t n x✝⁵ u x✝³ x✝¹ -/ exact H.g.box_pos
  obtain ⟨k, hk⟩ := ex fun x : _ × _ × _ => c x.1 x.2.1 x.2.2
  --> k : ℝ;  hk : ∀ (a : P × P × Φ × Φ), |c a.1 a.2.1 a.2.2| ≤ rexp k
  refine ⟨Fintype.card P + k, fun n => ?_⟩
  --> n : ℕ  ⊢ ∃ D, ∀ (m : ℕ), … ≤ rexp ((↑(Fintype.card P) + k) * ↑m + D) * Zf t n (14 * m)
  obtain ⟨a, ha⟩ := ex fun x : P × {w : List Le // w ∈ words (α := Le) n} => f 0 x.1 x.2
  --> a : ℝ;  ha : ∀ (a_1 : P × ↥(words n)), |f 0 a_1.1 ↑a_1.2| ≤ rexp a
  obtain ⟨b, hb⟩ := ex fun x : P × Ix V n => e false x.1 x.2.2 * wp F.S (iv x.2.1) x.2.2.1 x.2.2.2
  --> b : ℝ;  hb : ∀ (a : P × Ix V n), |e false a.1 a.2.2 * wp F.S (iv ↑a.2.1) a.2.2.1 a.2.2.2| ≤ rexp b
  simp only [Prod.forall (α := P), Prod.forall (α := {w // w ∈ words (α := Le) n}), Subtype.forall] at hk ha hb
  --> hk : ∀ (a a_1 : P) (b : Φ × Φ), |c a a_1 b| ≤ rexp k
  --> ha : ∀ (a_1 : P), ∀ a_2 ∈ words n, |f 0 a_1 a_2| ≤ rexp a
  --> hb : ∀ (a : P), ∀ a_1 ∈ words n, ∀ (b_2 : V × V), |e false a b_2 * wp F.S (iv a_1) b_2.1 b_2.2| ≤ rexp b
  have i m p w (h : w ∈ words n) : |f m p w| ≤ exp ((Fintype.card P + k)*m + a) * Zv t n m w := by
    induction m generalizing p w with
    --> ⊢ |f 0 p w| ≤ rexp ((↑(Fintype.card P) + k) * ↑0 + a) * Zv t n 0 w
    | zero => simpa [Zv, mem_words.1 h] using ha p w h
    | succ m i =>
      --> i : ∀ (p : P), ∀ w ∈ words n, |f m p w| ≤ rexp ((↑(Fintype.card P) + k) * ↑m + a) * Zv t n m w
      --> ⊢ |f (m + 1) p w| ≤ rexp ((↑(Fintype.card P) + k) * ↑(m + 1) + a) * Zv t n (m + 1) w
      obtain rfl := mem_words.1 h
      --> ha : ∀ (a_1 : P), ∀ a_2 ∈ words w.length, |f 0 a_1 a_2| ≤ rexp a
      --> hb : ∀ (a : P), ∀ a_1 ∈ words w.length, ∀ (b_2 : V × V), |e false a b_2 * wp F.S (iv a_1) b_2.1 b_2.2| ≤ rexp b
      --> i : ∀ (p : P), ∀ w_1 ∈ words w.length, |f m p w_1| ≤ rexp ((↑(Fintype.card P) + k) * ↑m + a) * Zv t w.length m w_1
      --> h : w ∈ words w.length
      --> ⊢ |f (m + 1) p w| ≤ rexp ((↑(Fintype.card P) + k) * ↑(m + 1) + a) * Zv t w.length (m + 1) w
      trans ∑ _ : P, exp k * (exp ((Fintype.card P + k)*m + a) * Zv t w.length (m+1) w)
      --> ⊢ |f (m + 1) p w| ≤ ∑ x, rexp k * (rexp ((↑(Fintype.card P) + k) * ↑m + a) * Zv t w.length (m + 1) w)
      · simp only [f1, H.Zv_succ, Finset.mul_sum]; iterate 3 refine (abs_sum_le_sum_abs ..).trans (sum_le_sum fun _ h => ?_)
        --> h✝¹ : x✝² ∈ univ;  x✝¹ : Φ × Φ;  h✝ : x✝¹ ∈ univ;  h : x✝ ∈ words w.length
        --> ⊢ |c x✝² p x✝¹ * (f m x✝² x✝ * wp F.C (zp x✝ w) x✝¹.1 x✝¹.2)| ≤ rexp k * (… * (Zv t w.length m x✝ * wp F.C (zp x✝ w) x✝¹.1 x✝¹.2))
        grw [abs_mul, hk, abs_mul, i _ _ h, abs_of_nonneg (H.wp_pos ..), mul_assoc]
      --> ⊢ ∑ x, rexp k * (rexp ((↑(Fintype.card P) + k) * ↑m + a) * Zv t w.length (m + 1) w) ≤ …
      have := z0 w.length (m+1) w; grw [sum_const, nsmul_eq_mul, card_univ]; nth_grw 1 [cd]; simp only [← mul_assoc, ← exp_add]; push_cast; ring_nf; /-> this : 0 ≤ Zv t w.length (m + 1) w  ⊢ rexp (↑(Fintype.card P) + ↑(Fintype.card P) * ↑m + k + k * ↑m + a) * Zv t w.length (1 + m) w ≤ rexp (↑(Fintype.card P) + ↑(Fintype.card P) * ↑m + k + k * ↑m + a) * Zv t w.length (1 + m) w -/ rfl
  refine ⟨a + b + Fintype.card P + Fintype.card (V × V), fun m => ?_⟩
  --> m : ℕ
  --> ⊢ … ≤ rexp ((↑(Fintype.card P) + k) * ↑m + (a + b + ↑(Fintype.card P) + ↑(Fintype.card (V × V)))) * Zf t n (14 * m)
  trans ∑ _ : P, ∑ _ : V × V, ∑ w ∈ words n, exp ((Fintype.card P + k)*m + a) * Zv t n m w * exp b
  --> ⊢ … ≤ ∑ x, ∑ x, ∑ w ∈ words n, rexp ((↑(Fintype.card P) + k) * ↑m + a) * Zv t n m w * rexp b
  · simp only [Finset.mul_sum]; gcongr 3 with p _ x _ w h; /-> p : P;  a✝¹ : p ∈ univ;  x : V × V;  a✝ : x ∈ univ;  w : List Le;  h : w ∈ words n  ⊢ e false p x * (f m p w * wp F.S (iv w) x.1 x.2) ≤ … -/ grw [mul_left_comm, ← i m p w h, ← hb p w h x, ← abs_mul, ← le_abs_self]
  --> ⊢ ∑ x, ∑ x, ∑ w ∈ words n, rexp ((↑(Fintype.card P) + k) * ↑m + a) * Zv t n m w * rexp b ≤ …
  simp only [sum_const, nsmul_eq_mul, card_univ, Zf_eq, Finset.mul_sum, exp_add]; gcongr 1 with w
  --> w : List Le;  a✝ : w ∈ words n
  --> ⊢ ↑(Fintype.card P) * (↑(Fintype.card (V × V)) * (rexp ((↑(Fintype.card P) + k) * ↑m) * rexp a * Zv t n m w * rexp b)) ≤ rexp ((↑(Fintype.card P) + k) * ↑m) * (rexp a * rexp b * rexp ↑(Fintype.card P) * rexp ↑(Fintype.card (V × V))) * Zv t n m w
  have := z0 n m w; grw [← cd, ← cd]; /-> this : 0 ≤ Zv t n m w  ⊢ … ≤ rexp ((↑(Fintype.card P) + k) * ↑m) * (rexp a * rexp b * ↑(Fintype.card P) * ↑(Fintype.card (V × V))) * Zv t n m w -/ linarith
theorem free_le : ∃ c : ℝ, ∀ n m : ℕ, Zf t n (14*m) ≤ exp (c*m) * F.ζ F.Gf 1 m n := by
  obtain ⟨c, hc⟩ := (eventually_all.2 fun x => (tendsto_exp_atTop.atTop_mul_const (H.b 0 x).2).eventually_ge_atTop 1).exists
  --> c : ℝ;  hc : ∀ (i : Φ), 1 ≤ rexp c * F.b (5, 0) i
  have e p q d u : F.Kr F.Gf p q d u = rg p.2 * rg q.2 * (Fintype.card (V × V) * ∑ x : Φ × Φ, wp F.C (zp d u) x.1 x.2 *
      if q.2.2.1 = p.2.2.1 - F.Q x.2 then F.b (pI p.2.1, q.2.1) x.2 else 0) := by
    rw [Front.Kr, Front.Gf, mulVec_mulVec, Matrix.mul_assoc, ← wp_app, List.take_append_drop, ← mulVec_mulVec, cl_vec, Fintype.sum_prod_type (α₁ := Φ)]
    --> ⊢ rg p.2 * rg q.2 * ∑ a, ((∑ a, (wp F.C (zp d u) *ᵥ F.Pr 0 (-p.2.2.1, q.2.2.1) *ᵥ F.b (pI p.2.1, q.2.1)) a) • 1) a = rg p.2 * rg q.2 * (↑(Fintype.card (V × V)) * ∑ x, ∑ y, wp F.C (zp d u) (x, y).1 (x, y).2 * if q.2.2.1 = p.2.2.1 - F.Q (x, y).2 then F.b (pI p.2.1, q.2.1) (x, y).2 else 0)
    simp only [Pi.smul_apply, Pi.one_apply, sum_const, card_univ, nsmul_eq_mul, smul_eq_mul, mul_one]; congr 2; perm 0 0; simp only [Front.Pr, mulVec_diagonal]; /-> x✝³ : Φ;  x✝² : x✝³ ∈ univ;  x✝¹ : Φ;  x✝ : x✝¹ ∈ univ  ⊢ wp F.C (zp d u) x✝³ x✝¹ * ((if F.Q x✝¹ + (-p.2.2.1 + q.2.2.1) = 0 then 1 else 0) * F.b (pI p.2.1, q.2.1) x✝¹) = wp F.C (zp d u) x✝³ x✝¹ * if q.2.2.1 = p.2.2.1 - F.Q x✝¹ then F.b (pI p.2.1, q.2.1) x✝¹ else 0 -/ grind
  have k0 p q d u : 0 ≤ F.Kr F.Gf p q d u := e .. ▸ mul_nonneg (by unfold rg; positivity) (mul_nonneg (by positivity)
    (sum_nonneg fun _ _ => mul_nonneg (H.wp_pos ..) (ite_nonneg (H.b ..).1 le_rfl)))
  have i0 m p w : 0 ≤ F.it F.Gf 1 m p w := by induction m generalizing p w <;> rw [Front.it]; exact zero_le_one; /-> a✝ : ∀ (p : Ends V) (w : List Le), 0 ≤ F.it F.Gf 1 n✝ p w  ⊢ 0 ≤ (fun q u => ∑ p, ∑ d ∈ words u.length, F.it F.Gf 1 n✝ p d * F.Kr F.Gf p q d u) p w -/ nn <;> apply_assumption
  have s (f : Ends V → ℝ) (h : ∀ p, 0 ≤ f p) : ∑ h, f (0,0,h,none) ≤ ∑ p, f p :=
    (sum_map univ ⟨fun h => (0,0,h,none), fun _ => by simp⟩ f).ge.trans (sum_le_univ_sum_of_nonneg h)
  have i (m : ℕ) w : Zv t w.length m w ≤ exp (c*m) * ∑ h, F.it F.Gf 1 m (0,0,h,none) w := by
    induction m generalizing w with
    --> ⊢ Zv t w.length 0 w ≤ rexp (c * ↑0) * ∑ h, F.it F.Gf 1 0 (0, 0, h, none) w
    | zero => simp [Zv, Front.it]
    | succ m i =>
      --> i : ∀ (w : List Le), Zv t w.length m w ≤ rexp (c * ↑m) * ∑ h, F.it F.Gf 1 m (0, 0, h, none) w
      --> ⊢ Zv t w.length (m + 1) w ≤ rexp (c * ↑(m + 1)) * ∑ h, F.it F.Gf 1 (m + 1) (0, 0, h, none) w
      simp only [Front.it]; grw [H.Zv_succ, sum_comm (s := (univ : Finset Z4)), ← s _ (by intro; nn; apply i0; /-> p✝ : Ends V;  x✝³ : Z4;  x✝² : x✝³ ∈ univ;  x✝ : x✝¹ ∈ words w.length  ⊢ 0 ≤ F.Kr F.Gf p✝ (0, 0, x✝³, none) x✝¹ w -/ apply k0)]
      --> ⊢ ∑ x, ∑ d ∈ words w.length, Zv t w.length m d * wp F.C (zp d w) x.1 x.2 ≤ rexp (c * ↑(m + 1)) * ∑ h, ∑ x, ∑ d ∈ words w.length, F.it F.Gf 1 m (0, 0, h, none) d * F.Kr F.Gf (0, 0, h, none) (0, 0, x, none) d w
      trans ∑ x : Φ × Φ, ∑ d ∈ words w.length, exp (c*m) * (∑ h, F.it F.Gf 1 m (0,0,h,none) d) * wp F.C (zp d w) x.1 x.2 * (Fintype.card (V × V) * (exp c * F.b (5,0) x.2))
      --> ⊢ … ≤ ∑ x, ∑ d ∈ words w.length, (rexp (c * ↑m) * ∑ h, F.it F.Gf 1 m (0, 0, h, none) d) * wp F.C (zp d w) x.1 x.2 * (↑(Fintype.card (V × V)) * (rexp c * F.b (5, 0) x.2))
      · gcongr 2 with x _ d h; have := H.wp_pos (zp d w) x.1 x.2
        --> x : Φ × Φ;  a✝ : x ∈ univ;  d : List Le;  h : d ∈ words w.length;  this : 0 ≤ wp F.C (zp d w) x.1 x.2
        --> ⊢ Zv t w.length m d * wp F.C (zp d w) x.1 x.2 ≤ (rexp (c * ↑m) * ∑ h, F.it F.Gf 1 m (0, 0, h, none) d) * wp F.C (zp d w) x.1 x.2 * (↑(Fintype.card (V × V)) * (rexp c * F.b (5, 0) x.2))
        grw [← mem_words.1 h, i, ← hc, ← show 1 ≤ Fintype.card (V × V) from Fintype.card_pos] <;> nn <;> first | apply i0 | simp
      --> ⊢ ∑ x, ∑ d ∈ words w.length, (rexp (c * ↑m) * ∑ h, F.it F.Gf 1 m (0, 0, h, none) d) * wp F.C (zp d w) x.1 x.2 * (↑(Fintype.card (V × V)) * (rexp c * F.b (5, 0) x.2)) ≤ …
      apply le_of_eq; simp only [e, Finset.mul_sum, Finset.sum_mul]; perm 3 2 0; simp [rg, pI, mul_add, exp_add]; /-> x✝⁵ : Φ × Φ;  x✝⁴ : x✝⁵ ∈ univ;  x✝² : x✝³ ∈ words w.length;  x✝¹ : Z4;  x✝ : x✝¹ ∈ univ  ⊢ rexp (c * ↑m) * F.it F.Gf 1 m (0, 0, x✝¹, none) x✝³ * wp F.C (zp x✝³ w) x✝⁵.1 x✝⁵.2 * (↑(Fintype.card V) * ↑(Fintype.card V) * (rexp c * F.b (5, 0) x✝⁵.2)) = rexp (c * ↑m) * rexp c * (F.it F.Gf 1 m (0, 0, x✝¹, none) x✝³ * (↑(Fintype.card V) * ↑(Fintype.card V) * (wp F.C (zp x✝³ w) x✝⁵.1 x✝⁵.2 * F.b (5, 0) x✝⁵.2))) -/ ring
  refine ⟨c, fun n m => ?_⟩
  --> n m : ℕ
  rw [Zf_eq, Front.ζ, sum_comm, Finset.mul_sum]; gcongr with w h; grw [← mem_words.1 h, i, s _ (i0 m · w)]; /-> w : List Le;  h : w ∈ words n  ⊢ rexp (c * ↑m) * ∑ p, F.it F.Gf 1 m p w ≤ rexp (c * ↑m) * ∑ x, F.it F.Gf (1 true) m x w * 1 false x w -/ simp
theorem rate {Z : Strip F} {C : Cut F} (D : Maj Z C) {n e ε} (K : Close t F.S (n+1) e) (hM : (n+2)*D.M ≤ 1) (hε : 448*e + D.ρ^(n+2)*D.M ≤ 448*ε) : ∃ c, ∀ M : ℕ, ∃ d, ∀ m : ℕ, n < m →
    Zf t (32*M+36) (14*m) ≤ exp ((448*ε*M+c)*m+d) ∧ 1 ≤ exp ((448*ε*M+c)*m+d) * Zf t (32*M+28) (14*m) := by
  obtain ⟨g, c1, h1⟩ := H.le_free C (Gt Z C); obtain ⟨c2, h2⟩ := H.free_le
  --> g : ∀ (m : ℕ), (fun n => F.ζ (Gt Z C) (vv C) m (n + 8)) ∈ Gen t F.S (14 * m);  c1 : ℝ
  --> h1 : ∀ (n : ℕ), ∃ D, ∀ (m : ℕ), F.ζ (Gt Z C) (vv C) m (n + 8) ≤ rexp (c1 * ↑m + D) * Zf t n (14 * m)
  --> c2 : ℝ;  h2 : ∀ (n m : ℕ), Zf t n (14 * m) ≤ rexp (c2 * ↑m) * F.ζ F.Gf 1 m n
  choose c3 d3 P z h3 using pile_ex Z C D
  --> c3 : ℝ;  d3 : ℕ → ℝ;  P : (M : ℕ) → ℕ → Pile (C.line M) D.toDil
  --> z : ∀ (M n : ℕ), (P M n).z = zt Z C M
  --> h3 : ∀ (M n : ℕ), F.ζ F.Gf 1 (n + 1) (32 * M + 36) ≤ F.ζ (Gt Z C) (vv C) (n + 1) (32 * M + 36) * rexp (((↑n + 1) * c3 + d3 M) * D.M)
  have p M m := (P M 0).zeta_pos (m+1); have s M := (P M 0).zeta_sens (n+1)
  --> p : ∀ (M m : ℕ), 0 < (C.line M).zeta ((P M 0).z 1) (m + 1) ∧ |log ((C.line M).zeta ((P M 0).z 1) (m + 1))| ≤ ↑(m + 1) * ↑(C.line M).L * D.M
  --> s : ∀ (M a : ℕ), |log ((C.line M).zeta ((P M 0).z 1) (n + 1 + a + 1)) - log ((C.line M).zeta ((P M 0).z 1) (n + 1 + a)) - (log ((C.line M).zeta ((P M 0).z 1) (n + 1 + 1)) - log ((C.line M).zeta ((P M 0).z 1) (n + 1)))| ≤ D.ρ ^ (n + 1 + 1) * ↑(C.line M).L * D.M
  simp only [z, add_right_comm n 1, zeta_eq, show ∀ M, (C.line M).L = M+3 from fun _ => rfl] at p s
  --> p : ∀ (M m : ℕ), 0 < F.ζ (Gt Z C) (vv C) (m + 1) (32 * M + 36) ∧ |log (F.ζ (Gt Z C) (vv C) (m + 1) (32 * M + 36))| ≤ ↑(m + 1) * ↑(M + 3) * D.M
  --> s : ∀ (M a : ℕ), |log (F.ζ (Gt Z C) (vv C) (n + a + 1 + 1) (32 * M + 36)) - log (F.ζ (Gt Z C) (vv C) (n + a + 1) (32 * M + 36)) - (log (F.ζ (Gt Z C) (vv C) (n + 1 + 1) (32 * M + 36)) - log (F.ζ (Gt Z C) (vv C) (n + 1) (32 * M + 36)))| ≤ D.ρ ^ (n + 1 + 1) * ↑(M + 3) * D.M
  clear z P; generalize F.ζ (Gt Z C) (vv C) = ζ at *; generalize F.ζ F.Gf 1 = ξ at *
  --> ζ : ℕ → ℕ → ℝ;  g : ∀ (m : ℕ), (fun n => ζ m (n + 8)) ∈ Gen t F.S (14 * m)
  --> h1 : ∀ (n : ℕ), ∃ D, ∀ (m : ℕ), ζ m (n + 8) ≤ rexp (c1 * ↑m + D) * Zf t n (14 * m)
  --> p : ∀ (M m : ℕ), 0 < ζ (m + 1) (32 * M + 36) ∧ |log (ζ (m + 1) (32 * M + 36))| ≤ ↑(m + 1) * ↑(M + 3) * D.M
  --> s : ∀ (M a : ℕ), |log (ζ (n + a + 1 + 1) (32 * M + 36)) - log (ζ (n + a + 1) (32 * M + 36)) - (log (ζ (n + 1 + 1) (32 * M + 36)) - log (ζ (n + 1) (32 * M + 36)))| ≤ D.ρ ^ (n + 1 + 1) * ↑(M + 3) * D.M
  --> ξ : ℕ → ℕ → ℝ;  h2 : ∀ (n m : ℕ), Zf t n (14 * m) ≤ rexp (c2 * ↑m) * ξ m n
  --> h3 : ∀ (M n : ℕ), ξ (n + 1) (32 * M + 36) ≤ ζ (n + 1) (32 * M + 36) * rexp (((↑n + 1) * c3 + d3 M) * D.M)
  have M0 : 0 ≤ D.M := nonneg_of_mul_nonneg_left (D.hM 0) (sub_pos.2 D.h0.1)
  have l m (h : m ≤ n+1) M : 0.3^(M+3) ≤ ζ (m+1) (32*M+36) := by
    grw [← exp_log (p M m).1, ← neg_le_of_abs_le (p M m).2, show 0.3 ≤ exp (-1) by linarith [exp_neg_one_gt_d9], ← exp_nat_mul, h, exp_le_exp]
    --> ⊢ ↑(M + 3) * -1 ≤ -(↑(n + 1 + 1) * ↑(M + 3) * D.M)
    push_cast; /-> ⊢ (↑M + 3) * -1 ≤ -((↑n + 1 + 1) * (↑M + 3) * D.M) -/ linear_combination (M+3) * hM
  obtain ⟨c4, h4⟩ := K _ (g _) _ (g _) (l n (by simp)) (l _ le_rfl)
  --> c4 : ℝ
  --> h4 : ∀ (M : ℕ), |log (ζ (n + 1 + 1) (32 * M + 28 + 8)) - log (ζ (n + 1) (32 * M + 28 + 8))| ≤ 448 * e * ↑M + c4
  refine ⟨c4+3*D.ρ^(n+2)*D.M + max c1 (c2 + c3*D.M), fun M => ?_⟩
  --> M : ℕ
  --> ⊢ ∃ d, ∀ (m : ℕ), n < m → Zf t (32 * M + 36) (14 * m) ≤ rexp ((448 * ε * ↑M + (c4 + 3 * D.ρ ^ (n + 2) * D.M + max c1 (c2 + c3 * D.M))) * ↑m + d) ∧ 1 ≤ rexp ((448 * ε * ↑M + (c4 + 3 * D.ρ ^ (n + 2) * D.M + max c1 (c2 + c3 * D.M))) * ↑m + d) * Zf t (32 * M + 28) (14 * m)
  obtain ⟨d1, h1⟩ := h1 (32*M+28)
  --> d1 : ℝ;  h1 : ∀ (m : ℕ), ζ m (32 * M + 28 + 8) ≤ rexp (c1 * ↑m + d1) * Zf t (32 * M + 28) (14 * m)
  obtain ⟨d, i⟩ : ∃ d, ∀ a : ℕ, |log (ζ (n+a+1) (32*M+36))| ≤ (448*ε*M+c4+3*D.ρ^(n+2)*D.M)*(n+a+1) + d := by
    refine ⟨|log (ζ (n+1) (32*M+36))| - (448*ε*M+c4+3*D.ρ^(n+2)*D.M)*(n+1), fun a => ?_⟩
    --> a : ℕ
    --> ⊢ |log (ζ (n + a + 1) (32 * M + 36))| ≤ … + (|log (ζ (n + 1) (32 * M + 36))| - (448 * ε * ↑M + c4 + 3 * D.ρ ^ (n + 2) * D.M) * (↑n + 1))
    induction a with
    --> ⊢ |log (ζ (n + 0 + 1) (32 * M + 36))| ≤ … * (↑n + ↑0 + 1) + …
    | zero => simp
    --> i : |log (ζ (n + a + 1) (32 * M + 36))| ≤ (448 * ε * ↑M + c4 + 3 * D.ρ ^ (n + 2) * D.M) * (↑n + ↑a + 1) + (|log (ζ (n + 1) (32 * M + 36))| - (448 * ε * ↑M + c4 + 3 * D.ρ ^ (n + 2) * D.M) * (↑n + 1))
    --> ⊢ |log (ζ (n + (a + 1) + 1) (32 * M + 36))| ≤ … * (↑n + ↑(a + 1) + 1) + …
    | succ a i => have a := abs_le.1 (s M a); have b := abs_le.1 (h4 M); have := mul_le_mul_of_nonneg_left hε M.cast_nonneg; rw [abs_le] at i ⊢; push_cast at a b i ⊢; simp only [← add_assoc]; clear * - a b i this; constructor <;> linarith
  refine ⟨d + max d1 (d3 M*D.M), fun m h => ?_⟩
  --> m : ℕ;  h : n < m
  --> ⊢ Zf t (32 * M + 36) (14 * m) ≤ rexp (… + (d + max d1 (d3 M * D.M))) ∧ 1 ≤ rexp (… + (d + max d1 (d3 M * D.M))) * Zf t (32 * M + 28) (14 * m)
  obtain ⟨a, rfl⟩ := Nat.exists_eq_add_of_lt h
  --> a : ℕ;  h : n < n + a + 1
  --> ⊢ Zf t (32 * M + 36) (14 * (n + a + 1)) ≤ rexp (… * ↑(n + a + 1) + (d + max d1 (d3 M * D.M))) ∧ 1 ≤ rexp (… * ↑(n + a + 1) + (d + max d1 (d3 M * D.M))) * Zf t (32 * M + 28) (14 * (n + a + 1))
  constructor
  --> ⊢ Zf t (32 * M + 36) (14 * (n + a + 1)) ≤ rexp ((448 * ε * ↑M + (c4 + 3 * D.ρ ^ (n + 2) * D.M + max c1 (c2 + c3 * D.M))) * ↑(n + a + 1) + (d + max d1 (d3 M * D.M)))
  · grw [h2, h3, ← exp_log (p M _).1, le_of_abs_le (i a), ← le_max_right, ← le_max_right, ← exp_add, ← exp_add, exp_le_exp]; push_cast; /-> ⊢ c2 * (↑n + ↑a + 1) + ((448 * ε * ↑M + c4 + 3 * D.ρ ^ (n + 2) * D.M) * (↑n + ↑a + 1) + d + ((↑n + ↑a + 1) * c3 + d3 M) * D.M) ≤ (448 * ε * ↑M + (c4 + 3 * D.ρ ^ (n + 2) * D.M + (c2 + c3 * D.M))) * (↑n + ↑a + 1) + (d + d3 M * D.M) -/ linarith
  --> ⊢ 1 ≤ rexp ((448 * ε * ↑M + (c4 + 3 * D.ρ ^ (n + 2) * D.M + max c1 (c2 + c3 * D.M))) * ↑(n + a + 1) + (d + max d1 (d3 M * D.M))) * Zf t (32 * M + 28) (14 * (n + a + 1))
  have := (exp_log (p M (n+a)).1).trans_le (h1 _); grw [← neg_le_of_abs_le (i a), ← div_le_iff₀' (exp_pos _), ← exp_sub] at this
  --> this : rexp (-((448 * ε * ↑M + c4 + 3 * D.ρ ^ (n + 2) * D.M) * (↑n + ↑a + 1) + d) - (c1 * ↑(n + a + 1) + d1)) ≤ Zf t (32 * M + 28) (14 * (n + a + 1))
  grw [← this, ← le_max_left, ← le_max_left, ← exp_add, one_le_exp_iff]; push_cast; /-> ⊢ 0 ≤ (448 * ε * ↑M + (c4 + 3 * D.ρ ^ (n + 2) * D.M + c1)) * (↑n + ↑a + 1) + (d + d1) + (-((448 * ε * ↑M + c4 + 3 * D.ρ ^ (n + 2) * D.M) * (↑n + ↑a + 1) + d) - (c1 * (↑n + ↑a + 1) + d1)) -/ linarith
end Col
theorem finish {t0 : Ten} (T : IsT t0) {h ε a b : ℝ} (H : ∃ c, ∀ M : ℕ, ∃ d, ∀ m : ℕ, 9 < m → Zf (exp (-2*h) • t0) (32*M+36) (14*m) ≤ exp ((448*ε*M+c)*m+d) ∧
    1 ≤ exp ((448*ε*M+c)*m+d) * Zf (exp (-2*h) • t0) (32*M+28) (14*m)) (p : 0 < a ∧ 0 ≤ b ∧ a < h-ε/2 ∧ h+ε/2 < b) : Lower a ∧ Upper b := by
  obtain ⟨c, H⟩ := H; simp only [Zf_smul, ← exp_nat_mul] at H
  --> c : ℝ
  --> H : ∀ (M : ℕ), ∃ d, ∀ (m : ℕ), 9 < m → rexp (↑(14 * m) * (↑(32 * M + 36) * (-2 * h))) * Zf t0 (32 * M + 36) (14 * m) ≤ rexp ((448 * ε * ↑M + c) * ↑m + d) ∧ 1 ≤ rexp ((448 * ε * ↑M + c) * ↑m + d) * (rexp (↑(14 * m) * (↑(32 * M + 28) * (-2 * h))) * Zf t0 (32 * M + 28) (14 * m))
  have big {x : ℝ} (h : 0 < x) (u v : ℝ) : ∃ M : ℕ, 9 < M ∧ u ≤ M ∧ v < M*x := ((eventually_gt_atTop 9).and ((tendsto_natCast_atTop_atTop.eventually_ge_atTop u).and
    ((tendsto_natCast_atTop_atTop.atTop_mul_const h).eventually_gt_atTop v))).exists
  constructor
  --> ⊢ Lower a
  · refine not_lt.1 fun l => ?_
    --> l : value < a  ⊢ False
    obtain ⟨K, k⟩ := T.lower p.1 l
    --> K : ℝ;  k : ∀ (n m : ℕ), K ≤ ↑n → K ≤ ↑m → Zf t0 n m ≤ rexp (2 * a * ↑n * ↑m + 124 * K * (↑n + ↑m))
    obtain ⟨M, -, a1, a2⟩ := big (sub_pos.2 p.2.2.1) K ((c+1736*K+784*(a-h)+1)/896)
    --> M : ℕ;  a1 : K ≤ ↑M;  a2 : (c + 1736 * K + 784 * (a - h) + 1) / 896 < ↑M * (h - ε / 2 - a)
    obtain ⟨d, H⟩ := H M
    --> d : ℝ
    --> H : ∀ (m : ℕ), 9 < m → rexp (↑(14 * m) * (↑(32 * M + 36) * (-2 * h))) * Zf t0 (32 * M + 36) (14 * m) ≤ rexp ((448 * ε * ↑M + c) * ↑m + d) ∧ 1 ≤ rexp ((448 * ε * ↑M + c) * ↑m + d) * (rexp (↑(14 * m) * (↑(32 * M + 28) * (-2 * h))) * Zf t0 (32 * M + 28) (14 * m))
    obtain ⟨m, b0, b1, b2⟩ := big one_pos K (d+124*K*(32*M+28))
    --> m : ℕ;  b0 : 9 < m;  b1 : K ≤ ↑m;  b2 : d + 124 * K * (32 * ↑M + 28) < ↑m * 1
    replace H := (H m b0).2; have := M.cast_nonneg (α := ℝ); have := m.cast_nonneg (α := ℝ)
    --> H : 1 ≤ rexp ((448 * ε * ↑M + c) * ↑m + d) * (rexp (↑(14 * m) * (↑(32 * M + 28) * (-2 * h))) * Zf t0 (32 * M + 28) (14 * m))
    --> this✝ : 0 ≤ ↑M;  this : 0 ≤ ↑m
    grw [k _ _ (by push_cast; linarith) (by push_cast; linarith), ← exp_add, ← exp_add, one_le_exp_iff] at H; push_cast at H; /-> H : 0 ≤ (448 * ε * ↑M + c) * ↑m + d + (14 * ↑m * ((32 * ↑M + 28) * (-2 * h)) + (2 * a * (32 * ↑M + 28) * (14 * ↑m) + 124 * K * (32 * ↑M + 28 + 14 * ↑m))) -/ nlinarith
  --> ⊢ Upper b
  obtain ⟨M, -, -, a2⟩ := big (sub_pos.2 p.2.2.2) 0 ((c+1008*(h-b)+1)/896)
  --> M : ℕ;  a2 : (c + 1008 * (h - b) + 1) / 896 < ↑M * (b - (h + ε / 2))
  obtain ⟨d, H⟩ := H M
  --> d : ℝ
  --> H : ∀ (m : ℕ), 9 < m → rexp (↑(14 * m) * (↑(32 * M + 36) * (-2 * h))) * Zf t0 (32 * M + 36) (14 * m) ≤ rexp ((448 * ε * ↑M + c) * ↑m + d) ∧ 1 ≤ rexp ((448 * ε * ↑M + c) * ↑m + d) * (rexp (↑(14 * m) * (↑(32 * M + 28) * (-2 * h))) * Zf t0 (32 * M + 28) (14 * m))
  obtain ⟨m, b0, -, b2⟩ := big one_pos 0 d
  --> m : ℕ;  b0 : 9 < m;  b2 : d < ↑m * 1
  refine T.upper p.2.1 (32*M+35) (14*m+13) (((le_div_iff₀' (exp_pos _)).2 (H (m+1) (by omega)).1).trans ?_)
  --> ⊢ rexp ((448 * ε * ↑M + c) * ↑(m + 1) + d) / rexp (↑(14 * (m + 1)) * (↑(32 * M + 36) * (-2 * h))) ≤ rexp (2 * b * (↑(32 * M + 35) + 1) * (↑(14 * m + 13) + 1))
  rw [← exp_sub, exp_le_exp]; push_cast; /-> ⊢ (448 * ε * ↑M + c) * (↑m + 1) + d - 14 * (↑m + 1) * ((32 * ↑M + 36) * (-2 * h)) ≤ 2 * b * (32 * ↑M + 35 + 1) * (14 * ↑m + 13 + 1) -/ linear_combination 896*(m+1)*a2.le + b2
theorem Gen_cj (c) (S : Le → Mat V) (n) : Gen t (cj c <| S ·) n ≤ Gen t S n := Submodule.span_le.2 <| Set.range_subset_iff.2 fun p => by
  --> ⊢ gen t (fun x => cj c (S x)) (↑p.1.1) (↑p.2.1) p.1.2 p.2.2 ∈ ↑(Gen t S n)
  convert! (Gen t S n).smul_mem (exp (c p.1.2.1) / exp (c p.2.2.1) * (exp (c p.1.2.2) / exp (c p.2.2.2))) (Submodule.subset_span ⟨p, rfl⟩)
  --> ⊢ … = (rexp (c p.1.2.1) / rexp (c p.2.2.1) * (rexp (c p.1.2.2) / rexp (c p.2.2.2))) • (fun p => gen t S (↑p.1.1) (↑p.2.1) p.1.2 p.2.2) p
  ext; simp only [gen, cj_wp, Pi.smul_apply, smul_sum]; perm 0 0; simp [cj]; /-> x✝³ : List Le;  x✝² : x✝³ ∈ words x✝⁴;  x✝¹ : List Le;  x✝ : x✝¹ ∈ words x✝⁴  ⊢ box t x✝⁴ x✝³ x✝¹ ↑p.1.1 ↑p.2.1 * (rexp (c p.1.2.1) * wp S x✝³ p.1.2.1 p.2.2.1 / rexp (c p.2.2.1) * (rexp (c p.1.2.2) * wp S (iv x✝¹) p.1.2.2 p.2.2.2 / rexp (c p.2.2.2))) = rexp (c p.1.2.1) / rexp (c p.2.2.1) * … * (box t x✝⁴ x✝³ x✝¹ ↑p.1.1 ↑p.2.1 * (wp S x✝³ p.1.2.1 p.2.2.1 * wp S (iv x✝¹) p.1.2.2 p.2.2.2)) -/ ring
end Tet

end
end

section -- T.Hs0


noncomputable section
namespace Tet
open Finset Matrix Kronecker Numerics
set_option maxHeartbeats 600000
set_option maxRecDepth 4000
variable [Fact Facts] attribute [-simp] univ_eq_attach
def aT := (Fact.out : Facts).1
def aU := (Fact.out : Facts).2.1
@[simp] theorem nI_eq : ∀ a : Le, nI a = pI a ∧ nP a = pP a := by decide
@[simp] theorem nq_eq : ∀ a : Le, nq a = (qq a).val := by decide
@[simp] theorem z4_eq : ∀ a b : Z4, (a.val+3*b.val)%4 = (a-b).val ∧ (a.val+b.val)%4 = (a+b).val ∧ (a.val = b.val ↔ a = b) := by decide
theorem sum_rm (n c) (f : ℕ → ℝ) : ∑ i ∈ range (c*n), f i = ∑ t ∈ range n, ∑ i ∈ range c, f (c*t+i) := by
  induction n <;> simp [mul_add, sum_range_add, *]
def t0 : Ten := fun a b c d => tn a b c d / 16
def tt := Real.exp (-2*0.4758113287078176) • t0
def tτ := (3/8 : ℝ) • t0
theorem good0 : Good t0 := by
  have this (a b c d : Le) := (aT a a.2 b b.2 c c.2 d d.2).2; simp only [nI_eq, nq_eq, ← ZMod.natCast_eq_natCast_iff'] at this
  --> this : ∀ (a b c d : Le), tn ↑a ↑b ↑c ↑d = tn ↑c ↑d ↑a ↑b ∧ tn ↑(pI b) ↑(pI a) ↑(pP c) ↑(pP d) = tn ↑a ↑b ↑c ↑d ∧ (tn ↑a ↑b ↑c ↑d = 0 ∨ ↑((qq b).val + (qq d).val) = ↑((qq a).val + ((qq c).val + 2)))
  refine ⟨by unfold t0; intros; positivity, ?_, ?_, ?_⟩ <;> intro a b c d <;> obtain ⟨x, y, z⟩ := this a b c d <;> unfold t0
  --> a b c d : Le;  x : tn ↑a ↑b ↑c ↑d = tn ↑c ↑d ↑a ↑b
  --> y : tn ↑(pI b) ↑(pI a) ↑(pP c) ↑(pP d) = tn ↑a ↑b ↑c ↑d
  --> z : tn ↑a ↑b ↑c ↑d = 0 ∨ ↑((qq b).val + (qq d).val) = ↑((qq a).val + ((qq c).val + 2))
  --> ⊢ ↑(tn ↑a ↑b ↑c ↑d) / 16 = ↑(tn ↑c ↑d ↑a ↑b) / 16
  rw [x]; rw [y]; intro h; /-> a b c d : Le;  x : tn ↑a ↑b ↑c ↑d = tn ↑c ↑d ↑a ↑b;  y : tn ↑(pI b) ↑(pI a) ↑(pP c) ↑(pP d) = tn ↑a ↑b ↑c ↑d;  z : tn ↑a ↑b ↑c ↑d = 0 ∨ ↑((qq b).val + (qq d).val) = ↑((qq a).val + ((qq c).val + 2));  h : ↑(tn ↑a ↑b ↑c ↑d) / 16 ≠ 0  ⊢ qq b + qq d = qq a + (qq c + 2) -/ simpa using z.resolve_left (by simpa using h)
theorem good : Good tt := good0.smul (Real.exp_nonneg _)
theorem isT : IsT t0 := fun F => by
  --> ⊢ ∑ x, wX x * F ((fun γ => pI (st6 (γ 0))) x) ((fun γ => pP (st6 (γ 2))) x) ((fun γ => pP (pI (st6 (γ 3)))) x) ((fun γ => st6 (γ 1)) x) = ∑ k, ∑ l, ∑ i, ∑ j, t0 i j k l * F i j k l
  have s : ∀ a : Fin 32, stn a = st6 a ∧ ∀ j < 4, nbn a j = nbN a j ∧ (nbN a j = 32 ↔ ¬nbN a j < 32) := by decide +kernel
  have w (γ : Fin 4 → Fin 32) : wX γ = ∏ i, (okn (γ i) (γ (i+1)) (γ (i+2)) (γ (i+3)) / 4 : ℝ) := by
    refine (Eq.trans (by unfold wX; congr!) (Fintype.prod_ite_zero (p := fun i => ∀ j : Fin 4, act (γ i) j → alw (γ i) j (γ (i+j))) (f := (wc <| γ ·))).symm).trans (prod_congr rfl fun i _ => ?_)
    --> i : Fin 4;  x✝ : i ∈ univ
    --> ⊢ (if ∀ (j : Fin 4), act ↑(γ i) ↑j → alw ↑(γ i) ↑j ↑(γ (i + j)) then wc ↑(γ i) else 0) = …
    simp only [okn, Nat.cast_ite _ _ 0, ite_div, Nat.cast_zero, zero_div]; refine if_congr ?_ rfl rfl; /-> ⊢ (∀ (j : Fin 4), …) ↔ (nbn (↑(γ i)) 0 = 32 ∨ nbn (↑(γ i)) 0 = ↑(γ i)) ∧ (nbn (↑(γ i)) 1 = 32 ∨ nbn (↑(γ i)) 1 = ↑(γ (i + 1))) ∧ (nbn (↑(γ i)) 2 = 32 ∨ nbn (↑(γ i)) 2 = ↑(γ (i + 2))) ∧ (nbn (↑(γ i)) 3 = 32 ∨ nbn (↑(γ i)) 3 = ↑(γ (i + 3))) -/ simp [(s _).2, Fin.forall_fin_succ, act, alw, imp_iff_not_or]
  have t a b c d : t0 a b c d = ∑ γ, if st6 (γ 1) = d ∧ pI (st6 (γ 0)) = a ∧ pP (st6 (γ 2)) = b ∧ pP (pI (st6 (γ 3))) = c then wX γ else 0 := by
    trans t4 a b c d / 256; rw [(aT a a.2 b b.2 c c.2 d d.2).1, t0]; push_cast; /-> ⊢ ↑(tn ↑a ↑b ↑c ↑d) / 16 = 16 * ↑(tn ↑a ↑b ↑c ↑d) / 256 -/ ring
    --> ⊢ ↑(t4 ↑a ↑b ↑c ↑d) / 256 = …
    simp only [t4, sum_range, sum_fcons, Fintype.sum_unique, Nat.cast_sum, sum_div, (s _).1, nI_eq, Fin.val_inj, Nat.cast_ite, ite_div]; perm 0 0 0 0
    --> x✝⁷ : Fin 32;  x✝⁶ : x✝⁷ ∈ univ;  x✝⁵ : Fin 32;  x✝⁴ : x✝⁵ ∈ univ;  x✝³ : Fin 32;  x✝² : x✝³ ∈ univ
    --> x✝¹ : Fin 32;  x✝ : x✝¹ ∈ univ  ⊢ (long)
    refine if_congr .rfl ?_ (by simp); rw [w, prod_div_distrib, Fin.prod_univ_four]; push_cast; congr 1; /-> ⊢ 256 = ∏ x, 4 -/ norm_num
  simp only [t, Finset.sum_mul]; perm 4; /-> x✝¹ : Fin 4 → Fin 32;  x✝ : x✝¹ ∈ univ  ⊢ wX x✝¹ * F (pI (st6 (x✝¹ 0))) (pP (st6 (x✝¹ 2))) (pP (pI (st6 (x✝¹ 3)))) (st6 (x✝¹ 1)) = ∑ x, ∑ x_1, ∑ x_2, ∑ x_3, (if st6 (x✝¹ 1) = x_1 ∧ pI (st6 (x✝¹ 0)) = x_2 ∧ pP (st6 (x✝¹ 2)) = x_3 ∧ pP (pI (st6 (x✝¹ 3))) = x then wX x✝¹ else 0) * F x_2 x_3 x x_1 -/ simp [ite_and]
variable {n i j : ℕ} {R R' X X' : Hh → ℝ} {T T' : Le → Hh → ℝ} {p x : Le} {u d : List Le} {f g : List Le → ℝ}
@[simp] def dec : ℕ → ℕ → List Le
  | 0, _ => []
  | j+1, e => .ofNat 6 e :: dec j (e/6)
@[simp] theorem dec_len (e) : (dec n e).length = n := by induction n generalizing e <;> simp [*]
theorem dec_c (e) : dec (n+1) (6*e+x) = x :: dec n e := by rw [dec]; congr; ext; simp [Fin.ofNat]; /-> ⊢ (6 * e + ↑x) / 6 = e -/ omega
theorem sum_dec : ∑ w ∈ words n, f w = ∑ e ∈ range (6^n), f (dec n e) := by
  induction n generalizing f; simp; rw [pow_succ', sum_rm]; simp only [sum_wcons, sum_range (n := 6), dec_c, *]; /-> a✝ : ∀ {f : List Le → ℝ}, ∑ w ∈ words n✝, f w = ∑ e ∈ range (6 ^ n✝), f (dec n✝ e)  ⊢ ∑ x, ∑ e ∈ range (6 ^ n✝), f (x :: dec n✝ e) = ∑ x ∈ range (6 ^ n✝), ∑ x_1, f (x_1 :: dec n✝ x) -/ exact sum_comm
theorem m6 (e) : e%6 = (Fin.ofNat 6 e).1 := rfl
theorem dec_iv (e) : dec n (ivc n e) = iv (dec n e) ∧ ivc n e < 6^n ∧ fxc n e = fx (dec n e) := by
  induction n generalizing e <;> rw [ivc, fxc]; simp; rename_i h; obtain ⟨a, b, c⟩ := h (e/6)
  --> h : ∀ (e : ℕ), dec n✝ (ivc n✝ e) = iv (dec n✝ e) ∧ ivc n✝ e < 6 ^ n✝ ∧ ↑(fxc n✝ e) = fx (dec n✝ e)
  --> a : dec n✝ (ivc n✝ (e / 6)) = iv (dec n✝ (e / 6));  b : ivc n✝ (e / 6) < 6 ^ n✝
  --> c : ↑(fxc n✝ (e / 6)) = fx (dec n✝ (e / 6))
  --> ⊢ dec (n✝ + 1) (if n✝ + 1 = 0 then 0 else nI (e % 6) + 6 * ivc (n✝ + 1 - 1) (e / 6)) = iv (dec (n✝ + 1) e) ∧ (if n✝ + 1 = 0 then 0 else nI (e % 6) + 6 * ivc (n✝ + 1 - 1) (e / 6)) < 6 ^ (n✝ + 1) ∧ ↑(if n✝ + 1 = 0 then 0 else nq (e % 6) + fxc (n✝ + 1 - 1) (e / 6)) = fx (dec (n✝ + 1) e)
  simp only [Nat.add_one_ne_zero, if_false, m6, nI_eq, nq_eq, add_comm _ (6*_), dec_c]; simp [a, c]; /-> ⊢ 6 * ivc n✝ (e / 6) + ↑(pI ↑e) < 6 ^ (n✝ + 1) -/ omega
theorem rwn_eq (a b) : rwn n p x a b = 128^n * ch tτ p x (dec n a) (dec n b) := by
  induction n generalizing p a b <;> rw [rwn]; simp [chain, Fin.val_inj]; rename_i h
  --> h : ∀ {p : Le} (a b : ℕ), ↑(rwn n✝ (↑p) (↑x) a b) = 128 ^ n✝ * ch tτ p x (dec n✝ a) (dec n✝ b)
  --> ⊢ ↑(if n✝ + 1 = 0 then if ↑p = ↑x then 1 else 0 else ∑ m ∈ range 6, if tn (↑p) m (a % 6) (b % 6) = 0 then 0 else 3 * tn (↑p) m (a % 6) (b % 6) * rwn (n✝ + 1 - 1) m (↑x) (a / 6) (b / 6)) = 128 ^ (n✝ + 1) * ch tτ p x (dec (n✝ + 1) a) (dec (n✝ + 1) b)
  simp only [Nat.add_one_ne_zero, if_false, sum_range, Nat.cast_sum, dec, chain, Finset.mul_sum]; perm 0; split <;> simp [*, tτ, t0]; /-> x✝¹ : Fin 6;  x✝ : x✝¹ ∈ univ;  h✝ : ¬tn (↑p) (↑x✝¹) (a % 6) (b % 6) = 0  ⊢ 3 * ↑(tn (↑p) (↑x✝¹) (a % 6) (b % 6)) * (128 ^ n✝ * ch ((3 / 8) • t0) x✝¹ x (dec n✝ (a / 6)) (dec n✝ (b / 6))) = 128 ^ (n✝ + 1) * (3 / 8 * (↑(tn (↑p) (↑x✝¹) (a % 6) (b % 6)) / 16) * chain univ ((3 / 8) • t0) x✝¹ x (dec n✝ (a / 6)) (dec n✝ (b / 6))) -/ ring
end Tet

end
end

section -- T.Lo

noncomputable section
namespace Tet
open Finset Matrix Kronecker Numerics
set_option maxHeartbeats 600000
set_option maxRecDepth 4000
variable [Fact Facts] attribute [-simp] univ_eq_attach 
def aL := (Fact.out : Facts).2.2.2.1
def rp (n) := List.replicate n (0:Le)
theorem sl (n e) (h : e < 7776) : Real.exp (10*0.35721+1e-5)^n*yq e ≤ 2^50*∑ r ∈ words 5, box t0 5 (dec 5 e) r (rp n) (rp n) := by
  induction n generalizing e; simp [rp, -dec]; /-> ⊢ ↑(yq e) ≤ 2 ^ 50 -/ exact mod_cast (aL.2 e h).1
  --> a✝ : ∀ e < 7776, Real.exp (10 * 0.35721 + 1e-5) ^ n✝ * ↑(yq e) ≤ 2 ^ 50 * ∑ r ∈ words 5, box t0 5 (dec 5 e) r (rp n✝) (rp n✝)
  --> ⊢ Real.exp (10 * 0.35721 + 1e-5) ^ (n✝ + 1) * ↑(yq e) ≤ 2 ^ 50 * ∑ r ∈ words 5, box t0 5 (dec 5 e) r (rp (n✝ + 1)) (rp (n✝ + 1))
  rename_i n i; grw [pow_succ, mul_assoc, (aL.2 e h).2, Finset.mul_sum]
  --> i : ∀ e < 7776, Real.exp (10 * 0.35721 + 1e-5) ^ n * ↑(yq e) ≤ 2 ^ 50 * ∑ r ∈ words 5, box t0 5 (dec 5 e) r (rp n) (rp n)
  --> ⊢ ∑ i ∈ range 7776, Real.exp (10 * 0.35721 + 1e-5) ^ n * (↑(rwn 5 0 0 e i) / ↑(48 ^ 5) * ↑(yq i)) ≤ 2 ^ 50 * ∑ r ∈ words 5, box t0 5 (dec 5 e) r (rp (n + 1)) (rp (n + 1))
  refine (sum_le_sum fun u k => (mul_left_comm ..).trans_le (mul_le_mul_of_nonneg_left (i u (mem_range.1 k)) (by positivity))).trans_eq ?_
  --> ⊢ ∑ i ∈ range 7776, ↑(rwn 5 0 0 e i) / ↑(48 ^ 5) * (2 ^ 50 * ∑ r ∈ words 5, box t0 5 (dec 5 i) r (rp n) (rp n)) = …
  simp only [show rp (n+1) = 0::rp n from rfl, box_cons, Finset.mul_sum]; rw [sum_comm]; perm 0; rw [sum_dec]; perm 0
  --> x✝³ : List Le;  x✝² : x✝³ ∈ words 5;  x✝ : x✝¹ ∈ range (6 ^ 5)
  --> ⊢ ↑(rwn 5 0 0 e x✝¹) / ↑(48 ^ 5) * (2 ^ 50 * box t0 5 (dec 5 x✝¹) x✝³ (rp n) (rp n)) = 2 ^ 50 * (ch t0 0 0 (dec 5 e) (dec 5 x✝¹) * box t0 5 (dec 5 x✝¹) x✝³ (rp n) (rp n))
  rw [show (rwn 5 0 0 e _ : ℝ) = _ from rwn_eq (p := 0) (x := 0) .., tτ, ch_smul, dec_len]; /-> ⊢ 128 ^ 5 * ((3 / 8) ^ 5 * ch t0 0 0 (dec 5 e) (dec 5 x✝¹)) / ↑(48 ^ 5) * … = … -/ ring
def sz (n m) := ∑ l ∈ words m, ∑ r ∈ words m, box t0 n (rp n) (rp n) l r
theorem rm (n) : rp n ∈ words n := by simp [rp]
macro "ps" : tactic => `(tactic| any_goals (intros; (try unfold sz); nn <;> exact good0.box_pos))
theorem sm (n m) : sz n 5^m ≤ sz n (5*m) := by
  induction m; simp [sz]; rename_i h; grw [pow_succ, h]; ps
  --> h : sz n 5 ^ n✝ ≤ sz n (5 * n✝)  ⊢ sz n (5 * n✝) * sz n 5 ≤ sz n (5 * (n✝ + 1))
  simp only [mul_add_one, sz, sum_app, sum_mul_sum]; gcongr
  --> x✝ : List Le;  a✝³ : x✝ ∈ words (5 * n✝);  x : List Le;  a✝² : x ∈ words 5;  i : List Le
  --> a✝¹ : i ∈ words (5 * n✝);  j : List Le;  a✝ : j ∈ words 5
  --> ⊢ box t0 n (rp n) (rp n) x✝ i * box t0 n (rp n) (rp n) x j ≤ box t0 n (rp n) (rp n) (x✝ ++ x) (i ++ j)
  refine le_trans ?_ (chain_app (rm n) (by simp_all)).ge; grw [← single_le_sum _ (rm n)]; rfl; /-> ⊢ ∀ i_1 ∈ words n, 0 ≤ chain (words n) (fun c d a b => ch t0 a b c d) (rp n) i_1 x✝ i * chain (words n) (fun c d a b => ch t0 a b c d) i_1 (rp n) x j -/ ps
theorem low : Lower 0.35721 := not_lt.1 fun h => by
  --> ⊢ False
  obtain ⟨K, k⟩ := isT.lower (by norm_num) h
  --> K : ℝ
  --> k : ∀ (n m : ℕ), K ≤ ↑n → K ≤ ↑m → Zf t0 n m ≤ Real.exp (2 * 0.35721 * ↑n * ↑m + 124 * K * (↑n + ↑m))
  obtain ⟨n, a⟩ := exists_nat_gt (max K (1e5*(620*K+2^51))); obtain ⟨m, b⟩ := exists_nat_gt (max (K/5) (124*K*n)); rw [max_lt_iff] at a b
  --> n : ℕ;  a : K < ↑n ∧ 1e5 * (620 * K + 2 ^ 51) < ↑n;  m : ℕ;  b : K / 5 < ↑m ∧ 124 * K * ↑n < ↑m
  have s {e} (h : 1 ≤ yq e) (l : e < 7776) : Real.exp (10*0.35721+1e-5)^n/Real.exp (2^50) ≤ sz n 5 := by
    have := sl n e l; grw [← h] at this
    --> this : Real.exp (10 * 0.35721 + 1e-5) ^ n * ↑1 ≤ 2 ^ 50 * ∑ r ∈ words 5, box t0 5 (dec 5 e) r (rp n) (rp n)
    grw [sz, ← single_le_sum _ (mem_words.2 (dec_len e)), ← Real.add_one_le_exp, sum_congr rfl fun r h => good0.box_tr (mem_words.1 (rm n)) (mem_words.1 (rm n)) (dec_len e) (mem_words.1 h)]; ps
    --> ⊢ Real.exp (10 * 0.35721 + 1e-5) ^ n / (2 ^ 50 + 1) ≤ ∑ r ∈ words 5, box t0 5 (dec 5 e) r (rp n) (rp n)
    push_cast at this; /-> this : Real.exp (10 * 0.35721 + 1e-5) ^ n * 1 ≤ 2 ^ 50 * ∑ r ∈ words 5, box t0 5 (dec 5 e) r (rp n) (rp n) -/ linarith [pow_pos (Real.exp_pos (10*0.35721+1e-5)) n]
  have z := k n (5*m) a.1.le (by push_cast; /-> ⊢ K ≤ 5 * ↑m -/ linarith)
  --> z : Zf t0 n (5 * m) ≤ Real.exp (2 * 0.35721 * ↑n * ↑(5 * m) + 124 * K * (↑n + ↑(5 * m)))
  grw [Zf, ← single_le_sum _ (rm n), ← single_le_sum _ (rm n), ← sz, ← sm, ← s aL.1 (by simp)] at z; ps
  --> z : (Real.exp (10 * 0.35721 + 1e-5) ^ n / Real.exp (2 ^ 50)) ^ m ≤ …
  simp only [← Real.exp_nat_mul, ← Real.exp_sub, Real.exp_le_exp] at z; push_cast at z; /-> z : ↑m * (↑n * (10 * 0.35721 + 1e-5) - 2 ^ 50) ≤ 2 * 0.35721 * ↑n * (5 * ↑m) + 124 * K * (↑n + 5 * ↑m) -/ nlinarith only [z, a.2, b.2, m.cast_nonneg (α := ℝ)]
end Tet
theorem main : Facts → Lower (0.35721) :=
  fun h => @Tet.low ⟨h⟩

end
end
```

## Numerical facts for the upper bound

The proof assumes some finite numerical facts, as the proposition `Facts`, with their definitions in the namespace `Numerics`. They were checked in ball arithmetic by a generated program, which isn't shown.

## Proof for the upper bound

What is the same as in the lower bound's proof, or nearly so, is left out.

```lean
-- Left out here: 677 repetitive declarations (words, mem_words, words_zero, …, rwn_eq).
section
noncomputable section
namespace Tet
open Finset Matrix Kronecker Numerics
variable [Fact Facts]
theorem s216 (f : List Le → ℝ) : ∑ w ∈ words 3, f w = ∑ e : Fin 216, f (dec 3 e) := by rw [sum_dec, sum_range]; /-> ⊢ ∑ i, f (dec 3 ↑i) = ∑ e, f (dec 3 ↑e) -/ rfl
def oo : Le → List Le → ℝ | _, [] => 1 | s, a::w => wt s a * oo a w
theorem wt0 (s a : Le) : 0 < wt s a := (aU s s.2 a a.2).1
theorem oo0 {s w} : 0 < oo s w := by induction w generalizing s <;> simp [oo, wt0, *]
def bx (n d u) (l : Fin 216) := ∑ r ∈ words 3, box t0 n d u (dec 3 l) r
theorem hs_le (n s t l k) : ∑ d ∈ words n, ∑ u ∈ words n, oo t u/oo s d * (bx n d u l * bx n d u k) ≤ Real.exp 5.7362^n * Xx s t l k := by
  induction n generalizing s t l k
  --> ⊢ ∑ d ∈ words 0, ∑ u ∈ words 0, oo t u / oo s d * (bx 0 d u l * bx 0 d u k) ≤ Real.exp 5.7362 ^ 0 * Xx ↑s ↑t ↑l ↑k
  · have e l : bx 0 [] [] l = 1 := by rw [bx, sum_congr rfl fun r h => good0.box_tr (n := 0) (c := []) (d := []) rfl rfl (dec_len _) (mem_words.1 h)]; /-> ⊢ ∑ r ∈ words 3, box t0 3 (dec 3 ↑l) r [] [] = 1 -/ simp [-dec]
    simp [oo, e, Xx]
  --> a✝ : ∀ (s t : Le) (l k : Fin 216), ∑ d ∈ words n✝, ∑ u ∈ words n✝, oo t u / oo s d * (bx n✝ d u l * bx n✝ d u k) ≤ Real.exp 5.7362 ^ n✝ * Xx ↑s ↑t ↑l ↑k
  --> ⊢ ∑ d ∈ words (n✝ + 1), ∑ u ∈ words (n✝ + 1), oo t u / oo s d * (bx (n✝ + 1) d u l * bx (n✝ + 1) d u k) ≤ Real.exp 5.7362 ^ (n✝ + 1) * Xx ↑s ↑t ↑l ↑k
  rename_i n h
  --> h : ∀ (s t : Le) (l k : Fin 216), ∑ d ∈ words n, ∑ u ∈ words n, oo t u / oo s d * (bx n d u l * bx n d u k) ≤ Real.exp 5.7362 ^ n * Xx ↑s ↑t ↑l ↑k
  --> ⊢ ∑ d ∈ words (n + 1), ∑ u ∈ words (n + 1), oo t u / oo s d * (bx (n + 1) d u l * bx (n + 1) d u k) ≤ Real.exp 5.7362 ^ (n + 1) * Xx ↑s ↑t ↑l ↑k
  have c (a b : Le) l r : Cc a b l r = ch t0 a b (dec 3 l) (dec 3 r) := by rw [Cc, rwn_eq, tτ, ch_smul, dec_len]; /-> ⊢ 128 ^ 3 * ((3 / 8) ^ 3 * ch t0 a b (dec 3 l) (dec 3 r)) / 110592 = ch t0 a b (dec 3 l) (dec 3 r) -/ ring
  have e a b d u l : bx (n+1) (a::d) (b::u) l = ∑ r : Fin 216, Cc a b l r * bx n d u r := by
    rw [bx, sum_congr rfl fun r h => good0.box_col (dec_len _) (mem_words.1 h), sum_comm, s216]; /-> ⊢ ∑ e, ∑ x ∈ words 3, ch t0 a b (dec 3 ↑l) (dec 3 ↑e) * box t0 n d u (dec 3 ↑e) x = ∑ r, Cc ↑a ↑b ↑l ↑r * bx n d u r -/ simp only [c, bx, Finset.mul_sum]
  trans ∑ a : Le, ∑ b : Le, ∑ r : Fin 216, ∑ q : Fin 216, wt t b/wt s a * Cc a b l r * Cc a b k q * (Real.exp 5.7362^n * Xx a b r q)
  --> ⊢ … ≤ ∑ a, ∑ b, ∑ r, ∑ q, wt ↑t ↑b / wt ↑s ↑a * Cc ↑a ↑b ↑l ↑r * Cc ↑a ↑b ↑k ↑q * (Real.exp 5.7362 ^ n * Xx ↑a ↑b ↑r ↑q)
  · grw [← h]; swap; unfold Cc; grw [← wt0 t]; simp; /-> a : Le;  a✝³ : a ∈ univ;  b : Le;  a✝² : b ∈ univ;  r : Fin 216;  a✝¹ : r ∈ univ;  q : Fin 216;  a✝ : q ∈ univ  ⊢ 0 ≤ wt ↑s ↑a -/ exact (wt0 ..).le
    --> ⊢ … ≤ ∑ a, ∑ b, ∑ r, ∑ q, … * ∑ d ∈ words n, ∑ u ∈ words n, oo b u / oo a d * (bx n d u r * bx n d u q)
    apply le_of_eq; simp only [↓sum_wcons, e, sum_mul_sum, oo]; simp only [Finset.mul_sum]; perm 0 3 0 2 0 0; ring
  --> ⊢ ∑ a, ∑ b, ∑ r, ∑ q, wt ↑t ↑b / wt ↑s ↑a * Cc ↑a ↑b ↑l ↑r * Cc ↑a ↑b ↑k ↑q * (Real.exp 5.7362 ^ n * Xx ↑a ↑b ↑r ↑q) ≤ …
  grw [pow_succ, mul_assoc (_^n), ← (aU s s.2 t t.2).2 l l.2 k k.2]; apply le_of_eq; simp only [Vv, Zz, sum_range, Finset.mul_sum]; perm 0 0 0 0; /-> x✝⁶ : x✝⁷ ∈ univ;  x✝⁴ : x✝⁵ ∈ univ;  x✝² : x✝³ ∈ univ;  x✝ : x✝¹ ∈ univ  ⊢ wt ↑t ↑x✝⁵ / wt ↑s ↑x✝⁷ * Cc ↑x✝⁷ ↑x✝⁵ ↑l ↑x✝³ * Cc ↑x✝⁷ ↑x✝⁵ ↑k ↑x✝¹ * (Real.exp 5.7362 ^ n * Xx ↑x✝⁷ ↑x✝⁵ ↑x✝³ ↑x✝¹) = Real.exp 5.7362 ^ n * (wt ↑t ↑x✝⁵ / wt ↑s ↑x✝⁷ * (Cc ↑x✝⁷ ↑x✝⁵ ↑l ↑x✝³ * (Cc ↑x✝⁷ ↑x✝⁵ ↑k ↑x✝¹ * Xx ↑x✝⁷ ↑x✝⁵ ↑x✝³ ↑x✝¹))) -/ ring
theorem wcs (s) (f g : List Le → ℝ) : (∑ u ∈ s, f u*g u)^2 ≤ (∑ u ∈ s, oo 0 u*f u^2)*∑ u ∈ s, g u^2/oo 0 u := by
  apply sum_sq_le_sum_mul_sum_of_sq_le_mul <;> intro u _ <;> have := @oo0 _ 0 u; positivity; positivity; field_simp; /-> u : List Le;  a✝ : u ∈ s;  this : 0 < oo 0 u  ⊢ f u ^ 2 * g u ^ 2 ≤ f u ^ 2 * g u ^ 2 -/ rfl
def zv (n m d) := ∑ u ∈ words n, ∑ l ∈ words m, ∑ r ∈ words m, box t0 n d u l r
def ze (n m) := ∑ d ∈ words n, zv n m d^2/oo 0 d
theorem ze0 {n m} : 0 ≤ ze n m := sum_nonneg fun _ _ => div_nonneg (sq_nonneg _) oo0.le
def zc := ∑ l : Fin 216, ∑ k : Fin 216, Xx (0:Le) (0:Le) l k
theorem ze_le (n m) : ze n (3*m) ≤ (Real.exp 5.7362^n*zc)^m * ze n 0 := by
  induction m; simp; rename_i m h; grw [pow_succ', mul_assoc, ← h]; swap; unfold zc Xx; /-> h : ze n (3 * m) ≤ (Real.exp 5.7362 ^ n * zc) ^ m * ze n 0  ⊢ 0 ≤ Real.exp 5.7362 ^ n * ∑ l, ∑ k, (↑(xq ↑0 ↑0 ↑l ↑k) + 1) -/ positivity
  --> h : ze n (3 * m) ≤ (Real.exp 5.7362 ^ n * zc) ^ m * ze n 0
  --> ⊢ ze n (3 * (m + 1)) ≤ Real.exp 5.7362 ^ n * zc * ze n (3 * m)
  have e d (h : d ∈ words n) : zv n (3*(m+1)) d = ∑ u ∈ words n, (∑ l, bx n d u l) * zv n (3*m) u := by
    rw [mul_add_one, add_comm]; simp only [zv, sum_app, bx, Finset.sum_mul]; simp only [Finset.mul_sum, s216]; perm 3 1 2 1 1; /-> x✝⁸ : x✝⁹ ∈ words n;  x✝⁷ : Fin 216;  x✝⁶ : x✝⁷ ∈ univ;  x✝⁴ : x✝⁵ ∈ words (3 * m);  x✝³ : Fin 216;  x✝² : x✝³ ∈ univ;  x✝ : x✝¹ ∈ words (3 * m)  ⊢ box t0 n d x✝⁹ (dec 3 ↑x✝⁷ ++ x✝⁵) (dec 3 ↑x✝³ ++ x✝¹) = ∑ x ∈ words n, box t0 n d x (dec 3 ↑x✝⁷) (dec 3 ↑x✝³) * box t0 n x x✝⁹ x✝⁵ x✝¹ -/ exact chain_app h rfl
  rw [ze, sum_congr rfl fun d h => by rw [e d h]]; grw [wcs, ← ze]; swap; /-> d : List Le;  a✝ : d ∈ words n  ⊢ 0 ≤ oo 0 d -/ exact oo0.le
  --> ⊢ ∑ d ∈ words n, (∑ u ∈ words n, oo 0 u * (∑ l, bx n d u l) ^ 2) * ze n (3 * m) / oo 0 d ≤ …
  simp only [mul_div_right_comm _ (ze ..), ← Finset.sum_mul]; gcongr; /-> ⊢ 0 ≤ ze n (3 * m) -/ exact ze0
  --> ⊢ ∑ i ∈ words n, (∑ u ∈ words n, oo 0 u * (∑ l, bx n i u l) ^ 2) / oo 0 i ≤ Real.exp 5.7362 ^ n * zc
  simp only [zc, Finset.mul_sum]; grw [← hs_le]; apply le_of_eq; simp only [sq (Finset.sum ..), Finset.sum_mul, Finset.mul_sum, sum_div]; perm 2 2 0 0; /-> x✝⁷ : List Le;  x✝⁶ : x✝⁷ ∈ words n;  x✝⁵ : List Le;  x✝⁴ : x✝⁵ ∈ words n;  x✝³ : Fin 216;  x✝² : x✝³ ∈ univ;  x✝¹ : Fin 216;  x✝ : x✝¹ ∈ univ  ⊢ oo 0 x✝⁵ * (bx n x✝⁷ x✝⁵ x✝¹ * bx n x✝⁷ x✝⁵ x✝³) / oo 0 x✝⁷ = oo 0 x✝⁵ / oo 0 x✝⁷ * (bx n x✝⁷ x✝⁵ x✝³ * bx n x✝⁷ x✝⁵ x✝¹) -/ ring
theorem upp : Upper 0.47802 := by
  have x (x : ℝ) : x ≤ x.exp := by linarith [x.add_one_le_exp]
  obtain ⟨n, a⟩ := exists_nat_gt (1000000*(zc+1))
  --> n : ℕ;  a : 1000000 * (zc + 1) < ↑n
  obtain ⟨m, b⟩ := exists_nat_gt (∑ u ∈ words (n+1), oo 0 u + ze (n+1) 0)
  --> m : ℕ;  b : ∑ u ∈ words (n + 1), oo 0 u + ze (n + 1) 0 < ↑m
  refine isT.upper (by norm_num) n (3*m+2) (le_of_sq_le_sq ?_ (Real.exp_nonneg _))
  --> ⊢ Zf t0 (n + 1) (3 * m + 2 + 1) ^ 2 ≤ Real.exp (2 * 0.47802 * (↑n + 1) * (↑(3 * m + 2) + 1)) ^ 2
  have := wcs (words (n+1)) 1 (zv (n+1) (3*(m+1))); simp at this; refine this.trans ?_
  --> this : (∑ x ∈ words (n + 1), zv (n + 1) (3 * (m + 1)) x) ^ 2 ≤ (∑ x ∈ words (n + 1), oo 0 x) * ∑ u ∈ words (n + 1), zv (n + 1) (3 * (m + 1)) u ^ 2 / oo 0 u
  --> ⊢ (∑ x ∈ words (n + 1), oo 0 x) * ∑ u ∈ words (n + 1), zv (n + 1) (3 * (m + 1)) u ^ 2 / oo 0 u ≤ …
  have := @ze0 _ (n+1) 0; have := @ze0 _ (n+1) (3*(m+1)); have : 0 ≤ zc := by unfold zc Xx; /-> this✝ : 0 ≤ ze (n + 1) 0;  this : 0 ≤ ze (n + 1) (3 * (m + 1))  ⊢ 0 ≤ ∑ l, ∑ k, (↑(xq ↑0 ↑0 ↑l ↑k) + 1) -/ positivity
  grw [← ze, x (∑ _ ∈ _, _), ze_le, x zc, x (ze ..)]; simp only [← Real.exp_nat_mul, ← Real.exp_add, Real.exp_le_exp]; push_cast
  --> ⊢ ∑ x ∈ words (n + 1), oo 0 x + ((↑m + 1) * ((↑n + 1) * 5.7362 + zc) + ze (n + 1) 0) ≤ 2 * (2 * 0.47802 * (↑n + 1) * (3 * ↑m + 2 + 1))
  nlinarith only [a, b, n.cast_nonneg (α := ℝ), m.cast_nonneg (α := ℝ)]
end Tet
theorem main : Facts → Upper (0.47802) :=
  fun h => @Tet.upp ⟨h⟩

end
end
```
